# Entropy of the hard-core gas on the cubic lattice: bounds proved in Lean

## Problem

Let N(L) be the number of subsets of an L by L by L cube of the cubic lattice that contain no two nearest neighbours. The number is the entropy per site: the limit of log N(L) / L³, with the natural logarithm.

## Result

The exact value is between 0.36230352650734 and 0.36230395872834. The gap is 0.00012% of its size.

## The claim in Lean 4

```lean
import Mathlib

namespace Problem

noncomputable section

abbrev Site := Fin 3 → ℤ

def cube (L : ℕ) : Finset Site := Fintype.piFinset fun _ => Finset.Ico (0 : ℤ) L

def Independent (S : Finset Site) : Prop := ∀ x ∈ S, ∀ i : Fin 3, x + Pi.single i 1 ∉ S

open Classical in
def count (L : ℕ) : ℕ := ((cube L).powerset.filter Independent).card

end

end Problem

noncomputable def value : ℝ :=
  Filter.limsup (fun L : ℕ => Real.log (Problem.count L) / (L : ℝ) ^ 3) Filter.atTop

def Lower (b : ℝ) : Prop := b ≤ value

def Upper (b : ℝ) : Prop := value ≤ b
```

## Numerical facts for the lower bound

The proof assumes some finite numerical facts, as the proposition `Facts`, with their definitions in the namespace `Numerics`. They were checked in ball arithmetic by a generated program, which isn't shown.

## Proof for the lower bound

Comments that start with `-->` or `/->` are Lean's own output: what is new in the first goal and its hypotheses before the next tactic, apart from very long entries. In them, … is a subterm that hasn't changed since that goal or hypothesis was last shown.

```lean
section -- A.Model

/-! Spin models, rings of them, and networks of a trial state around a model. -/
noncomputable section
open Finset Matrix
variable {S T H : Type} [Fintype S] [Fintype T] [Fintype H] [DecidableEq S]

structure Model (S : Type) where
  mu : S → ℝ
  K : S → S → ℝ

lemma path_sum (A : Matrix S S ℝ) (n : ℕ) (u v : S) :
    (A^(n+1)) u v = ∑ x : Fin n → S, ∏ i, A (Fin.cons (α := fun _ => S) u x i) (Fin.snoc (α := fun _ => S) x v i) := by
  induction n generalizing u with
  | zero => simp [Fin.snoc]
  | succ n ih =>
    rw [pow_succ', mul_apply, ← (Fin.consEquiv fun _ => S).sum_comp, Fintype.sum_prod_type]
    simp only [ih, mul_sum]
    congr! 2
    simp [Fin.prod_univ_succ (n := n+1), Fin.consEquiv, ← Fin.cons_snoc_eq_snoc_cons]

lemma cycle_sum (A : Matrix S S ℝ) {n : ℕ} (h : 0 < n) :
    (A^n).trace = ∑ x : Fin n → S, ∏ i, A (x i) (x (finRotate n i)) := by
  obtain ⟨n, rfl⟩ := Nat.exists_eq_succ_of_ne_zero h.ne'
  --> h : 0 < n.succ  ⊢ (A ^ n.succ).trace = ∑ x, ∏ i, A (x i) (x ((finRotate n.succ) i))
  rw [← (Fin.consEquiv fun _ => S).sum_comp, Fintype.sum_prod_type]
  --> ⊢ (A ^ n.succ).trace = ∑ x, ∑ y, ∏ i, A ((Fin.consEquiv fun x => S) (x, y) i) ((Fin.consEquiv fun x => S) (x, y) ((finRotate n.succ) i))
  simp only [trace, Matrix.diag, path_sum, Fin.snoc_eq_cons_rotate]
  --> ⊢ ∑ i, ∑ x, ∏ x_1, A (Fin.cons i x x_1) (Fin.cons i x ((finRotate (n + 1)) x_1)) = …
  rfl

namespace Model
def ring (M : Model S) (a : ℕ) : Model (Fin a → S) :=
  ⟨fun x => ∏ i, M.mu (x i) * M.K (x i) (x (finRotate a i)), fun x y => ∏ i, M.K (x i) (y i)⟩
def tot (M : Model S) := ∑ x, M.mu x
def Z (M : Model S) (a : ℕ) := (M.ring a).tot

lemma Z_eq_trace (M : Model S) (A : Matrix S S ℝ) (d e : S → ℝ) (h : ∀ x, M.mu x = d x * e x)
    (hA : ∀ x y, A x y = d x * e y * M.K x y) {n : ℕ} (hn : 0 < n) : M.Z n = (A^n).trace := by
  rw [cycle_sum A hn]
  --> ⊢ M.Z n = ∑ x, ∏ i, A (x i) (x ((finRotate n) i))
  refine sum_congr rfl fun x _ => ?_
  --> x : Fin n → S;  x✝ : x ∈ univ  ⊢ (M.ring n).mu x = ∏ i, A (x i) (x ((finRotate n) i))
  simp only [ring, h, hA, prod_mul_distrib, Equiv.prod_comp (finRotate n) fun i => e (x i)]

def Le (M : Model S) (N : Model T) : Prop := ∃ f : S → T, f.Injective ∧ (∀ x, M.mu x = N.mu (f x)) ∧
  (∀ x y, M.K x y = N.K (f x) (f y)) ∧ ∀ t u, N.mu t * N.K t u ≠ 0 → ∃ x, f x = t

variable {M : Model S} {N : Model T}
lemma Le.ring (h : M.Le N) (a : ℕ) : (M.ring a).Le (N.ring a) := by
  obtain ⟨f, h1, h2, h3, h4⟩ := h
  --> f : S → T;  h1 : Function.Injective f;  h2 : ∀ (x : S), M.mu x = N.mu (f x)
  --> h3 : ∀ (x y : S), M.K x y = N.K (f x) (f y);  h4 : ∀ (t u : T), N.mu t * N.K t u ≠ 0 → ∃ x, f x = t
  refine ⟨(f ∘ ·), h1.comp_left, by simp [Model.ring, *], by simp [Model.ring, *], fun t u h => ?_⟩
  --> t u : Fin a → T;  h : (N.ring a).mu t * (N.ring a).K t u ≠ 0  ⊢ ∃ x, (fun x => f ∘ x) x = t
  dsimp only [Model.ring] at h
  --> h : (∏ i, N.mu (t i) * N.K (t i) (t ((finRotate a) i))) * ∏ i, N.K (t i) (u i) ≠ 0
  choose x hx using fun i => h4 _ _ (prod_ne_zero_iff.1 (left_ne_zero_of_mul h) i (mem_univ _))
  --> x : Fin a → S;  hx : ∀ (i : Fin a), f (x i) = t i
  exact ⟨x, funext hx⟩

lemma Le.Z (h : M.Le N) : M.Z = N.Z := by
  obtain ⟨f, h1, h2, h3, h4⟩ := h
  --> f : S → T;  h1 : Function.Injective f;  h2 : ∀ (x : S), M.mu x = N.mu (f x)
  --> h3 : ∀ (x y : S), M.K x y = N.K (f x) (f y);  h4 : ∀ (t u : T), N.mu t * N.K t u ≠ 0 → ∃ x, f x = t
  refine funext fun a => Fintype.sum_of_injective (f ∘ ·) h1.comp_left _ _ (fun t h => ?_) (by simp [Model.ring, *])
  --> a : ℕ;  t : Fin a → T;  h : t ∉ Set.range fun x => f ∘ x  ⊢ (N.ring a).mu t = 0
  contrapose! h; dsimp only [Model.ring] at h
  --> h : ∏ i, N.mu (t i) * N.K (t i) (t ((finRotate a) i)) ≠ 0  ⊢ t ∈ Set.range fun x => f ∘ x
  choose x hx using fun i => h4 _ _ (prod_ne_zero_iff.1 h i (mem_univ _))
  --> x : Fin a → S;  hx : ∀ (i : Fin a), f (x i) = t i
  exact ⟨x, funext hx⟩

def Iso (M : Model S) (N : Model T) : Prop := ∃ f : S ≃ T, (∀ x, M.mu x = N.mu (f x)) ∧ ∀ x y, M.K x y = N.K (f x) (f y)
lemma Iso.le : M.Iso N → M.Le N | ⟨f, a, b⟩ => ⟨f, f.injective, a, b, fun t _ _ => f.surjective t⟩
lemma Iso.tot : M.Iso N → M.tot = N.tot | ⟨f, a, _⟩ => Fintype.sum_equiv f _ _ a

lemma ring_comm (M : Model S) (a b : ℕ) : ((M.ring a).ring b).Iso ((M.ring b).ring a) := by
  refine ⟨Equiv.piComm _, fun x => ?_, fun x y => by dsimp only [ring]; /-> x y : Fin b → Fin a → S  ⊢ ∏ i, ∏ i_1, M.K (x i i_1) (y i i_1) = ∏ i, ∏ i_1, M.K ((Equiv.piComm fun a_1 a => S) x i i_1) ((Equiv.piComm fun a_1 a => S) y i i_1) -/ exact prod_comm⟩
  --> x : Fin b → Fin a → S
  --> ⊢ ((M.ring a).ring b).mu x = ((M.ring b).ring a).mu ((Equiv.piComm fun a_1 a => S) x)
  simp only [ring, ← prod_mul_distrib]
  --> ⊢ ∏ i, ∏ x_1, M.mu (x i x_1) * M.K (x i x_1) (x i ((finRotate a) x_1)) * M.K (x i x_1) (x ((finRotate b) i) x_1) = ∏ i, ∏ x_1, M.mu ((Equiv.piComm fun a_1 a => S) x i x_1) * M.K ((Equiv.piComm fun a_1 a => S) x i x_1) ((Equiv.piComm fun a_1 a => S) x i ((finRotate b) x_1)) * M.K ((Equiv.piComm fun a_1 a => S) x i x_1) ((Equiv.piComm fun a_1 a => S) x ((finRotate a) i) x_1)
  rw [prod_comm]
  --> ⊢ ∏ y, ∏ x_1, M.mu (x x_1 y) * M.K (x x_1 y) (x x_1 ((finRotate a) y)) * M.K (x x_1 y) (x ((finRotate b) x_1) y) = …
  congr! 2
  --> x✝¹ : Fin a;  a✝¹ : x✝¹ ∈ univ;  x✝ : Fin b;  a✝ : x✝ ∈ univ
  --> ⊢ M.mu (x x✝ x✝¹) * M.K (x x✝ x✝¹) (x x✝ ((finRotate a) x✝¹)) * M.K (x x✝ x✝¹) (x ((finRotate b) x✝) x✝¹) = M.mu ((Equiv.piComm fun a_1 a => S) x x✝¹ x✝) * M.K ((Equiv.piComm fun a_1 a => S) x x✝¹ x✝) ((Equiv.piComm fun a_1 a => S) x x✝¹ ((finRotate b) x✝)) * M.K ((Equiv.piComm fun a_1 a => S) x x✝¹ x✝) ((Equiv.piComm fun a_1 a => S) x ((finRotate a) x✝¹) x✝)
  exact mul_right_comm ..

def leg (M : Model S) (N : Model H) (l : H → S) (j : ℕ) (s : S) (i : H) : ℝ :=
  (if 0 < j then M.K s (l i) * M.mu (l i) else if s = l i then 1 else 0) * N.mu i
def legK (M : Model S) (N : Model H) (l : H → S) (j : ℕ) (i k : H) : ℝ :=
  (if 0 < j then M.K (l i) (l k) else 1) * N.K i k
def net (M : Model S) (N : Model H) (l : H → S) (j : ℕ) : Model (S × H × H) :=
  ⟨fun x => M.mu x.1 * (M.leg N l j x.1 x.2.2 * M.leg N l (j-1) x.1 x.2.1),
   fun x y => M.K x.1 y.1 * (M.legK N l j x.2.2 y.2.2 * M.legK N l (j-1) x.2.1 y.2.1)⟩

lemma net_ring (M : Model S) (N : Model H) (l : H → S) (j a : ℕ) :
    ((M.net N l j).ring a).Iso ((M.ring a).net (N.ring a) (l ∘ ·) j) := by
  have h (j s x) : (M.ring a).leg (N.ring a) (l ∘ ·) j s x = ∏ i, M.leg N l j (s i) (x i) * M.legK N l j (x i) (x (finRotate a i)) := by
    by_cases h : 0 < j <;> simp only [leg, legK, ring, h, if_true, if_false, prod_mul_distrib, Fintype.prod_boole, funext_iff, prod_const_one, Function.comp] <;> ring_nf
  refine ⟨⟨fun x => (fun i => (x i).1, fun i => (x i).2.1, fun i => (x i).2.2), fun x i => (x.1 i, x.2.1 i, x.2.2 i), fun _ => rfl, fun _ => rfl⟩, fun x => ?_, fun x y => ?_⟩
  --> x : Fin a → S × H × H
  --> ⊢ ((M.net N l j).ring a).mu x = ….mu ({ toFun := fun x => (fun i => (x i).1, fun i => (x i).2.1, fun i => (x i).2.2), invFun := fun x i => (x.1 i, x.2.1 i, x.2.2 i), left_inv := ⋯, right_inv := ⋯ } x)
  · simp only [net, h]
    simp only [ring, prod_mul_distrib, Equiv.coe_fn_mk]; ring
  --> x y : Fin a → S × H × H
  --> ⊢ ((M.net N l j).ring a).K x y = ….K ({ toFun := fun x => (fun i => (x i).1, fun i => (x i).2.1, fun i => (x i).2.2), invFun := fun x i => (x.1 i, x.2.1 i, x.2.2 i), left_inv := ⋯, right_inv := ⋯ } x) ({ toFun := fun x => (fun i => (x i).1, fun i => (x i).2.1, fun i => (x i).2.2), invFun := fun x i => (x.1 i, x.2.1 i, x.2.2 i), left_inv := ⋯, right_inv := ⋯ } y)
  · simp only [net, legK, ring, prod_mul_distrib, prod_ite_irrel, prod_const_one]; rfl

structure Good (M : Model S) (C : ℝ) : Prop where
  mu : ∀ x, 0 ≤ M.mu x
  K : ∀ x y, 0 ≤ M.K x y
  symm : ∀ x y, M.K x y = M.K y x
  one : ∃ x, 1 ≤ M.mu x ∧ 1 ≤ M.K x x
  le : ∀ x y, M.mu x ≤ C.exp ∧ M.K x y ≤ C.exp

lemma Good.ring {C} (h : M.Good C) (a : ℕ) : (M.ring a).Good (a*(C+C)) := by
  obtain ⟨h1, h2, h3, ⟨s, h4, h5⟩, h6⟩ := h
  --> h1 : ∀ (x : S), 0 ≤ M.mu x;  h2 : ∀ (x y : S), 0 ≤ M.K x y;  h3 : ∀ (x y : S), M.K x y = M.K y x
  --> h6 : ∀ (x y : S), M.mu x ≤ Real.exp C ∧ M.K x y ≤ Real.exp C;  s : S;  h4 : 1 ≤ M.mu s
  --> h5 : 1 ≤ M.K s s
  have p (x y) := mul_nonneg (h1 x) (h2 x y)
  --> p : ∀ (x y : S), 0 ≤ M.mu x * M.K x y
  constructor <;> dsimp only [Model.ring]
  --> ⊢ ∀ (x : Fin a → S), 0 ≤ ∏ i, M.mu (x i) * M.K (x i) (x ((finRotate a) i))
  exacts [fun _ => prod_nonneg fun _ _ => p .., fun _ _ => prod_nonneg fun _ _ => h2 .., fun _ _ => prod_congr rfl fun _ _ => h3 ..,
    ⟨fun _ => s, one_le_prod fun _ _ => one_le_mul_of_one_le_of_one_le h4 h5, one_le_prod fun _ _ => h5⟩, fun x y => by
    --> x y : Fin a → S  ⊢ … ≤ Real.exp (↑a * (C + C)) ∧ ∏ i, M.K (x i) (y i) ≤ Real.exp (↑a * (C + C))
    rw [Real.exp_nat_mul, Real.exp_add, ← Fin.prod_const]
    --> ⊢ … ≤ ∏ _i, Real.exp C * Real.exp C ∧ ∏ i, M.K (x i) (y i) ≤ ∏ _i, Real.exp C * Real.exp C
    exact ⟨prod_le_prod (fun _ _ => p ..) fun _ _ => mul_le_mul (h6 _ s).1 (h6 ..).2 (h2 ..) C.exp_nonneg,
      prod_le_prod (fun _ _ => h2 ..) fun _ _ => (h6 ..).2.trans (le_mul_of_one_le_left C.exp_nonneg (h4.trans (h6 s s).1))⟩]

lemma Good.Z {C} (h : M.Good C) (a : ℕ) : 1 ≤ M.Z a :=
  let ⟨x, hx, _⟩ := (h.ring a).one
  hx.trans (single_le_sum (fun x _ => (h.ring a).mu x) (mem_univ x))
end Model

end
end

section -- A.Spec

/-! Spectral representations of partition functions, and Temple's inequality. -/
noncomputable section
open Finset Matrix Filter Topology
variable {S H : Type} [Fintype S] [Fintype H] [DecidableEq S]

lemma symm_diag {A : Matrix S S ℝ} (h : Aᵀ = A) : ∃ (u : S → S → ℝ) (l : S → ℝ), (∀ i j, u i ⬝ᵥ u j = if i = j then 1 else 0) ∧
    (∀ i, A *ᵥ u i = l i • u i) ∧ (∀ m, (A^m).trace = ∑ i, l i^m) ∧ ∀ m x, x ⬝ᵥ A^m *ᵥ x = ∑ i, (u i ⬝ᵥ x)^2 * l i^m := by
  have h : A.IsHermitian := h
  let U : Matrix S S ℝ := h.eigenvectorUnitary
  have a : Uᵀ*U = 1 := h.eigenvectorUnitary.2.1
  have b : U*Uᵀ = 1 := h.eigenvectorUnitary.2.2
  have c : A = U*diagonal h.eigenvalues*Uᵀ := h.spectral_theorem
  have d (m) : A^m = U*diagonal h.eigenvalues^m*Uᵀ := (congrArg (·^m) c).trans (Units.conj_pow ⟨U, Uᵀ, b, a⟩ _ m)
  refine ⟨Uᵀ, h.eigenvalues, fun i j => congrFun₂ a i j, h.mulVec_eigenvectorBasis, fun m => ?_, fun m x => ?_⟩
  --> m : ℕ  ⊢ (A ^ m).trace = ∑ i, h.eigenvalues i ^ m
  · rw [d, trace_mul_cycle, a]; /-> ⊢ (1 * diagonal h.eigenvalues ^ m).trace = ∑ i, h.eigenvalues i ^ m -/ simp [diagonal_pow]
  --> m : ℕ;  x : S → ℝ  ⊢ x ⬝ᵥ A ^ m *ᵥ x = ∑ i, (Uᵀ i ⬝ᵥ x) ^ 2 * h.eigenvalues i ^ m
  · rw [d, ← mulVec_mulVec, ← mulVec_mulVec, dotProduct_mulVec, ← mulVec_transpose, diagonal_pow]
    --> ⊢ Uᵀ *ᵥ x ⬝ᵥ diagonal (h.eigenvalues ^ m) *ᵥ Uᵀ *ᵥ x = ∑ i, (Uᵀ i ⬝ᵥ x) ^ 2 * h.eigenvalues i ^ m
    refine sum_congr rfl fun i _ => ?_
    --> i : S;  x✝ : i ∈ univ
    --> ⊢ (Uᵀ *ᵥ x) i * (diagonal (h.eigenvalues ^ m) *ᵥ Uᵀ *ᵥ x) i = (Uᵀ i ⬝ᵥ x) ^ 2 * h.eigenvalues i ^ m
    rw [mulVec_diagonal]; simp only [mulVec, Pi.pow_apply]; /-> ⊢ (fun j => Uᵀ i j) ⬝ᵥ x * (h.eigenvalues i ^ m * (fun j => Uᵀ i j) ⬝ᵥ x) = … -/ ring

lemma symm_dot {A : Matrix S S ℝ} (h : Aᵀ = A) (x y) : x ⬝ᵥ A *ᵥ y = A *ᵥ x ⬝ᵥ y := by
  rw [dotProduct_mulVec, ← mulVec_transpose, h]

def Slope (f : ℕ → ℝ) (x : ℝ) := Tendsto (fun n => f (2*n+2) / (2*n+2 : ℕ)) (hyperfilter ℕ) (𝓝 x)
def ulim (f : ℕ → ℝ) := limUnder (hyperfilter ℕ) fun n => f (2*n+2) / (2*n+2 : ℕ)
lemma Slope.eq {f x} (h : Slope f x) : ulim f = x := Tendsto.limUnder_eq h
lemma Slope.ge {f x y} (h : Slope f x) (N : ℕ) (g : ∀ n, N < n → Even n → n*y ≤ f n) : y ≤ x :=
  ge_of_tendsto h <| Nat.hyperfilter_le_atTop <| (eventually_ge_atTop N).mono fun n hn =>
    (le_div_iff₀' (by positivity)).2 (g _ (by omega) (by grind))
lemma slope_ulim {f : ℕ → ℝ} {C} (h : ∀ n, 0 < n → |f n| ≤ C*n) : Slope f (ulim f) ∧ |ulim f| ≤ C := by
  obtain ⟨x, a, b⟩ := (isCompact_Icc (a := -C) (b := C)).ultrafilter_le_nhds' ((hyperfilter ℕ).map fun n => f (2*n+2) / (2*n+2 : ℕ))
    (Ultrafilter.mem_map.2 <| univ_mem' fun n => abs_le.1 (by rw [abs_div, Nat.abs_cast, div_le_iff₀ (by positivity)]; /-> n : ℕ  ⊢ |f (2 * n + 2)| ≤ C * ↑(2 * n + 2) -/ exact h _ (by omega)))
  --> x : ℝ;  a : x ∈ Set.Icc (-C) C
  --> b : ↑(Ultrafilter.map (fun n => f (2 * n + 2) / ↑(2 * n + 2)) (hyperfilter ℕ)) ≤ 𝓝 x
  rw [Slope.eq b]; /-> ⊢ Slope f x ∧ |x| ≤ C -/ exact ⟨b, abs_le.2 a⟩

structure Eig (Z : ℕ → ℝ) (t : ℝ) (l : Multiset ℝ) : Prop where
  pos : 0 < t
  le : ∀ x ∈ l, |x| ≤ t
  eq : ∀ m, 0 < m → Z m = t^m + (l.map (·^m)).sum

namespace Eig
variable {Z t l} (h : Eig Z t l) {a b : ℕ}
include h
lemma low (ha : 0 < a) (e : Even a) : t^a ≤ Z a := by
  rw [h.eq a ha, le_add_iff_nonneg_right]; /-> ⊢ 0 ≤ (Multiset.map (fun x => x ^ a) l).sum -/ exact Multiset.sum_nonneg (by simp [e.pow_nonneg])
lemma mono (ha : 0 < a) (e : Even a) (k) : Z (a+k) ≤ Z a * t^k := by
  rw [h.eq a ha, h.eq _ (by omega), add_mul, ← Multiset.sum_map_mul_right]
  --> ⊢ t ^ (a + k) + (Multiset.map (fun x => x ^ (a + k)) l).sum ≤ t ^ a * t ^ k + (Multiset.map (fun i => i ^ a * t ^ k) l).sum
  simp only [pow_add, add_le_add_iff_left]
  --> ⊢ (Multiset.map (fun x => x ^ a * x ^ k) l).sum ≤ (Multiset.map (fun i => i ^ a * t ^ k) l).sum
  exact Multiset.sum_map_le_sum_map _ _ fun x hx => mul_le_mul_of_nonneg_left (by grw [le_abs_self (x^k), abs_pow, h.le x hx]) (e.pow_nonneg _)
lemma top : ulim (fun m => (Z m).log) = t.log := by
  have p := h.pos
  --> p : 0 < t
  have q (n) : 0 < Z (2*n+2) := (pow_pos p _).trans_le (h.low (by omega) (by grind))
  have := ((tendsto_const_div_atTop_nhds_zero_nat ((Z 2).log - 2*t.log)).comp (tendsto_atTop_mono (g := fun n => 2*n+2) (by grind) tendsto_id)).add_const t.log
  --> this : Tendsto (fun x => ((fun n => (Real.log (Z 2) - 2 * Real.log t) / ↑n) ∘ fun n => 2 * n + 2) x + Real.log t) atTop (𝓝 (0 + Real.log t))
  rw [zero_add] at this
  --> this : Tendsto … atTop (𝓝 (Real.log t))
  refine Slope.eq ((tendsto_const_nhds.squeeze this (fun n => ?_) fun n => ?_).mono_left Nat.hyperfilter_le_atTop)
  --> n : ℕ  ⊢ Real.log t ≤ (fun m => Real.log (Z m)) (2 * n + 2) / ↑(2 * n + 2)
  · dsimp only; /-> ⊢ Real.log t ≤ Real.log (Z (2 * n + 2)) / ↑(2 * n + 2) -/ grw [le_div_iff₀' (by positivity), ← h.low (by omega) (by grind), Real.log_pow]
  --> n : ℕ
  --> ⊢ (fun m => Real.log (Z m)) (2 * n + 2) / ↑(2 * n + 2) ≤ ((fun n => (Real.log (Z 2) - 2 * Real.log t) / ↑n) ∘ fun n => 2 * n + 2) n + Real.log t
  · have := Real.log_le_log (q n) (add_comm 2 _ ▸ h.mono two_pos even_two (2*n))
    --> this : Real.log (Z (2 * n + 2)) ≤ Real.log (Z 2 * t ^ (2 * n))
    rw [Real.log_mul (x := Z 2) (q 0).ne' (by positivity), Real.log_pow] at this
    --> this : Real.log (Z (2 * n + 2)) ≤ Real.log (Z 2) + ↑(2 * n) * Real.log t
    simp at this ⊢; field_simp; /-> this : Real.log (Z (2 * n + 2)) ≤ Real.log (Z 2) + 2 * ↑n * Real.log t  ⊢ Real.log (Z (2 * n + 2)) ≤ Real.log (Z 2) - 2 * Real.log t + 2 * (↑n + 1) * Real.log t -/ linarith
end Eig

def topv (Z : ℕ → ℝ) := ulim fun m => (Z m).log
def secs (Z : ℕ → ℝ) (s : ℕ) := {x | x = (topv Z - 4).exp ∨ ∃ l, Eig Z (topv Z).exp l ∧ ∃ y ∈ l, x = (-1)^s*y}
def secv (Z : ℕ → ℝ) (s : ℕ) := (sSup (secs Z s)).log

lemma secv_spec (Z s) : IsLUB (secs Z s) (secv Z s).exp ∧ topv Z - 4 ≤ secv Z s ∧ secv Z s ≤ topv Z := by
  have u : (topv Z).exp ∈ upperBounds (secs Z s) := by
    rintro _ (rfl | ⟨l, h, y, hy, rfl⟩)
    --> ⊢ Real.exp (topv Z - 4) ≤ Real.exp (topv Z)
    · simp
    --> l : Multiset ℝ;  h : Eig Z (Real.exp (topv Z)) l;  y : ℝ;  hy : y ∈ l
    --> ⊢ (-1) ^ s * y ≤ Real.exp (topv Z)
    · exact (le_abs_self _).trans (by simpa using h.le y hy)
  have h := isLUB_csSup ⟨_, .inl rfl⟩ ⟨_, u⟩
  --> h : IsLUB (secs Z s) (sSup (secs Z s))
  rw [← Real.exp_log ((Real.exp_pos _).trans_le (h.1 (.inl rfl)))] at h
  --> h : IsLUB (secs Z s) (Real.exp (Real.log (sSup (secs Z s))))
  exact ⟨h, Real.exp_le_exp.1 (h.1 (.inl rfl)), Real.exp_le_exp.1 (h.2 u)⟩

lemma Eig.sec {Z l y} (h : Eig Z (topv Z).exp l) (s) (hy : y ∈ l) : (-1)^s*y ≤ (secv Z s).exp :=
  (secv_spec Z s).1.1 (.inr ⟨l, h, y, hy, rfl⟩)

lemma perron {Z : ℕ → ℝ} {l : S → ℝ} (p : ∀ m, 1 ≤ Z m) (h : ∀ m, 0 < m → Z m = ∑ i, l i^m) :
    ∃ i, l i = (topv Z).exp ∧ Eig Z (topv Z).exp ((univ.erase i).1.map l) := by
  obtain ⟨k, -, hk⟩ : ∃ k ∈ univ, 0 < l k := exists_lt_of_sum_lt (by simpa [h] using one_pos.trans_le (p 1))
  have : Nonempty S := ⟨k⟩
  obtain ⟨i, hi⟩ := Finite.exists_max l
  --> i : S;  hi : ∀ (x : S), l x ≤ l i
  have q := hk.trans_le (hi k)
  --> q : 0 < l i
  have b (j) : |l j| ≤ l i := by
    refine abs_le'.2 ⟨hi j, not_lt.1 fun c => ?_⟩
    --> c : l i < -l j  ⊢ False
    have c := (one_lt_div q).2 c
    --> c : 1 < -l j / l i
    obtain ⟨n, hn⟩ := pow_unbounded_of_one_lt (#(univ.erase j) : ℝ) c
    --> n : ℕ;  hn : ↑(#(univ.erase j)) < (-l j / l i) ^ n
    have o := odd_two_mul_add_one n
    --> o : Odd (2 * n + 1)
    have a := hn.trans_le (pow_le_pow_right₀ c.le (show n ≤ 2*n+1 by omega))
    --> a : ↑(#(univ.erase j)) < (-l j / l i) ^ (2 * n + 1)
    rw [div_pow, lt_div_iff₀ (by positivity), o.neg_pow] at a
    --> a : ↑(#(univ.erase j)) * l i ^ (2 * n + 1) < -l j ^ (2 * n + 1)
    have := p (2*n+1)
    --> this : 1 ≤ Z (2 * n + 1)
    grw [h _ o.pos, ← add_sum_erase _ _ (mem_univ j), sum_le_card_nsmul _ _ _ fun k _ => o.pow_le_pow.2 (hi k), nsmul_eq_mul] at this
    --> this : 1 ≤ l j ^ (2 * n + 1) + ↑(#(univ.erase j)) * l i ^ (2 * n + 1)
    linarith
  have e : Eig Z (l i) ((univ.erase i).1.map l) := ⟨q, by simp [b], fun m hm => by
    --> m : ℕ;  hm : 0 < m
    --> ⊢ Z m = l i ^ m + (Multiset.map (fun x => x ^ m) (Multiset.map l (univ.erase i).val)).sum
    rw [h m hm, ← add_sum_erase _ _ (mem_univ i), Multiset.map_map]; /-> ⊢ l i ^ m + ∑ x ∈ univ.erase i, l x ^ m = l i ^ m + (Multiset.map ((fun x => x ^ m) ∘ l) (univ.erase i).val).sum -/ rfl⟩
  rw [topv, e.top, Real.exp_log q]
  --> ⊢ ∃ i_1, l i_1 = l i ∧ Eig Z (l i) (Multiset.map l (univ.erase i_1).val)
  exact ⟨i, rfl, e⟩

structure Mom (t s : ℝ) (z : ℕ → ℝ) : Prop where
  nonneg : 0 ≤ z 0
  le : ∀ j ≤ 2, z j ≤ z 0 * t^j
  cs : z 1^2 ≤ z 0 * z 2
  temple : t*(z 1 - s*z 0) ≤ z 2 - s*z 1

lemma temple_sum {w l : S → ℝ} {s : ℝ} (i : S) (h : ∀ k ≠ i, l k ≤ s ∧ l k ≤ l i) :
    l i*(∑ k, w k^2*l k^1 - s*∑ k, w k^2*l k^0) ≤ ∑ k, w k^2*l k^2 - s*∑ k, w k^2*l k^1 := by
  simp only [mul_sum, ← sum_sub_distrib]
  --> ⊢ ∑ i_1, l i * (w i_1 ^ 2 * l i_1 ^ 1 - s * (w i_1 ^ 2 * l i_1 ^ 0)) ≤ ∑ x, (w x ^ 2 * l x ^ 2 - s * (w x ^ 2 * l x ^ 1))
  refine sum_le_sum fun k _ => ?_
  --> k : S;  x✝ : k ∈ univ
  --> ⊢ l i * (w k ^ 2 * l k ^ 1 - s * (w k ^ 2 * l k ^ 0)) ≤ w k ^ 2 * l k ^ 2 - s * (w k ^ 2 * l k ^ 1)
  by_cases e : k = i
  --> e : k = i
  · rw [e]; /-> ⊢ l i * (w i ^ 2 * l i ^ 1 - s * (w i ^ 2 * l i ^ 0)) ≤ w i ^ 2 * l i ^ 2 - s * (w i ^ 2 * l i ^ 1) -/ linarith
  --> e : ¬k = i
  · linarith [mul_nonneg (sq_nonneg (w k)) (mul_nonneg (sub_nonneg.2 (h k e).1) (sub_nonneg.2 (h k e).2))]

theorem Model.Good.spec {M : Model S} {C} (h : M.Good C) (N : Model H) (f : H → S) :
    (∃ l, Eig M.Z (topv M.Z).exp l) ∧ Mom (topv M.Z).exp (secv M.Z 0).exp fun j => (M.net N f j).tot := by
  obtain ⟨d, hd⟩ : ∃ d : S → ℝ, ∀ x, M.mu x = d x*d x := ⟨_, fun x => (Real.mul_self_sqrt (h.mu x)).symm⟩
  let A := of fun x y => d x*d y*M.K x y
  have hA : Aᵀ = A := by ext x y; /-> x y : S  ⊢ Aᵀ x y = A x y -/ simp [A, h.symm x, mul_comm]
  obtain ⟨u, l, -, -, a, b⟩ := symm_diag hA
  --> u : S → S → ℝ;  l : S → ℝ;  a : ∀ (m : ℕ), (A ^ m).trace = ∑ i, l i ^ m
  --> b : ∀ (m : ℕ) (x : S → ℝ), x ⬝ᵥ A ^ m *ᵥ x = ∑ i, (u i ⬝ᵥ x) ^ 2 * l i ^ m
  obtain ⟨i, hi, e⟩ := perron h.Z fun m hm => (M.Z_eq_trace A d d hd (fun _ _ => rfl) hm).trans (a m)
  --> i : S;  hi : l i = Real.exp (topv M.Z)
  --> e : Eig M.Z (Real.exp (topv M.Z)) (Multiset.map l (univ.erase i).val)
  let v (j x) := d x*∑ i, M.leg N f j x i
  have v1 (j) : v (j+1) = A *ᵥ v 0 := by
    ext x; simp only [v, mulVec, dotProduct, mul_sum]
    --> x : S  ⊢ ∑ i, d x * M.leg N f (j + 1) x i = ∑ x_1, ∑ i, A x x_1 * (d x_1 * M.leg N f 0 x_1 i)
    rw [sum_comm]; congr! 1; simp [Model.leg, A, hd]; /-> x✝ : H;  a✝ : x✝ ∈ univ  ⊢ d x * (M.K x (f x✝) * (d (f x✝) * d (f x✝)) * N.mu x✝) = d x * d (f x✝) * M.K x (f x✝) * (d (f x✝) * N.mu x✝) -/ ring
  have c (j) (hj : j ≤ 2) : (M.net N f j).tot = ∑ i, (u i ⬝ᵥ v 0)^2*l i^j := by
    trans v (j-1) ⬝ᵥ v j
    --> ⊢ (M.net N f j).tot = v (j - 1) ⬝ᵥ v j
    · simp only [Model.tot, Model.net, Fintype.sum_prod_type, ← mul_sum, ← sum_mul, dotProduct, v, hd]
      --> ⊢ ∑ x, d x * d x * ((∑ i, M.leg N f j x i) * ∑ i, M.leg N f (j - 1) x i) = ∑ x, (d x * ∑ i, M.leg N f (j - 1) x i) * (d x * ∑ i, M.leg N f j x i)
      congr! 1; /-> a✝ : x✝ ∈ univ  ⊢ d x✝ * d x✝ * ((∑ i, M.leg N f j x✝ i) * ∑ i, M.leg N f (j - 1) x✝ i) = (d x✝ * ∑ i, M.leg N f (j - 1) x✝ i) * (d x✝ * ∑ i, M.leg N f j x✝ i) -/ ring
    --> ⊢ v (j - 1) ⬝ᵥ v j = ∑ i, (u i ⬝ᵥ v 0) ^ 2 * l i ^ j
    rw [← b]; /-> ⊢ v (j - 1) ⬝ᵥ v j = v 0 ⬝ᵥ A ^ j *ᵥ v 0 -/ interval_cases j <;> simp [v1, sq, ← symm_dot hA]
  have le (k) : |l k| ≤ l i := by
    by_cases g : k = i
    --> g : k = i
    · simp [g, hi]
    --> g : ¬k = i
    · exact hi ▸ e.le _ (Multiset.mem_map_of_mem _ (mem_erase.2 ⟨g, mem_univ _⟩))
  refine ⟨⟨_, e⟩, ?_, fun j hj => ?_, ?_, ?_⟩ <;> simp (disch := omega) only [c, ← hi]
  --> ⊢ 0 ≤ ∑ i, (u i ⬝ᵥ v 0) ^ 2 * l i ^ 0
  · positivity
  --> j : ℕ;  hj : j ≤ 2  ⊢ ∑ i, (u i ⬝ᵥ v 0) ^ 2 * l i ^ j ≤ (∑ i, (u i ⬝ᵥ v 0) ^ 2 * l i ^ 0) * l i ^ j
  · simp only [pow_zero, mul_one, sum_mul]; gcongr 2 with k
    --> k : S;  a✝ : k ∈ univ  ⊢ l k ^ j ≤ l i ^ j
    grw [le_abs_self (l k^j), abs_pow, le]
  --> ⊢ (∑ i, (u i ⬝ᵥ v 0) ^ 2 * l i ^ 1) ^ 2 ≤ (∑ i, (u i ⬝ᵥ v 0) ^ 2 * l i ^ 0) * ∑ i, (u i ⬝ᵥ v 0) ^ 2 * l i ^ 2
  · exact sum_sq_le_sum_mul_sum_of_sq_le_mul _ (fun _ _ => by positivity) (fun _ _ => by positivity) fun _ _ => by linarith
  --> ⊢ l i * (∑ i, (u i ⬝ᵥ v 0) ^ 2 * l i ^ 1 - Real.exp (secv M.Z 0) * ∑ i, (u i ⬝ᵥ v 0) ^ 2 * l i ^ 0) ≤ ∑ i, (u i ⬝ᵥ v 0) ^ 2 * l i ^ 2 - Real.exp (secv M.Z 0) * ∑ i, (u i ⬝ᵥ v 0) ^ 2 * l i ^ 1
  · exact temple_sum i fun k g => ⟨by simpa using e.sec 0 (Multiset.mem_map_of_mem _ (mem_erase.2 ⟨g, mem_univ _⟩)), (le_abs_self _).trans (le k)⟩

end
end

section -- A.Ritz

/-! Enclosures of traces of powers from approximate eigenvectors. -/
noncomputable section
open Finset

def conv (f : ℕ → ℝ) (x : ℝ) (j : ℕ) := ∑ i ∈ range j, f i * x^(j-1-i)
lemma conv_succ (f x j) : conv f x (j+1) = x*conv f x j + f j := by
  simp [conv, sum_range_succ, mul_sum]
  --> ⊢ ∑ x_1 ∈ range j, f x_1 * x ^ (j - x_1) = ∑ i ∈ range j, x * (f i * x ^ (j - 1 - i))
  exact sum_congr rfl fun i h => by rw [show j-i = j-1-i+1 by grind]; /-> i : ℕ;  h : i ∈ range j  ⊢ f i * x ^ (j - 1 - i + 1) = x * (f i * x ^ (j - 1 - i)) -/ ring

lemma conv_bound {x : ℝ} {T f : ℕ → ℝ} {m} (h0 : T 0 = 0) (h : ∀ j < m, |T (j+1) - x*T j| ≤ f j) : |T m| ≤ conv f |x| m := by
  induction m with
  --> h : ∀ j < 0, |T (j + 1) - x * T j| ≤ f j  ⊢ |T 0| ≤ conv f |x| 0
  | zero => simp [conv, h0]
  --> ih : (∀ j < m, |T (j + 1) - x * T j| ≤ f j) → |T m| ≤ conv f |x| m
  --> h : ∀ j < m + 1, |T (j + 1) - x * T j| ≤ f j  ⊢ |T (m + 1)| ≤ conv f |x| (m + 1)
  | succ m ih => grw [conv_succ, ← ih fun j _ => h j (by omega), ← h m (by omega), ← abs_mul, ← abs_add_le]; /-> ⊢ |T (m + 1)| ≤ |x * T m + (T (m + 1) - x * T m)| -/ simp

section
open RealInnerProductSpace LinearMap
variable {V ι : Type} [NormedAddCommGroup V] [InnerProductSpace ℝ V] [FiniteDimensional ℝ V] [Fintype ι] [DecidableEq ι]
  {v : ι → V} {θ ρ : ι → ℝ} {γ κ : ℝ} (hρ : ∀ k, 0 < ρ k) (hγ : γ < 1) (hG : ∀ k, ∑ u, |⟪v u, v k⟫ - if u = k then 1 else 0| * ρ u ≤ γ*ρ k)
include hρ hγ hG

lemma gram_bound {a : ι → ℝ} {C} (h : ∀ k, |⟪v k, ∑ u, a u • v u⟫| ≤ C*ρ k) (k) : |a k| ≤ C/(1-γ)*ρ k := by
  have : Nonempty ι := ⟨k⟩
  obtain ⟨i, hi⟩ := Finite.exists_max fun k => |a k|/ρ k
  --> i : ι;  hi : ∀ (x : ι), |a x| / ρ x ≤ |a i| / ρ i
  simp only [div_le_iff₀ (hρ _)] at hi
  --> hi : ∀ (x : ι), |a x| ≤ |a i| / ρ i * ρ x
  have p := hρ i
  --> p : 0 < ρ i
  have : |∑ u, (⟪v u, v i⟫ - if u = i then 1 else 0)*a u| ≤ |a i|/ρ i*(γ*ρ i) := by
    grw [abs_sum_le_sum_abs, ← hG, mul_sum]; gcongr 1 with u
    --> u : ι;  a✝ : u ∈ univ
    --> ⊢ |(⟪v u, v i⟫ - if u = i then 1 else 0) * a u| ≤ |a i| / ρ i * (|⟪v u, v i⟫ - if u = i then 1 else 0| * ρ u)
    grw [abs_mul, hi u, mul_left_comm]
  specialize h i
  --> h : |⟪v i, ∑ u, a u • v u⟫| ≤ C * ρ i
  simp [sub_mul, inner_sum, inner_smul_right, real_inner_comm (v i), mul_comm (a _)] at this h
  --> this : |∑ x, ⟪v i, v x⟫ * a x - a i| ≤ |a i| / ρ i * (γ * ρ i);  h : |∑ x, ⟪v i, v x⟫ * a x| ≤ C * ρ i
  refine (hi k).trans (mul_le_mul_of_nonneg_right ?_ (hρ k).le)
  --> ⊢ |a i| / ρ i ≤ C / (1 - γ)
  rw [mul_comm γ, ← mul_assoc, div_mul_cancel₀ _ p.ne', abs_sub_comm] at this
  --> this : |a i - ∑ x, ⟪v i, v x⟫ * a x| ≤ |a i| * γ
  grw [← abs_sub_abs_le_abs_sub] at this
  --> this : |a i| - |∑ x, ⟪v i, v x⟫ * a x| ≤ |a i| * γ
  rw [div_le_div_iff₀] <;> linarith

lemma gram_dual : ∃ (a : V →ₗ[ℝ] ι → ℝ) (Q : V →ₗ[ℝ] V), (∀ x, Q x + ∑ u, a x u • v u = x) ∧ (∀ k x, ⟪v k, Q x⟫ = 0) ∧ ∀ k, a (v k) = Pi.single k 1 := by
  let A := Fintype.linearCombination ℝ v
  let B : V →ₗ[ℝ] ι → ℝ := .pi fun k => innerₗ V (v k)
  let G := LinearEquiv.ofInjectiveEndo (B ∘ₗ A) <| (injective_iff_map_eq_zero _).2 fun a h => funext fun k => by
    --> a : ι → ℝ;  h : (B ∘ₗ A) a = 0;  k : ι  ⊢ a k = 0 k
    simpa using gram_bound hρ hγ hG (a := a) (C := 0) (fun k => by rw [zero_mul, abs_nonpos_iff]; exact congrFun h k) k
  refine ⟨G.symm ∘ₗ B, 1 - A ∘ₗ G.symm.1 ∘ₗ B, fun x => sub_add_cancel .., fun k x => ?_, fun k => G.symm_apply_eq.2 (by simp [G, A])⟩
  --> k : ι;  x : V  ⊢ ⟪v k, (1 - A ∘ₗ ↑G.symm ∘ₗ B) x⟫ = 0
  exact (inner_sub_right ..).trans (sub_eq_zero.2 (congrFun (G.apply_symm_apply (B x)) k).symm)

lemma ritz_core {E : V →ₗ[ℝ] V} (hE : E.IsSymmetric) {r : ι → V} (hr : ∀ k, E (v k) = θ k • v k + r k) (hn : ∀ k, ‖r k‖ ≤ ρ k)
    (h0 : 0 ≤ κ) (hκ : ∀ k u, |⟪v u, r k⟫| ≤ κ*ρ k*ρ u) : ∃ B : V →ₗ[ℝ] V, B.IsSymmetric ∧ ∀ β, 0 ≤ β → (∀ x, ‖B x‖ ≤ β*‖x‖) →
    ∀ (b : ι → ℕ → ℝ) (z S : ℕ → ℝ) m, 0 < m → (∀ k, b k 0 = κ/(1-γ)) → z 0 = 1 →
    (∀ j < m, ∑ k, ρ k^2*b k j = S j ∧ β*z j + S j ≤ z (j+1) ∧ ∀ k, |θ k| * b k j + (z j + κ*S j)/(1-γ) ≤ b k (j+1)) →
    |trace ℝ V (E^m) - ∑ k, θ k^m - trace ℝ V (B^m)| ≤ conv S β m + ∑ k, conv (fun j => ρ k^2*b k j) |θ k| m := by
  obtain ⟨a, Q, hx, ho, hv⟩ := gram_dual hρ hγ hG
  --> a : V →ₗ[ℝ] ι → ℝ;  Q : V →ₗ[ℝ] V;  hx : ∀ (x : V), Q x + ∑ u, a x u • v u = x
  --> ho : ∀ (k : ι) (x : V), ⟪v k, Q x⟫ = 0;  hv : ∀ (k : ι), a (v k) = Pi.single k 1
  have qq (x y) : ⟪x, Q y⟫ = ⟪Q x, Q y⟫ := by nth_rw 1 [← hx x]; /-> ⊢ ⟪Q x + ∑ u, a x u • v u, Q y⟫ = ⟪Q x, Q y⟫ -/ simp [inner_add_left, sum_inner, inner_smul_left, ho]
  have qs (x y) : ⟪Q x, y⟫ = ⟪x, Q y⟫ := by rw [real_inner_comm, qq, qq x, real_inner_comm]
  have qn (x) : ‖Q x‖ ≤ ‖x‖ := by
    have := real_inner_le_norm x (Q x); rw [qq, real_inner_self_eq_norm_sq] at this; /-> this : ‖Q x‖ ^ 2 ≤ ‖x‖ * ‖Q x‖ -/ nlinarith [norm_nonneg x]
  have qv (k) : Q (v k) = 0 := by simpa [hv] using hx (v k)
  have q2 : Q*Q = Q := by ext x; /-> x : V  ⊢ (Q * Q) x = Q x -/ simpa [qv] using congrArg Q (hx x)
  have ab {x C} (h : ∀ k, |⟪v k, x⟫| ≤ C*ρ k) : ∀ k, |a x k| ≤ C/(1-γ)*ρ k :=
    gram_bound hρ hγ hG (by rw [← hx x] at h; /-> x : V;  C : ℝ;  h : ∀ (k : ι), |⟪v k, Q x + ∑ u, a x u • v u⟫| ≤ C * ρ k  ⊢ ∀ (k : ι), |⟪v k, ∑ u, a x u • v u⟫| ≤ C * ρ k -/ simpa [inner_add_right, ho] using h)
  have tr (A) : trace ℝ V A = trace ℝ V (A*Q) + ∑ k, a (A (v k)) k := by
    have : A = A*Q + ∑ k, (proj k ∘ₗ a).smulRight (A (v k)) := by ext x; /-> x : V  ⊢ A x = (A * Q + ∑ k, (proj k ∘ₗ a).smulRight (A (v k))) x -/ simpa using congrArg A (hx x).symm
    simpa using congrArg (trace ℝ V) this
  refine ⟨Q*E*Q, fun x y => by simp [qs, hE _], fun β hβ hB b z S m hm b0 z0 h => ?_⟩
  --> β : ℝ;  hβ : 0 ≤ β;  hB : ∀ (x : V), ‖(Q * E * Q) x‖ ≤ β * ‖x‖;  b : ι → ℕ → ℝ;  z S : ℕ → ℝ;  m : ℕ
  --> hm : 0 < m;  b0 : ∀ (k : ι), b k 0 = κ / (1 - γ);  z0 : z 0 = 1
  --> h : ∀ j < m, ∑ k, ρ k ^ 2 * b k j = S j ∧ β * z j + S j ≤ z (j + 1) ∧ ∀ (k : ι), |θ k| * b k j + (z j + κ * S j) / (1 - γ) ≤ b k (j + 1)
  --> ⊢ |(trace ℝ V) (E ^ m) - ∑ k, θ k ^ m - (trace ℝ V) ((Q * E * Q) ^ m)| ≤ …
  have key {x C} (h1 : ‖x‖ ≤ C) (h2 : ∀ k, |⟪v k, x⟫| ≤ κ*C*ρ k) (j) (hj : j < m) : (∀ k, |a ((E^j) x) k| ≤ C*b k j*ρ k) ∧ ‖Q ((E^j) x)‖ ≤ C*z j := by
    have hC := (norm_nonneg _).trans h1
    --> hC : 0 ≤ C
    induction j with
    --> hj : 0 < m  ⊢ (∀ (k : ι), |a ((E ^ 0) x) k| ≤ C * b k 0 * ρ k) ∧ ‖Q ((E ^ 0) x)‖ ≤ C * z 0
    | zero => exact ⟨fun k => (ab h2 k).trans_eq (by rw [b0]; ring), by simpa [z0] using (qn x).trans h1⟩
    | succ j ih =>
    --> ih : j < m → (∀ (k : ι), |a ((E ^ j) x) k| ≤ C * b k j * ρ k) ∧ ‖Q ((E ^ j) x)‖ ≤ C * z j
    --> hj : j + 1 < m
    --> ⊢ (∀ (k : ι), |a ((E ^ (j + 1)) x) k| ≤ C * b k (j + 1) * ρ k) ∧ ‖Q ((E ^ (j + 1)) x)‖ ≤ C * z (j + 1)
    obtain ⟨i1, i2⟩ := ih (by omega)
    --> i1 : ∀ (k : ι), |a ((E ^ j) x) k| ≤ C * b k j * ρ k;  i2 : ‖Q ((E ^ j) x)‖ ≤ C * z j
    obtain ⟨s1, s2, s3⟩ := h j (by omega)
    --> s1 : ∑ k, ρ k ^ 2 * b k j = S j;  s2 : β * z j + S j ≤ z (j + 1)
    --> s3 : ∀ (k : ι), |θ k| * b k j + (z j + κ * S j) / (1 - γ) ≤ b k (j + 1)
    rw [pow_succ', Module.End.mul_apply]; generalize (E^j) x = y at i1 i2
    --> y : V;  i1 : ∀ (k : ι), |a y k| ≤ C * b k j * ρ k;  i2 : ‖Q y‖ ≤ C * z j
    --> ⊢ (∀ (k : ι), |a (E y) k| ≤ C * b k (j + 1) * ρ k) ∧ ‖Q (E y)‖ ≤ C * z (j + 1)
    have e : E y = ∑ u, a y u • θ u • v u + (E (Q y) + ∑ u, a y u • r u) := by
      nth_rw 1 [← hx y]; simp [hr, sum_add_distrib]; /-> ⊢ E (Q y) + (∑ x, a y x • θ x • v x + ∑ x, a y x • r x) = ∑ x, a y x • θ x • v x + (E (Q y) + ∑ x, a y x • r x) -/ abel
    have s : ∑ u, |a y u| * ρ u ≤ C*S j := by rw [← s1, mul_sum]; gcongr 1 with u; /-> u : ι;  a✝ : u ∈ univ  ⊢ |a y u| * ρ u ≤ C * (ρ u ^ 2 * b u j) -/ nlinarith [i1 u, hρ u]
    rw [e]; constructor
    --> ⊢ ∀ (k : ι), |a (∑ u, a y u • θ u • v u + (E (Q y) + ∑ u, a y u • r u)) k| ≤ C * b k (j + 1) * ρ k
    · intro k
      --> k : ι
      have := hρ k
      --> this : 0 < ρ k
      grw [map_add, Pi.add_apply, abs_add_le, ab (x := _ + _) (C := C*z j + κ*(C*S j)), ← s3]
      --> ⊢ |a (∑ u, a y u • θ u • v u) k| + (C * z j + κ * (C * S j)) / (1 - γ) * ρ k ≤ C * (|θ k| * b k j + (z j + κ * S j) / (1 - γ)) * ρ k
      · simp [hv, Pi.single_apply]; grw [i1]; apply le_of_eq; /-> ⊢ C * b k j * ρ k * |θ k| + … = … -/ ring
      --> ⊢ ∀ (k : ι), |⟪v k, E (Q y) + ∑ u, a y u • r u⟫| ≤ (C * z j + κ * (C * S j)) * ρ k
      intro k
      --> this : 0 < ρ k✝
      have := hρ k
      --> this : 0 < ρ k
      grw [inner_add_right, ← hE _ _, hr, inner_add_left, inner_smul_left, ho, mul_zero, zero_add, abs_add_le, abs_real_inner_le_norm, hn,
        inner_sum, abs_sum_le_sum_abs, ← s, i2, add_mul, mul_comm, mul_sum, sum_mul]
      --> ⊢ C * z j * ρ k + ∑ i, |⟪v k, a y i • r i⟫| ≤ C * z j * ρ k + ∑ i, κ * (|a y i| * ρ i) * ρ k
      gcongr 2 with u; grw [inner_smul_right, abs_mul, hκ]; /-> u : ι;  a✝ : u ∈ univ  ⊢ |a y u| * (κ * ρ u * ρ k) ≤ κ * (|a y u| * ρ u) * ρ k -/ linarith
    --> ⊢ ‖Q (∑ u, a y u • θ u • v u + (E (Q y) + ∑ u, a y u • r u))‖ ≤ C * z (j + 1)
    · have := hB (Q y)
      --> this : ‖(Q * E * Q) (Q y)‖ ≤ β * ‖Q y‖
      rw [← Module.End.mul_apply, mul_assoc, q2] at this
      --> this : ‖(Q * E * Q) y‖ ≤ β * ‖Q y‖
      simp [qv] at this ⊢
      --> this : ‖Q (E (Q y))‖ ≤ β * ‖Q y‖  ⊢ ‖Q (E (Q y)) + ∑ x, a y x • Q (r x)‖ ≤ C * z (j + 1)
      grw [norm_add_le, this, i2, norm_sum_le, ← s2, mul_add, ← s, mul_left_comm]
      --> ⊢ C * (β * z j) + ∑ i, ‖a y i • Q (r i)‖ ≤ C * (β * z j) + ∑ u, |a y u| * ρ u
      gcongr with u; grw [norm_smul, qn, hn]; /-> u : ι;  a✝ : u ∈ univ  ⊢ ‖a y u‖ * ρ u ≤ |a y u| * ρ u -/ rfl
  generalize hb : Q*E*Q = B at hB
  --> B : V →ₗ[ℝ] V;  hb : Q * E * Q = B;  hB : ∀ (x : V), ‖B x‖ ≤ β * ‖x‖
  --> ⊢ |(trace ℝ V) (E ^ m) - ∑ k, θ k ^ m - (trace ℝ V) (B ^ m)| ≤ …
  have bq : B*Q = B := by rw [← hb, mul_assoc, q2]
  have qb : Q*B = B := by simp [← hb, ← mul_assoc, q2]
  rw [tr (E^m), add_sub_assoc, add_sub_right_comm, ← sum_sub_distrib]
  --> ⊢ |(trace ℝ V) (E ^ m * Q) - (trace ℝ V) (B ^ m) + ∑ x, (a ((E ^ m) (v x)) x - θ x ^ m)| ≤ …
  grw [abs_add_le, abs_sum_le_sum_abs]; gcongr with k
  --> ⊢ |(trace ℝ V) (E ^ m * Q) - (trace ℝ V) (B ^ m)| ≤ conv S β m
  · have e := sum_range_sub (fun j => trace ℝ V (E^j*B^(m-j)*Q)) m
    --> e : ∑ i ∈ Finset.range m, ((trace ℝ V) (E ^ (i + 1) * B ^ (m - (i + 1)) * Q) - (trace ℝ V) (E ^ i * B ^ (m - i) * Q)) = (trace ℝ V) (E ^ m * B ^ (m - m) * Q) - (trace ℝ V) (E ^ 0 * B ^ (m - 0) * Q)
    simp only [Nat.sub_self, pow_zero, mul_one, one_mul, Nat.sub_zero, show B^m*Q = B^m by rw [← pow_sub_one_mul hm.ne', mul_assoc, bq]] at e
    --> e : … = (trace ℝ V) (E ^ m * Q) - (trace ℝ V) (B ^ m)
    grw [← e, abs_sum_le_sum_abs, conv]; gcongr with j hj
    --> j : ℕ;  hj : j ∈ Finset.range m
    --> ⊢ |(trace ℝ V) (E ^ (j + 1) * B ^ (m - (j + 1)) * Q) - (trace ℝ V) (E ^ j * B ^ (m - j) * Q)| ≤ S j * β ^ (m - 1 - j)
    rw [Finset.mem_range] at hj
    --> hj : j < m
    rw [show m-j = m-1-j+1 by omega, show m-(j+1) = m-1-j by omega]; generalize m-1-j = i
    --> i : ℕ
    --> ⊢ |(trace ℝ V) (E ^ (j + 1) * B ^ i * Q) - (trace ℝ V) (E ^ j * B ^ (i + 1) * Q)| ≤ S j * β ^ i
    rw [pow_succ', mul_assoc E, mul_assoc E, trace_mul_comm _ E, tr, show E^j*B^i*Q*E*Q = E^j*B^(i+1)*Q by simp [pow_succ, mul_assoc, ← hb, q2], add_sub_cancel_left]
    --> ⊢ |∑ k, a ((E ^ j * B ^ i * Q * E) (v k)) k| ≤ S j * β ^ i
    grw [abs_sum_le_sum_abs, ← (h j hj).1, sum_mul]; gcongr with k
    --> k : ι;  a✝ : k ∈ univ  ⊢ |a ((E ^ j * B ^ i * Q * E) (v k)) k| ≤ ρ k ^ 2 * b k j * β ^ i
    have p : ‖(B^i) (Q (r k))‖ ≤ β^i*ρ k ∧ ∀ u, ⟪v u, (B^i) (Q (r k))⟫ = 0 := by
      induction i with
      --> ⊢ ‖(B ^ 0) (Q (r k))‖ ≤ β ^ 0 * ρ k ∧ ∀ (u : ι), ⟪v u, (B ^ 0) (Q (r k))⟫ = 0
      | zero => simpa [ho] using (qn _).trans (hn k)
      --> ih : ‖(B ^ i) (Q (r k))‖ ≤ β ^ i * ρ k ∧ ∀ (u : ι), ⟪v u, (B ^ i) (Q (r k))⟫ = 0
      --> ⊢ ‖(B ^ (i + 1)) (Q (r k))‖ ≤ β ^ (i + 1) * ρ k ∧ ∀ (u : ι), ⟪v u, (B ^ (i + 1)) (Q (r k))⟫ = 0
      | succ i ih => rw [pow_succ', Module.End.mul_apply]; /-> ⊢ ‖B ((B ^ i) (Q (r k)))‖ ≤ β ^ (i + 1) * ρ k ∧ ∀ (u : ι), ⟪v u, B ((B ^ i) (Q (r k)))⟫ = 0 -/ exact ⟨by grw [hB, ih.1, pow_succ', mul_assoc], by simp [← hb, ho]⟩
    have := (key p.1 (fun u => by rw [p.2, abs_zero]; have := hρ k; have := hρ u; positivity) j hj).1 k
    --> this : |a ((E ^ j) ((B ^ i) (Q (r k)))) k| ≤ β ^ i * ρ k * b k j * ρ k
    simp [hr, qv]; /-> ⊢ |a ((E ^ j) ((B ^ i) (Q (r k)))) k| ≤ ρ k ^ 2 * b k j * β ^ i -/ linarith
  --> k : ι;  a✝ : k ∈ univ  ⊢ |a ((E ^ m) (v k)) k - θ k ^ m| ≤ conv (fun j => ρ k ^ 2 * b k j) |θ k| m
  · refine conv_bound (T := fun m => a ((E^m) (v k)) k - θ k^m) (by simp [hv]) fun j hj => ?_
    --> j : ℕ;  hj : j < m
    --> ⊢ |a ((E ^ (j + 1)) (v k)) k - θ k ^ (j + 1) - θ k * (a ((E ^ j) (v k)) k - θ k ^ j)| ≤ ρ k ^ 2 * b k j
    convert (key (hn k) (hκ k) j hj).1 k using 1
    --> ⊢ |a ((E ^ (j + 1)) (v k)) k - θ k ^ (j + 1) - θ k * (a ((E ^ j) (v k)) k - θ k ^ j)| = |a ((E ^ j) (r k)) k|
    · simp [pow_succ, hr]; /-> ⊢ |θ k * a ((E ^ j) (v k)) k + a ((E ^ j) (r k)) k - θ k ^ j * θ k - …| = |a ((E ^ j) (r k)) k| -/ ring_nf
    --> ⊢ ρ k ^ 2 * b k j = ρ k * b k j * ρ k
    · ring
end

open Matrix
variable {S : Type} [Fintype S] [DecidableEq S]
def nsq (v : S → ℝ) := ∑ i, v i^2
def nrm (v : S → ℝ) := ‖WithLp.toLp 2 v‖
lemma nsq_eq (v : S → ℝ) : nsq v = v ⬝ᵥ v := by simp [nsq, dotProduct, sq]
lemma nrm_eq (v : S → ℝ) : nrm v = √(nsq v) := by simp [nrm, nsq, EuclideanSpace.norm_eq]
lemma nsq_nonneg (v : S → ℝ) : 0 ≤ nsq v := by unfold nsq; /-> ⊢ 0 ≤ ∑ i, v i ^ 2 -/ positivity
lemma nsq_sub (u v : S → ℝ) (y : ℝ) : nsq (u - y • v) = nsq u - 2*y*(v ⬝ᵥ u) + y^2*nsq v := by simp [nsq_eq, dotProduct_comm u v]; /-> ⊢ u ⬝ᵥ u - y * v ⬝ᵥ u - y * (v ⬝ᵥ u - y * v ⬝ᵥ v) = u ⬝ᵥ u - 2 * y * v ⬝ᵥ u + y ^ 2 * v ⬝ᵥ v -/ ring

structure RitzVec (A : Matrix S S ℝ) (K : ℕ) (θ ρ : ℕ → ℝ) (γ κ : ℝ) (v : ℕ → S → ℝ) (k : ℕ) : Prop where
  pos : 0 < ρ k
  gram : ∑ u ∈ range K, |v u ⬝ᵥ v k - if u = k then 1 else 0| * ρ u ≤ γ*ρ k
  cross : ∀ u < K, |v u ⬝ᵥ A *ᵥ v k - θ k*(v u ⬝ᵥ v k)| ≤ κ*ρ k*ρ u
  res : nsq (A *ᵥ v k - θ k • v k) ≤ ρ k^2

variable {A : Matrix S S ℝ} {K : ℕ} {θ ρ : ℕ → ℝ} {γ κ : ℝ} {v : ℕ → S → ℝ}
lemma RitzVec.norm (h : RitzVec A K θ ρ γ κ v 0) (hK : 0 < K) : 1-γ ≤ v 0 ⬝ᵥ v 0 ∨ ∃ u < K, ρ u < 0 := by
  refine or_iff_not_imp_right.2 fun p => ?_
  --> p : ¬∃ u < K, ρ u < 0  ⊢ 1 - γ ≤ v 0 ⬝ᵥ v 0
  have := (single_le_sum (fun u hu => mul_nonneg (abs_nonneg _) (by grind)) (mem_range.2 hK)).trans h.gram
  --> this : |v 0 ⬝ᵥ v 0 - if 0 = 0 then 1 else 0| * ρ 0 ≤ γ * ρ 0
  simp [h.pos, abs_le] at this; /-> this : 1 ≤ v 0 ⬝ᵥ v 0 + γ ∧ v 0 ⬝ᵥ v 0 ≤ γ + 1 -/ linarith

lemma ritz_low (hA : Aᵀ = A) (h : ∀ k < K, RitzVec A K θ ρ γ κ v k) (hK : 0 < K) (hγ : γ < 1) (hκ : 0 ≤ κ) {y} (hy : 0 < y)
    (g : κ*ρ 0^2 ≤ (θ 0-y)*(1-γ)) {m} (e : Even m) : y^m ≤ (A^m).trace := by
  obtain ⟨u, l, -, -, a, b⟩ := symm_diag hA
  --> u : S → S → ℝ;  l : S → ℝ;  a : ∀ (m : ℕ), (A ^ m).trace = ∑ i, l i ^ m
  --> b : ∀ (m : ℕ) (x : S → ℝ), x ⬝ᵥ A ^ m *ᵥ x = ∑ i, (u i ⬝ᵥ x) ^ 2 * l i ^ m
  have n := ((h 0 hK).norm hK).resolve_right fun ⟨u, a, b⟩ => b.not_gt (h u a).pos
  --> n : 1 - γ ≤ v 0 ⬝ᵥ v 0
  have c := (abs_le.1 ((h 0 hK).cross 0 hK)).1
  --> c : -(κ * ρ 0 * ρ 0) ≤ v 0 ⬝ᵥ A *ᵥ v 0 - θ 0 * v 0 ⬝ᵥ v 0
  have t : 0 ≤ θ 0-y := nonneg_of_mul_nonneg_left (g.trans' (by positivity)) (by linarith)
  have p : y*(v 0 ⬝ᵥ A^0 *ᵥ v 0) ≤ v 0 ⬝ᵥ A^1 *ᵥ v 0 ∧ v 0 ⬝ᵥ A^0 *ᵥ v 0 ≠ 0 := by rw [pow_zero, one_mulVec, pow_one]; /-> ⊢ y * v 0 ⬝ᵥ v 0 ≤ v 0 ⬝ᵥ A *ᵥ v 0 ∧ v 0 ⬝ᵥ v 0 ≠ 0 -/ constructor <;> nlinarith
  rw [b, b, mul_sum] at p
  --> p : ∑ i, y * ((u i ⬝ᵥ v 0) ^ 2 * l i ^ 0) ≤ ∑ i, (u i ⬝ᵥ v 0) ^ 2 * l i ^ 1 ∧ ∑ i, (u i ⬝ᵥ v 0) ^ 2 * l i ^ 0 ≠ 0
  obtain ⟨k, -, hk⟩ := exists_ne_zero_of_sum_ne_zero p.2
  --> k : S;  hk : (u k ⬝ᵥ v 0) ^ 2 * l k ^ 0 ≠ 0
  obtain ⟨i, hi⟩ : ∃ i, y ≤ l i := by
    by_contra! c
    --> c : ∀ (i : S), l i < y  ⊢ False
    refine p.1.not_gt (sum_lt_sum (fun i _ => by grw [pow_one, c]; linarith) ⟨k, mem_univ _, ?_⟩)
    --> ⊢ (u k ⬝ᵥ v 0) ^ 2 * l k ^ 1 < y * ((u k ⬝ᵥ v 0) ^ 2 * l k ^ 0)
    simp at hk; /-> hk : ¬u k ⬝ᵥ v 0 = 0 -/ nlinarith [c k, sq_pos_of_ne_zero hk]
  grw [a, hi]; /-> ⊢ l i ^ m ≤ ∑ i, l i ^ m -/ exact single_le_sum (fun i _ => e.pow_nonneg (l i)) (mem_univ i)

def ritzErr (σ g F : ℕ → ℝ) (c β : ℝ) (m : ℕ) := conv F β m + c*m*σ (m-1) + ∑ i ∈ range m, g i*(m-1-i : ℕ)*σ (m-2-i)

theorem ritz_enclose (hA : Aᵀ = A) (h : ∀ k < K, RitzVec A K θ ρ γ κ v k) (hγ : γ < 1) (hκ : 0 ≤ κ) {σ g F : ℕ → ℝ} {β y z : ℝ} {a m : ℕ}
    (hσ : ∀ j, σ j = ∑ k ∈ range K, ρ k^2*|θ k|^j) (hβ : 0 < β) (hg : ∀ j, 0 ≤ g j) (ha : 0 < a) (e : Even a) (am : a ≤ m)
    (hF : ∀ j < m, F j = κ/(1-γ)*σ j + ∑ i ∈ range j, g i*σ (j-1-i) ∧ β^j + conv F β j + κ*F j ≤ (1-γ)*g j)
    (hz : (A^a).trace ≤ z) (hy : 0 ≤ y) (h1 : max (z - ∑ k ∈ range K, θ k^a) 0 + ritzErr σ g F (κ/(1-γ)) β a ≤ y^a) (h2 : y^a < β^a) :
    ∃ r, |r| ≤ y^m ∧ (Even m → 0 ≤ r) ∧ |(A^m).trace - ∑ k ∈ range K, θ k^m - r| ≤ ritzErr σ g F (κ/(1-γ)) β m := by
  have I (x y : S → ℝ) : inner ℝ (WithLp.toLp 2 x) (.toLp 2 y) = x ⬝ᵥ y := dotProduct_comm y x
  have T (A : Matrix S S ℝ) (m) : LinearMap.trace ℝ _ (A.toEuclideanLin^m) = (A^m).trace := by
    rw [← toLpLin_pow, toLpLin_eq_toLin, trace_toLin_eq]
  --> T : ∀ (A : Matrix S S ℝ) (m : ℕ), (LinearMap.trace ℝ (EuclideanSpace ℝ S)) (toEuclideanLin A ^ m) = (A ^ m).trace
  obtain ⟨B, hB, H⟩ := ritz_core (v := fun k : Fin K => WithLp.toLp 2 (v k)) (θ := (θ ·)) (r := fun k => .toLp 2 (A *ᵥ v k - θ k • v k)) (fun k => (h k k.2).pos) hγ
    (fun k => by simpa only [I, sum_range, Fin.ext_iff] using (h k k.2).gram) (isSymmetric_toEuclideanLin_iff.2 hA) (by simp)
    (fun k => (nrm_eq _).trans_le (Real.sqrt_le_iff.2 ⟨(h k k.2).pos.le, (h k k.2).res⟩)) hκ fun k u => by rw [I]; /-> k u : Fin K  ⊢ |v ↑u ⬝ᵥ (A *ᵥ v ↑k - θ ↑k • v ↑k)| ≤ κ * ρ ↑k * ρ ↑u -/ simpa using (h k k.2).cross u u.2
  --> B : WithLp 2 (S → ℝ) →ₗ[ℝ] WithLp 2 (S → ℝ);  hB : B.IsSymmetric
  obtain ⟨B, rfl⟩ := toEuclideanLin.surjective B
  --> B : Matrix S S ℝ;  hB : (toEuclideanLin B).IsSymmetric
  replace hB : Bᵀ = B := isSymmetric_toEuclideanLin_iff.1 hB
  obtain ⟨u, l, -, -, tr, q⟩ := symm_diag hB
  --> u : S → S → ℝ;  l : S → ℝ;  tr : ∀ (m : ℕ), (B ^ m).trace = ∑ i, l i ^ m
  --> q : ∀ (m : ℕ) (x : S → ℝ), x ⬝ᵥ B ^ m *ᵥ x = ∑ i, (u i ⬝ᵥ x) ^ 2 * l i ^ m
  have γ1 := sub_pos.2 hγ
  --> γ1 : 0 < 1 - γ
  have c0 : 0 ≤ κ/(1-γ) := by positivity
  generalize κ/(1-γ) = c at *
  --> c : ℝ
  --> hF : ∀ j < m, F j = c * σ j + ∑ i ∈ range j, g i * σ (j - 1 - i) ∧ β ^ j + conv F β j + κ * F j ≤ (1 - γ) * g j
  --> h1 : max (z - ∑ k ∈ range K, θ k ^ a) 0 + ritzErr σ g F c β a ≤ y ^ a;  c0 : 0 ≤ c
  --> ⊢ ∃ r, |r| ≤ y ^ m ∧ (Even m → 0 ≤ r) ∧ |(A ^ m).trace - ∑ k ∈ range K, θ k ^ m - r| ≤ ritzErr σ g F c β m
  let b (k : Fin K) (j) := c*|θ k|^j + conv g |θ k| j
  have b0 (k j) : 0 ≤ b k j := add_nonneg (by positivity) (sum_nonneg fun i _ => by have := hg i; /-> k : Fin K;  j i : ℕ;  x✝ : i ∈ range j;  this : 0 ≤ g i  ⊢ 0 ≤ g i * |θ ↑k| ^ (j - 1 - i) -/ positivity)
  have bF (j) (hj : j < m) : F j = ∑ k : Fin K, ρ k^2*b k j := by
    simp only [(hF j hj).1, hσ, b, conv, sum_range, mul_add, mul_sum, sum_add_distrib]
    --> ⊢ ∑ i, c * (ρ ↑i ^ 2 * |θ ↑i| ^ j) + ∑ i, ∑ i_1, g ↑i * (ρ ↑i_1 ^ 2 * |θ ↑i_1| ^ (j - 1 - ↑i)) = ∑ x, ρ ↑x ^ 2 * (c * |θ ↑x| ^ j) + ∑ x, ∑ i, ρ ↑x ^ 2 * (g ↑i * |θ ↑x| ^ (j - 1 - ↑i))
    rw [sum_comm]; /-> ⊢ ∑ i, c * (ρ ↑i ^ 2 * |θ ↑i| ^ j) + ∑ y, ∑ x, g ↑x * (ρ ↑y ^ 2 * |θ ↑y| ^ (j - 1 - ↑x)) = … -/ simp only [mul_left_comm]
  have F0 (j) (hj : j < m) : 0 ≤ F j := bF j hj ▸ sum_nonneg fun k _ => by have := b0 k j; /-> j : ℕ;  hj : j < m;  k : Fin K;  x✝ : k ∈ univ;  this : 0 ≤ b k j  ⊢ 0 ≤ ρ ↑k ^ 2 * b k j -/ positivity
  have z0 (j) (hj : j ≤ m) : 0 ≤ conv F β j := sum_nonneg fun i hi => by have := F0 i (by grind); /-> j : ℕ;  hj : j ≤ m;  i : ℕ;  hi : i ∈ range j;  this : 0 ≤ F i  ⊢ 0 ≤ F i * β ^ (j - 1 - i) -/ positivity
  have bc (k n) : conv (b k) |θ k| n = c*n*|θ k|^(n-1) + ∑ i ∈ range n, g i*(n-1-i : ℕ)*|θ k|^(n-2-i) := by
    have d (c : ℝ) (n : ℕ) : c*(n+1 : ℕ)*|θ k|^n = |θ k| * (c*n*|θ k|^(n-1)) + c*|θ k|^n := by cases n <;> simp; /-> ⊢ c * (↑n✝ + 1 + 1) * |θ ↑k| ^ (n✝ + 1) = |θ ↑k| * (c * (↑n✝ + 1) * |θ ↑k| ^ n✝) + c * |θ ↑k| ^ (n✝ + 1) -/ ring
    induction n with
    --> ⊢ conv (b k) |θ ↑k| 0 = c * ↑0 * |θ ↑k| ^ (0 - 1) + ∑ i ∈ range 0, g i * ↑(0 - 1 - i) * |θ ↑k| ^ (0 - 2 - i)
    | zero => simp [conv]
    | succ n ih =>
      --> ih : conv (b k) |θ ↑k| n = c * ↑n * |θ ↑k| ^ (n - 1) + ∑ i ∈ range n, g i * ↑(n - 1 - i) * |θ ↑k| ^ (n - 2 - i)
      --> ⊢ conv (b k) |θ ↑k| (n + 1) = c * ↑(n + 1) * |θ ↑k| ^ (n + 1 - 1) + ∑ i ∈ range (n + 1), g i * ↑(n + 1 - 1 - i) * |θ ↑k| ^ (n + 1 - 2 - i)
      have : ∑ i ∈ range n, g i*(n-i : ℕ)*|θ k|^(n+1-2-i) = |θ k| * ∑ i ∈ range n, g i*(n-1-i : ℕ)*|θ k|^(n-2-i) + conv g |θ k| n := by
        rw [conv, mul_sum, ← sum_add_distrib]
        --> ⊢ … = ∑ x ∈ range n, (|θ ↑k| * (g x * ↑(n - 1 - x) * |θ ↑k| ^ (n - 2 - x)) + g x * |θ ↑k| ^ (n - 1 - x))
        exact sum_congr rfl fun i h => by rw [mem_range] at h; rw [show n-i = n-1-i+1 by omega, show n-2-i = n-1-i-1 by omega]; /-> i : ℕ;  h : i < n  ⊢ g i * ↑(n - 1 - i + 1) * |θ ↑k| ^ (n + 1 - 2 - i) = |θ ↑k| * (g i * ↑(n - 1 - i) * |θ ↑k| ^ (n - 1 - i - 1)) + g i * |θ ↑k| ^ (n - 1 - i) -/ exact d ..
      rw [conv_succ, ih, sum_range_succ, Nat.add_sub_cancel, this, d]; simp [b]; /-> ⊢ |θ ↑k| * (c * ↑n * |θ ↑k| ^ (n - 1) + ∑ i ∈ range n, g i * ↑(n - 1 - i) * |θ ↑k| ^ (n - 2 - i)) + (c * |θ ↑k| ^ n + conv g |θ ↑k| n) = |θ ↑k| * (c * ↑n * |θ ↑k| ^ (n - 1)) + c * |θ ↑k| ^ n + (|θ ↑k| * ∑ i ∈ range n, g i * ↑(n - 1 - i) * |θ ↑k| ^ (n - 2 - i) + conv g |θ ↑k| n) -/ ring
  have main (t) (ht : 1 ≤ t) (hl : ∀ i, |l i| ≤ t*β) (n) (hn : 0 < n) (nm : n ≤ m) :
      |(A^n).trace - ∑ k ∈ range K, θ k^n - ∑ i, l i^n| ≤ t^n*ritzErr σ g F c β n := by
    simp only [T, tr] at H
    grw [sum_range, H (t*β) (by positivity) (fun x => ?_) (fun k j => t^j*b k j) (fun j => t^j*(β^j + conv F β j)) (fun j => t^j*F j) n hn
      (by simp [b, conv]) (by simp [conv]) fun j hj => ⟨by simp only [bF j (hj.trans_le nm), mul_sum, mul_left_comm], ?_, fun k => ?_⟩]
    --> ⊢ conv (fun j => t ^ j * F j) (t * β) n + ∑ k, conv (fun j => ρ ↑k ^ 2 * (t ^ j * b k j)) |θ ↑k| n ≤ t ^ n * ritzErr σ g F c β n
    · trans t^n*(conv F β n + ∑ k : Fin K, ρ k^2*conv (b k) |θ k| n)
      --> ⊢ … ≤ t ^ n * (conv F β n + ∑ k, ρ ↑k ^ 2 * conv (b k) |θ ↑k| n)
      · simp only [conv, mul_add, mul_sum]
        --> ⊢ ∑ x ∈ range n, t ^ x * F x * (t * β) ^ (n - 1 - x) + ∑ k, ∑ x ∈ range n, ρ ↑k ^ 2 * (t ^ x * b k x) * |θ ↑k| ^ (n - 1 - x) ≤ ∑ i ∈ range n, t ^ n * (F i * β ^ (n - 1 - i)) + ∑ x, ∑ i ∈ range n, t ^ n * (ρ ↑x ^ 2 * (b x i * |θ ↑x| ^ (n - 1 - i)))
        refine add_le_add (sum_le_sum fun i hi => ?_) (sum_le_sum fun k _ => sum_le_sum fun i hi => ?_) <;> rw [mem_range] at hi
        --> i : ℕ;  hi : i < n  ⊢ t ^ i * F i * (t * β) ^ (n - 1 - i) ≤ t ^ n * (F i * β ^ (n - 1 - i))
        · have := F0 i (by omega); grw [← pow_le_pow_right₀ ht (show i+(n-1-i) ≤ n by omega)]; apply le_of_eq; /-> this : 0 ≤ F i  ⊢ t ^ i * F i * (t * β) ^ (n - 1 - i) = t ^ (i + (n - 1 - i)) * (F i * β ^ (n - 1 - i)) -/ ring
        --> k : Fin K;  x✝ : k ∈ univ;  i : ℕ;  hi : i < n
        --> ⊢ ρ ↑k ^ 2 * (t ^ i * b k i) * |θ ↑k| ^ (n - 1 - i) ≤ t ^ n * (ρ ↑k ^ 2 * (b k i * |θ ↑k| ^ (n - 1 - i)))
        · have := b0 k i; grw [pow_le_pow_right₀ ht hi.le]; /-> this : 0 ≤ b k i  ⊢ ρ ↑k ^ 2 * (t ^ n * b k i) * |θ ↑k| ^ (n - 1 - i) ≤ t ^ n * (ρ ↑k ^ 2 * (b k i * |θ ↑k| ^ (n - 1 - i))) -/ linarith
      --> ⊢ t ^ n * (conv F β n + ∑ k, ρ ↑k ^ 2 * conv (b k) |θ ↑k| n) ≤ t ^ n * ritzErr σ g F c β n
      · simp only [bc, ritzErr, hσ, sum_range, mul_add, mul_sum, sum_add_distrib]
        --> ⊢ t ^ n * conv F β n + (∑ i, t ^ n * (ρ ↑i ^ 2 * (c * ↑n * |θ ↑i| ^ (n - 1))) + ∑ x, ∑ i, t ^ n * (ρ ↑x ^ 2 * (g ↑i * ↑(n - 1 - ↑i) * |θ ↑x| ^ (n - 2 - ↑i)))) ≤ t ^ n * conv F β n + ∑ i, t ^ n * (c * ↑n * (ρ ↑i ^ 2 * |θ ↑i| ^ (n - 1))) + ∑ x, ∑ i, t ^ n * (g ↑x * ↑(n - 1 - ↑x) * (ρ ↑i ^ 2 * |θ ↑i| ^ (n - 2 - ↑x)))
        rw [sum_comm]; /-> ⊢ t ^ n * conv F β n + (… + ∑ y, ∑ x, t ^ n * (ρ ↑x ^ 2 * (g ↑y * ↑(n - 1 - ↑y) * |θ ↑x| ^ (n - 2 - ↑y)))) ≤ … -/ simp only [mul_left_comm, add_assoc, le_refl]
    --> x : WithLp 2 (S → ℝ)  ⊢ ‖(toEuclideanLin B) x‖ ≤ t * β * ‖x‖
    · have a := q 2 x; have b := q 0 x
      --> ha : 0 < a✝;  e : Even a✝;  am : a✝ ≤ m;  hz : (A ^ a✝).trace ≤ z;  h2 : y ^ a✝ < β ^ a✝
      --> h1 : max (z - ∑ k ∈ range K, θ k ^ a✝) 0 + ritzErr σ g F c β a✝ ≤ y ^ a✝
      --> b0 : ∀ (k : Fin K) (j : ℕ), 0 ≤ b✝ k j;  bF : ∀ j < m, F j = ∑ k, ρ ↑k ^ 2 * b✝ k j
      --> bc : ∀ (k : Fin K) (n : ℕ), conv (b✝ k) |θ ↑k| n = …
      --> a : x.ofLp ⬝ᵥ B ^ 2 *ᵥ x.ofLp = ∑ i, (u i ⬝ᵥ x.ofLp) ^ 2 * l i ^ 2
      --> b : x.ofLp ⬝ᵥ B ^ 0 *ᵥ x.ofLp = ∑ i, (u i ⬝ᵥ x.ofLp) ^ 2 * l i ^ 0
      rw [sq, ← mulVec_mulVec, symm_dot hB] at a
      --> a : B *ᵥ x.ofLp ⬝ᵥ B *ᵥ x.ofLp = ∑ i, (u i ⬝ᵥ x.ofLp) ^ 2 * l i ^ 2
      simp at b
      --> b : x.ofLp ⬝ᵥ x.ofLp = ∑ x_1, (u x_1 ⬝ᵥ x.ofLp) ^ 2
      apply le_of_sq_le_sq _ (by positivity)
      --> ⊢ ‖(toEuclideanLin B) x‖ ^ 2 ≤ (t * β * ‖x‖) ^ 2
      erw [mul_pow, ← real_inner_self_eq_norm_sq, ← real_inner_self_eq_norm_sq, I, I, a, b, mul_comm, sum_mul]
      --> ⊢ ∑ i, (u i ⬝ᵥ x.ofLp) ^ 2 * l i ^ 2 ≤ ∑ i, (u i ⬝ᵥ x.ofLp) ^ 2 * (t * β) ^ 2
      gcongr 2 with i; /-> ha : 0 < a✝¹;  e : Even a✝¹;  am : a✝¹ ≤ m;  hz : (A ^ a✝¹).trace ≤ z;  h2 : y ^ a✝¹ < β ^ a✝¹;  h1 : max (z - ∑ k ∈ range K, θ k ^ a✝¹) 0 + ritzErr σ g F c β a✝¹ ≤ y ^ a✝¹;  i : S;  a✝ : i ∈ univ  ⊢ l i ^ 2 ≤ (t * β) ^ 2 -/ grw [← sq_abs, hl]
    --> j : ℕ;  hj : j < n
    --> ⊢ t * β * (t ^ j * (β ^ j + conv F β j)) + t ^ j * F j ≤ t ^ (j + 1) * (β ^ (j + 1) + conv F β (j + 1))
    · have := F0 j (by omega)
      --> this : 0 ≤ F j
      grw [pow_le_pow_right₀ ht (j.le_add_right 1) |> (mul_le_mul_of_nonneg_right · this), conv_succ]; apply le_of_eq; /-> ⊢ … + t ^ (j + 1) * F j = t ^ (j + 1) * (β ^ (j + 1) + (β * conv F β j + F j)) -/ ring
    --> j : ℕ;  hj : j < n;  k : Fin K
    --> ⊢ |θ ↑k| * (t ^ j * b k j) + (t ^ j * (β ^ j + conv F β j) + κ * (t ^ j * F j)) / (1 - γ) ≤ t ^ (j + 1) * b k (j + 1)
    · have := b0 k (j+1)
      --> this : 0 ≤ b k (j + 1)
      grw [← pow_le_pow_right₀ ht (j.le_add_right 1)]; simp only [b, conv_succ]
      --> ⊢ |θ ↑k| * (t ^ j * (c * |θ ↑k| ^ j + conv g |θ ↑k| j)) + … ≤ t ^ j * (c * |θ ↑k| ^ (j + 1) + (|θ ↑k| * conv g |θ ↑k| j + g j))
      grw [← (div_le_iff₀' γ1).2 (hF j (by omega)).2]; apply le_of_eq; /-> ⊢ … = t ^ j * (c * |θ ↑k| ^ (j + 1) + (|θ ↑k| * conv g |θ ↑k| j + (β ^ j + conv F β j + κ * F j) / (1 - γ))) -/ ring
  have one (i) : |l i|^a ≤ ∑ i, l i^a := e.pow_abs (l i) ▸ single_le_sum (fun i _ => e.pow_nonneg (l i)) (mem_univ i)
  have tot (t) (ht : 1 ≤ t) (hl : ∀ i, |l i| ≤ t*β) : ∑ i, l i^a ≤ t^a*y^a := by
    grw [← h1, mul_add, ← main t ht hl a ha am, ← one_le_pow₀ ht, ← le_max_left, ← neg_le_abs]; /-> ⊢ ∑ i, l i ^ a ≤ 1 * (z - ∑ k ∈ range K, θ k ^ a) + -((A ^ a).trace - ∑ k ∈ range K, θ k ^ a - ∑ i, l i ^ a) -/ linarith
  have hl (k) : |l k| ≤ 1*β := by
    have : Nonempty S := ⟨k⟩
    obtain ⟨i, hi⟩ := Finite.exists_max fun k => |l k|
    --> i : S;  hi : ∀ (x : S), |l x| ≤ |l i|
    by_contra! c
    --> hF : ∀ j < m, F j = c✝ * σ j + ∑ i ∈ range j, g i * σ (j - 1 - i) ∧ β ^ j + conv F β j + κ * F j ≤ (1 - γ) * g j
    --> h1 : max (z - ∑ k ∈ range K, θ k ^ a) 0 + ritzErr σ g F c✝ β a ≤ y ^ a;  c0 : 0 ≤ c✝
    --> bc : ∀ (k : Fin K) (n : ℕ), conv (b k) |θ ↑k| n = c✝ * ↑n * |θ ↑k| ^ (n - 1) + …
    --> main : ∀ (t : ℝ), 1 ≤ t → (∀ (i : S), |l i| ≤ t * β) → ∀ (n : ℕ), 0 < n → n ≤ m → … ≤ t ^ n * ritzErr σ g F c✝ β n
    --> c : 1 * β < |l k|  ⊢ False
    have t := (lt_div_iff₀ hβ).2 (c.trans_le (hi k))
    --> t : 1 < |l i| / β
    refine ((one i).trans (tot _ t.le (by simpa [hβ.ne']))).not_gt ((mul_lt_mul_of_pos_left h2 (by positivity)).trans_eq ?_)
    --> ⊢ (|l i| / β) ^ a * β ^ a = |l i| ^ a
    simp [← mul_pow, hβ.ne']
  have s := tot 1 le_rfl hl
  --> s : ∑ i, l i ^ a ≤ 1 ^ a * y ^ a
  rw [one_pow, one_mul] at s
  --> s : ∑ i, l i ^ a ≤ y ^ a
  refine ⟨∑ i, l i^m, ?_, fun e => sum_nonneg fun _ _ => e.pow_nonneg _, by simpa using main 1 le_rfl hl m (by omega) le_rfl⟩
  --> ⊢ |∑ i, l i ^ m| ≤ y ^ m
  obtain ⟨k, rfl⟩ := exists_add_of_le am
  --> k : ℕ;  am : a ≤ a + k
  --> hF : ∀ j < a + k, F j = c * σ j + ∑ i ∈ range j, g i * σ (j - 1 - i) ∧ β ^ j + conv F β j + κ * F j ≤ (1 - γ) * g j
  --> bF : ∀ j < a + k, F j = ∑ k, ρ ↑k ^ 2 * b k j;  F0 : ∀ j < a + k, 0 ≤ F j
  --> z0 : ∀ j ≤ a + k, 0 ≤ conv F β j
  --> main : ∀ (t : ℝ), 1 ≤ t → (∀ (i : S), |l i| ≤ t * β) → ∀ (n : ℕ), 0 < n → n ≤ a + k → …
  --> ⊢ |∑ i, l i ^ (a + k)| ≤ y ^ (a + k)
  grw [abs_sum_le_sum_abs, pow_add, ← s, sum_mul]; gcongr with i
  --> i : S;  a✝ : i ∈ univ  ⊢ |l i ^ (a + k)| ≤ l i ^ a * y ^ k
  grw [abs_pow, pow_add, e.pow_abs, le_of_pow_le_pow_left₀ ha.ne' hy ((one i).trans s)]
  --> ⊢ 0 ≤ l i ^ a
  exact e.pow_nonneg _

end
end

section -- A.X


/-! The symmetric function X of three codes: logarithms of partition functions, their limits, and second eigenvalues. -/
noncomputable section
open Finset Filter Numerics

def NM (c : ℕ) : Model (Fin (dim c)) := ⟨fun x => site c x, fun x y => edge c x y⟩
def HC : Model (Fin 2) := ⟨fun _ => 1, fun x y => (1-x.1*y.1 : ℕ)⟩
def Zc (c a : ℕ) := ((NM c).ring a).Z

lemma finRotate_val {n} (i : Fin n) : (finRotate n i).1 = (i+1)%n := by simp [Fin.val_add]
lemma digit_eq {b n} (x : Fin (b^n)) (i) : (finFunctionFinEquiv.symm x i).1 = digit b x i := rfl

lemma NM_slab (c) : (NM (8*c)).Iso (HC.ring c) := by
  refine ⟨(finCongr (by simp [dim])).trans finFunctionFinEquiv.symm, ?_, ?_⟩ <;>
    simp only [Model.ring, HC, Equiv.trans_apply, digit_eq, finRotate_val] <;> simp [NM, site, edge, prod_range]

lemma NM_peps {p} (h : 0 < p) (g : p < 8) : ∃ (N : Model (Fin (bond p))) (l : _), ∀ j, (NM (8*j+p)).Iso (HC.net N l j) := by
  have b (i) : label p i < 2 := by simp [label]
  have e (i j) : ((1-label p i*label p j : ℕ) : ℝ) * amat p i j = amat p i j := by
    unfold amat; /-> ⊢ ↑(1 - label p i * label p j) * ↑((pep p (min i j) (max i j) % 2147483648 + (1 - (i + j))) * (1 - label p i * label p j)) = ↑((pep p (min i j) (max i j) % 2147483648 + (1 - (i + j))) * (1 - label p i * label p j)) -/ cases label p i*label p j <;> simp
  have m := Nat.mod_eq_of_lt g
  --> m : p % 8 = p
  refine ⟨⟨fun _ => 1, fun i j => amat p i j⟩, fun i => ⟨_, b i⟩, fun j => ⟨(finCongr (m := bond p*2*bond p) (by simp [dim, m, h.ne'])).trans <|
    finProdFinEquiv.symm.trans <| (finProdFinEquiv.symm.prodCongr (.refl _)).trans ⟨fun x => (x.1.2, x.2, x.1.1), fun x => ((x.2.2, x.1), x.2.1), fun _ => rfl, fun _ => rfl⟩, ?_, ?_⟩⟩
  --> j : ℕ
  --> ⊢ ∀ (x : Fin (dim (8 * j + p))), (NM (8 * j + p)).mu x = (HC.net { mu := fun x => 1, K := fun i j => ↑(amat p ↑i ↑j) } (fun i => ⟨label p ↑i, ⋯⟩) j).mu (((finCongr ⋯).trans (finProdFinEquiv.symm.trans ((finProdFinEquiv.symm.prodCongr (Equiv.refl (Fin (bond p)))).trans { toFun := fun x => (x.1.2, x.2, x.1.1), invFun := fun x => ((x.2.2, x.1), x.2.1), left_inv := ⋯, right_inv := ⋯ }))) x)
  · simp [NM, site, m, h.ne', Model.net, Model.leg, HC, link, Fin.ext_iff, Nat.mul_add_div, Nat.div_eq_of_lt g]; intro; /-> x✝ : Fin (dim (8 * j + p))  ⊢ (long) -/ congr
  --> j : ℕ  ⊢ (long)
  · simp [NM, edge, m, h.ne', Model.net, Model.legK, HC, e]; intros; /-> x✝ y✝ : Fin (dim (8 * j + p))  ⊢ ↑(amat p (↑x✝ / bond p / 2) (↑y✝ / bond p / 2)) * ↑(1 - ↑x✝ / bond p % 2 * (↑y✝ / bond p % 2)) * ↑(amat p (↑x✝ % bond p) (↑y✝ % bond p)) = ↑(1 - ↑x✝ / bond p % 2 * (↑y✝ / bond p % 2)) * (↑(amat p (↑x✝ / bond p / 2) (↑y✝ / bond p / 2)) * ↑(amat p (↑x✝ % bond p) (↑y✝ % bond p))) -/ ring

lemma edge_comm (c x y) : edge c x y = edge c y x := by
  have this (p i j) : amat p i j = amat p j i := by rw [amat, min_comm, max_comm, add_comm i, mul_comm (label ..), amat]
  simp only [edge, this, Nat.mul_comm]

lemma NM_good {c} (h : 0 < c) : (NM c).Good (64*c) := by
  have a (p i j) : amat p i j ≤ 2^32 := by unfold amat; grw [Nat.sub_le, Nat.sub_le]; /-> ⊢ (pep p (min i j) (max i j) % 2147483648 + 1) * 1 ≤ 2 ^ 32 -/ omega
  have l (j a b) : link j a b ≤ 1 := by grind [link]
  refine ⟨fun _ => Nat.cast_nonneg _, fun _ _ => Nat.cast_nonneg _, fun x y => congrArg Nat.cast (edge_comm ..), ⟨⟨0, by unfold dim bond; positivity⟩, ?_⟩, fun x y => ?_⟩
  --> ⊢ 1 ≤ (NM c).mu ⟨0, ⋯⟩ ∧ 1 ≤ (NM c).K ⟨0, ⋯⟩ ⟨0, ⋯⟩
  · simp only [NM, Nat.one_le_cast, site, edge, digit, link, label, amat, Nat.zero_div, Nat.zero_mod, Nat.zero_sub, Nat.min_zero, Nat.zero_mul, if_true, Nat.sub_zero, Nat.add_zero]
    --> ⊢ (1 ≤ if c % 8 = 0 then ∏ x ∈ range (c / 8), 1 else (if c / 8 > 0 then 1 else 1) * if c / 8 - 1 > 0 then 1 else 1) ∧ 1 ≤ if c % 8 = 0 then ∏ x ∈ range (c / 8), 1 else (pep (c % 8) 0 (max 0 0) % 2147483648 + 1) * 1 * 1 * ((pep (c % 8) 0 (max 0 0) % 2147483648 + 1) * 1)
    constructor <;> exact Nat.succ_le_of_lt (by positivity)
  --> x y : Fin (dim c)  ⊢ (NM c).mu x ≤ Real.exp (64 * ↑c) ∧ (NM c).K x y ≤ Real.exp (64 * ↑c)
  have e {n : ℕ} (g : n ≤ 2^64) : n ≤ Real.exp (64*c) := by
    grw [g, ← Nat.one_le_cast.2 h, show (64 : ℝ) = (64 : ℕ) from rfl, Real.exp_nat_mul, ← Real.exp_one_gt_two]; /-> ⊢ ↑(2 ^ 64) ≤ 2 ^ 64 -/ norm_num
  constructor <;> apply e <;> dsimp only [site, edge] <;> split
  --> h✝ : c % 8 = 0
  --> ⊢ ∏ i ∈ range (c / 8), (1 - digit 2 (↑x) i * digit 2 (↑x) ((i + 1) % (c / 8))) ≤ 2 ^ 64
  iterate 2
    exact (prod_le_one' (by simp)).trans (by simp)
    first | grw [l, l]; simp | grw [a, a, Nat.sub_le]; simp

lemma Zc_one {c} (h : 0 < c) (a b) : 1 ≤ Zc c a b := ((NM_good h).ring a).Z b
lemma Zc_le {c} (h : 0 < c) (a b) : |(Zc c a b).log| ≤ 999*c*a*b := by
  have d : dim c ≤ 2^(9*c) := by
    unfold dim; split
    --> h✝ : c % 8 = 0  ⊢ 2 ^ (c / 8) ≤ 2 ^ (9 * c)
    · gcongr <;> omega
    --> h✝ : ¬c % 8 = 0  ⊢ bond (c % 8) * 2 * bond (c % 8) ≤ 2 ^ (9 * c)
    · grw [show bond (c%8) ≤ 16 by grind [bond], ← Nat.succ_le_of_lt h] <;> simp
  have d : dim c ≤ Real.exp (9*c : ℕ) := by grw [d, ← Real.exp_one_pow, ← Real.exp_one_gt_two]; /-> ⊢ ↑(2 ^ (9 * c)) ≤ 2 ^ (9 * c) -/ simp
  have := Zc_one h a b
  --> this : 1 ≤ Zc c a b
  grw [abs_of_nonneg (Real.log_nonneg this), Real.log_le_iff_le_exp (by positivity), Zc, Model.Z, Model.tot,
    sum_le_card_nsmul _ _ _ fun x _ => ((((NM_good h).ring a).ring b).le x x).1]
  --> ⊢ #univ • Real.exp (↑b * (↑a * (64 * ↑c + 64 * ↑c) + ↑a * (64 * ↑c + 64 * ↑c))) ≤ Real.exp (999 * ↑c * ↑a * ↑b)
  simp; grw [d]; simp [← Real.exp_nat_mul, ← Real.exp_add]
  --> ⊢ ↑b * (↑a * (9 * ↑c)) + ↑b * (↑a * (64 * ↑c + 64 * ↑c) + ↑a * (64 * ↑c + 64 * ↑c)) ≤ 999 * ↑c * ↑a * ↑b
  linarith [show (0 : ℝ) ≤ c*a*b by positivity]

lemma Zc_comm (c a b) : Zc c a b = Zc c b a := (Model.ring_comm ..).tot
lemma Zc_slab (c a) : Zc (8*c) a = ((HC.ring c).ring a).Z := ((NM_slab c).le.ring a).Z
lemma Zc_swap (c a) : Zc (8*c) a = Zc (8*a) c := by rw [Zc_slab, Zc_slab, (Model.ring_comm ..).le.Z]

def X1 (a b c : ℕ) : ℝ := if b%8 = 0 ∧ c%8 < 7 then if a%8 = 0 then (Zc c (b/8) (a/8)).log else if a%8 = 7 then secv (Zc c (b/8)) (a/8) else -4 else -4
def X2 (a b c : ℕ) : ℝ := X1 a b c ⊔ X1 a c b ⊔ X1 b a c ⊔ X1 b c a ⊔ X1 c a b ⊔ X1 c b a
def lim0 (c : ℕ) (f : ℕ → ℝ) := if c = 0 then ulim fun n => f (8*n) else f c
def XX (a b c : ℕ) := lim0 c fun c => lim0 b fun b => lim0 a fun a => X2 a b c

lemma X1_bound {a b c} (ha : 0 < a) (hb : 0 < b) (hc : 0 < c) : -4 ≤ X1 a b c ∧ X1 a b c ≤ 999*c*b*a := by
  have s := slope_ulim fun n _ => Zc_le hc (b/8) n
  --> s : Slope (fun n => Real.log (Zc c (b / 8) n)) (ulim fun n => Real.log (Zc c (b / 8) n)) ∧ |ulim fun n => Real.log (Zc c (b / 8) n)| ≤ 999 * ↑c * ↑(b / 8)
  have p (n) := Real.log_nonneg (Zc_one hc (b/8) n)
  --> p : ∀ (n : ℕ), 0 ≤ Real.log (Zc c (b / 8) n)
  have t : 0 ≤ topv _ := s.1.ge 0 (by simp [p])
  --> t : 0 ≤ topv (Zc c (b / 8))
  have u := (secv_spec (Zc c (b/8)) (a/8)).2
  --> u : topv (Zc c (b / 8)) - 4 ≤ secv (Zc c (b / 8)) (a / 8) ∧ secv (Zc c (b / 8)) (a / 8) ≤ topv (Zc c (b / 8))
  have : (0 : ℝ) ≤ 999*c*b*a := by positivity
  unfold X1; split_ifs <;> constructor <;> try linarith [p (a/8)]
  --> h✝¹ : b % 8 = 0 ∧ c % 8 < 7;  h✝ : a % 8 = 0  ⊢ Real.log (Zc c (b / 8) (a / 8)) ≤ 999 * ↑c * ↑b * ↑a
  · grw [le_of_abs_le (Zc_le hc ..), Nat.div_le_self, Nat.div_le_self]
  --> h✝² : b % 8 = 0 ∧ c % 8 < 7;  h✝¹ : ¬a % 8 = 0;  h✝ : a % 8 = 7
  --> ⊢ secv (Zc c (b / 8)) (a / 8) ≤ 999 * ↑c * ↑b * ↑a
  · grw [u.2, topv, le_of_abs_le s.2, Nat.div_le_self, ← Nat.one_le_cast.2 ha, mul_one]

lemma X2_bound {a b c} (ha : 0 < a) (hb : 0 < b) (hc : 0 < c) : |X2 a b c| ≤ 999*c*b*a := by
  have : (1 : ℝ) ≤ c*b*a := by norm_cast; /-> ⊢ 1 ≤ c * b * a -/ exact Nat.succ_le_of_lt (by positivity)
  simp only [abs_le, X2, max_le_iff, le_max_iff, or_assoc]
  --> ⊢ (-(999 * ↑c * ↑b * ↑a) ≤ X1 a b c ∨ -(999 * ↑c * ↑b * ↑a) ≤ X1 a c b ∨ -(999 * ↑c * ↑b * ↑a) ≤ X1 b a c ∨ -(999 * ↑c * ↑b * ↑a) ≤ X1 b c a ∨ -(999 * ↑c * ↑b * ↑a) ≤ X1 c a b ∨ -(999 * ↑c * ↑b * ↑a) ≤ X1 c b a) ∧ ((((X1 a b c ≤ 999 * ↑c * ↑b * ↑a ∧ X1 a c b ≤ 999 * ↑c * ↑b * ↑a) ∧ X1 b a c ≤ 999 * ↑c * ↑b * ↑a) ∧ X1 b c a ≤ 999 * ↑c * ↑b * ↑a) ∧ X1 c a b ≤ 999 * ↑c * ↑b * ↑a) ∧ X1 c b a ≤ 999 * ↑c * ↑b * ↑a
  refine ⟨.inl (by linarith [X1_bound ha hb hc]), ?_⟩
  --> ⊢ ((((X1 a b c ≤ 999 * ↑c * ↑b * ↑a ∧ X1 a c b ≤ 999 * ↑c * ↑b * ↑a) ∧ X1 b a c ≤ 999 * ↑c * ↑b * ↑a) ∧ X1 b c a ≤ 999 * ↑c * ↑b * ↑a) ∧ X1 c a b ≤ 999 * ↑c * ↑b * ↑a) ∧ X1 c b a ≤ 999 * ↑c * ↑b * ↑a
  and_intros <;> exact (X1_bound ‹_› ‹_› ‹_›).2.trans_eq (by ring)

lemma X2_eq {a b c} (ha : 0 < a) (hb : 0 < b) (hc : 0 < c) (h : a%8 = 0 ∨ a%8 = 7) (g : b%8 = 0) (k : c%8 < 7) : X2 a b c = X1 a b c := by
  have p := (X1_bound ha hb hc).1
  --> p : -4 ≤ X1 a b c
  have s (a b) (h : a%8 = 0) (g : b%8 = 0) : Zc a (b/8) = Zc b (a/8) := by convert Zc_swap (a/8) (b/8) <;> omega
  have := s a b; have := s a c; have := s b c
  --> this✝¹ : a % 8 = 0 → b % 8 = 0 → Zc a (b / 8) = Zc b (a / 8)
  --> this✝ : a % 8 = 0 → c % 8 = 0 → Zc a (c / 8) = Zc c (a / 8)
  --> this : b % 8 = 0 → c % 8 = 0 → Zc b (c / 8) = Zc c (b / 8)
  have := Zc_comm a (b/8) (c/8); have := Zc_comm b (a/8) (c/8); have := Zc_comm c (a/8) (b/8)
  --> this✝¹ : Zc a (b / 8) (c / 8) = Zc a (c / 8) (b / 8)
  --> this✝ : Zc b (a / 8) (c / 8) = Zc b (c / 8) (a / 8)
  --> this : Zc c (a / 8) (b / 8) = Zc c (b / 8) (a / 8)
  simp only [X2, max_assoc, max_eq_left_iff, max_le_iff]
  --> ⊢ X1 a c b ≤ X1 a b c ∧ X1 b a c ≤ X1 a b c ∧ X1 b c a ≤ X1 a b c ∧ X1 c a b ≤ X1 a b c ∧ X1 c b a ≤ X1 a b c
  by_cases e : c%8 = 0 <;> rcases h with h | h <;> simp [X1, h, g, e, k, k.ne] at p ⊢ <;> clear s <;> simp_all

lemma lim0_bound {f : ℕ → ℝ} {C} (h : ∀ n, 0 < n → |f n| ≤ C*n) : Slope (fun n => lim0 (8*n) f) (lim0 0 f) ∧ ∀ n, |lim0 n f| ≤ C*(n+8) := by
  have s := slope_ulim (f := fun n => f (8*n)) (C := C*8) fun n _ => by grw [h _ (by omega)]; /-> n : ℕ;  x✝ : 0 < n  ⊢ C * ↑(8 * n) ≤ C * 8 * ↑n -/ simp [mul_assoc]
  --> s : Slope (fun n => f (8 * n)) (ulim fun n => f (8 * n)) ∧ |ulim fun n => f (8 * n)| ≤ C * 8
  have : 0 ≤ C := by simpa using (abs_nonneg _).trans (h 1 one_pos)
  refine ⟨s.1, fun n => ?_⟩
  --> n : ℕ
  unfold lim0; split
  --> h✝ : n = 0  ⊢ |ulim fun n => f (8 * n)| ≤ C * (↑n + 8)
  · simp [*]
  --> h✝ : ¬n = 0  ⊢ |f n| ≤ C * (↑n + 8)
  · linarith [h n (by omega)]

lemma XX_spec (a b) : Slope (fun n => XX a b (8*n)) (XX a b 0) ∧ ∀ c, |XX a b c| ≤ 999*(a+8)*(b+8)*(c+8) :=
  lim0_bound (C := 999*(a+8)*(b+8)) fun c hc => ((lim0_bound (C := 999*c*(a+8)) fun b hb => ((lim0_bound fun a ha => X2_bound ha hb hc).2 a).trans (by linarith)).2 b).trans (by linarith)

lemma XX_symm (a b c) : XX a b c = XX b a c ∧ XX a b c = XX a c b := by
  have s (a b c) : X2 a b c = X2 b a c := by simp only [X2, max_assoc]; /-> ⊢ max (X1 a b c) (max (X1 a c b) (max (X1 b a c) (max (X1 b c a) (max (X1 c a b) (X1 c b a))))) = max (X1 b a c) (max (X1 b c a) (max (X1 a b c) (max (X1 a c b) (max (X1 c b a) (X1 c a b))))) -/ ac_nf
  have t (a b c) : X2 a b c = X2 a c b := by simp only [X2, max_assoc]; /-> ⊢ max (X1 a b c) (max (X1 a c b) (max (X1 b a c) (max (X1 b c a) (max (X1 c a b) (X1 c b a))))) = max (X1 a c b) (max (X1 a b c) (max (X1 c a b) (max (X1 c b a) (max (X1 b a c) (X1 b c a))))) -/ ac_nf
  have l (f : ℕ → ℕ → ℝ) (h : ∀ a b, f a b = f b a) (a b) : (lim0 b fun b => lim0 a fun a => f a b) = lim0 a fun a => lim0 b fun b => f b a := by
    by_cases x : a = 0 <;> by_cases y : b = 0 <;> simp only [lim0, x, y, if_true, if_false] <;> simp only [h]
  exact ⟨congrArg _ (funext fun c => l _ (s · · c) ..), l _ (fun b c => congrArg _ (funext (t · b c))) ..⟩

lemma XX_eq {b c} (hb : 0 < b) (hc : 0 < c) (k : c%8 < 7) : XX 0 (8*b) c = topv (Zc c b) ∧
    (∀ s, XX (8*s+7) (8*b) c = secv (Zc c b) s) ∧ ∀ a, 0 < a → (XX (8*a) (8*b) c).exp = Zc c b a := by
  refine ⟨?_, fun s => ?_, fun a ha => ?_⟩ <;> simp (disch := omega) only [XX, lim0, ulim, topv, if_neg, if_true, X2_eq] <;> simp [X1, k, Nat.mul_add_div]
  --> a : ℕ;  ha : 0 < a  ⊢ Real.exp (Real.log (Zc c b a)) = Zc c b a
  exact Real.exp_log (one_pos.trans_le (Zc_one hc ..))

lemma XX_row {b c} (hb : 0 < b) (hc : 0 < c) (k : c%8 < 7) (s : ℕ) (x : ℝ) : ∃ l, Eig (fun m => (XX (8*m) (8*b) c).exp) (XX 0 (8*b) c).exp l ∧
    (∀ s, ∀ y ∈ l, (-1)^s*y ≤ (XX (8*s+7) (8*b) c).exp) ∧ (XX 0 (8*b) c - 4 ≤ x → x < XX (8*s+7) (8*b) c → ∃ y ∈ l, x.exp < (-1)^s*y) := by
  obtain ⟨e, f, g⟩ := XX_eq hb hc k
  --> e : XX 0 (8 * b) c = topv (Zc c b);  f : ∀ (s : ℕ), XX (8 * s + 7) (8 * b) c = secv (Zc c b) s
  --> g : ∀ (a : ℕ), 0 < a → Real.exp (XX (8 * a) (8 * b) c) = Zc c b a
  simp only [e, f]
  --> ⊢ ∃ l, Eig … (Real.exp (topv (Zc c b))) l ∧ (∀ (s : ℕ), ∀ y ∈ l, (-1) ^ s * y ≤ Real.exp (secv (Zc c b) s)) ∧ (topv (Zc c b) - 4 ≤ x → x < secv (Zc c b) s → ∃ y ∈ l, Real.exp x < (-1) ^ s * y)
  suffices ∃ l, Eig (Zc c b) (topv (Zc c b)).exp l ∧ (topv (Zc c b) - 4 ≤ x → x < secv (Zc c b) s → ∃ y ∈ l, x.exp < (-1)^s*y) from
    this.imp fun l ⟨h, u⟩ => ⟨⟨h.1, h.2, fun m hm => (g m hm).trans (h.3 m hm)⟩, fun s _ => h.sec s, u⟩
  --> ⊢ ∃ l, Eig (Zc c b) (Real.exp (topv (Zc c b))) l ∧ …
  by_cases h : topv (Zc c b) - 4 ≤ x ∧ x < secv (Zc c b) s
  --> h : topv (Zc c b) - 4 ≤ x ∧ x < secv (Zc c b) s
  · obtain ⟨_, rfl | ⟨l, a, y, b, rfl⟩, u, -⟩ := (secv_spec ..).1.exists_between (Real.exp_lt_exp.2 h.2)
    --> u : Real.exp x < Real.exp (topv (Zc c b) - 4)
    · linarith [Real.exp_lt_exp.1 u]
    --> hb : 0 < b✝;  e : XX 0 (8 * b✝) c = topv (Zc c b✝)
    --> f : ∀ (s : ℕ), XX (8 * s + 7) (8 * b✝) c = secv (Zc c b✝) s
    --> g : ∀ (a : ℕ), 0 < a → Real.exp (XX (8 * a) (8 * b✝) c) = Zc c b✝ a
    --> h : topv (Zc c b✝) - 4 ≤ x ∧ x < secv (Zc c b✝) s;  l : Multiset ℝ
    --> a : Eig (Zc c b✝) (Real.exp (topv (Zc c b✝))) l;  y : ℝ;  b : y ∈ l;  u : Real.exp x < (-1) ^ s * y
    --> ⊢ ∃ l, Eig (Zc c b✝) (Real.exp (topv (Zc c b✝))) l ∧ (topv (Zc c b✝) - 4 ≤ x → x < secv (Zc c b✝) s → ∃ y ∈ l, Real.exp x < (-1) ^ s * y)
    · exact ⟨l, a, fun _ _ => ⟨y, b, u⟩⟩
  --> h : ¬(topv (Zc c b) - 4 ≤ x ∧ x < secv (Zc c b) s)
  · exact (((NM_good hc).ring b).spec ⟨0, 0⟩ id).1.imp fun l a => ⟨a, by tauto⟩

lemma XX_mom {b c} (hb : 0 < b) (hc : 0 < c) (k : c%8 < 7) {S H : Type} [Fintype S] [Fintype H] [DecidableEq S] [DecidableEq H] {M : Model S} {C} (g : M.Good C)
    (e : Zc c b = (M.ring b).Z) (N : Model H) (l) : Mom (XX 0 (8*b) c).exp (XX 7 (8*b) c).exp fun j => (M.net N l j).Z b := by
  simpa only [(XX_eq hb hc k).1, (XX_eq hb hc k).2.1 0, e, Model.Z, fun j => (M.net_ring N l j b).tot] using ((g.ring b).spec (N.ring b) (l ∘ ·)).2

lemma XX_peps {b c p} (hb : 0 < b) (hc : 0 < c) (h : 0 < p) (g : p < 7) :
    Mom (XX 0 (8*b) (8*c)).exp (XX 7 (8*b) (8*c)).exp fun j => (XX (8*j+p) (8*b) (8*c)).exp := by
  obtain ⟨N, l, e⟩ := NM_peps h (by omega)
  --> N : Model (Fin (bond p));  l : Fin (bond p) → Fin 2
  --> e : ∀ (j : ℕ), (NM (8 * j + p)).Iso (HC.net N l j)
  have : HC.Good 0 := by constructor <;> simp [HC, mul_comm]
  convert XX_mom hb (by omega) (by omega) (this.ring c) (Zc_slab c b) (N.ring c) (l ∘ ·) using 2 with j
  --> j : ℕ
  --> ⊢ Real.exp (XX (8 * j + p) (8 * b) (8 * c)) = ((HC.ring c).net (N.ring c) (fun x => l ∘ x) j).Z b
  rw [← (Model.net_ring ..).le.Z, ← ((e j).le.ring c).Z, (XX_symm ..).1, (XX_symm ..).2]
  --> ⊢ Real.exp (XX (8 * b) (8 * c) (8 * j + p)) = ((NM (8 * j + p)).ring c).Z b
  exact (XX_eq hc (by omega) (by omega)).2.2 b hb

lemma XX_lim {w} (hw : 0 < w) (p q r) (x y z : ℝ) (h : ∀ b c, 0 < b → 0 < c → c%8 < w → 0 ≤ x*XX p (8*b) c + y*XX q (8*b) c + z*XX r (8*b) c) (b c) (k : c%8 < w) :
    0 ≤ x*XX p (8*b) c + y*XX q (8*b) c + z*XX r (8*b) c := by
  have L (b) (h : ∀ n, 0 < n → 0 ≤ x*XX p b (8*n) + y*XX q b (8*n) + z*XX r b (8*n)) : 0 ≤ x*XX p b 0 + y*XX q b 0 + z*XX r b 0 :=
    ge_of_tendsto' (((Tendsto.const_mul x (XX_spec p b).1).add (.const_mul y (XX_spec q b).1)).add (.const_mul z (XX_spec r b).1)) fun n => by
      --> h : ∀ (n : ℕ), 0 < n → 0 ≤ x * XX p b (8 * n) + y * XX q b (8 * n) + z * XX r b (8 * n);  n : ℕ
      --> ⊢ 0 ≤ x * ((fun n => XX p b (8 * n)) (2 * n + 2) / ↑(2 * n + 2)) + y * ((fun n => XX q b (8 * n)) (2 * n + 2) / ↑(2 * n + 2)) + z * ((fun n => XX r b (8 * n)) (2 * n + 2) / ↑(2 * n + 2))
      simp only [mul_div, ← add_div]; /-> ⊢ 0 ≤ (x * XX p b (8 * (2 * n + 2)) + y * XX q b (8 * (2 * n + 2)) + z * XX r b (8 * (2 * n + 2))) / ↑(2 * n + 2) -/ exact div_nonneg (h _ (by omega)) (by positivity)
  have M (c) (hc : 0 < c) (k : c%8 < w) : 0 ≤ x*XX p (8*b) c + y*XX q (8*b) c + z*XX r (8*b) c := by
    obtain rfl | hb := b.eq_zero_or_pos
    --> ⊢ 0 ≤ x * XX p (8 * 0) c + y * XX q (8 * 0) c + z * XX r (8 * 0) c
    · have := L c; simp only [(XX_symm _ c _).2] at this; /-> this : (∀ (n : ℕ), 0 < n → 0 ≤ x * XX p (8 * n) c + y * XX q (8 * n) c + z * XX r (8 * n) c) → 0 ≤ x * XX p 0 c + y * XX q 0 c + z * XX r 0 c -/ exact this fun n hn => h n c hn hc k
    --> hb : b > 0
    · exact h b c hb hc k
  obtain rfl | hc := c.eq_zero_or_pos
  --> k : 0 % 8 < w  ⊢ 0 ≤ x * XX p (8 * b) 0 + y * XX q (8 * b) 0 + z * XX r (8 * b) 0
  exacts [L _ fun n _ => M _ (by omega) (by omega), M c hc k]

lemma XX_mono {a d} (ha : 0 < a) (e : Even a) (h : d = 0 ∨ a ≤ d) (b c) (k : c%8 < 7) :
    XX (8*d) (8*b) c - unit (8*d)*XX 0 (8*b) c ≤ XX (8*a) (8*b) c - a*XX 0 (8*b) c := by
  refine sub_nonneg.1 ((XX_lim (by omega) (8*a) (8*d) 0 1 (-1) (unit (8*d)-a) (fun b c hb hc k => ?_) b c k).trans (by linarith))
  --> k✝ : c✝ % 8 < 7;  hb : 0 < b;  hc : 0 < c
  --> ⊢ 0 ≤ 1 * XX (8 * a) (8 * b) c + -1 * XX (8 * d) (8 * b) c + (↑(unit (8 * d)) - ↑a) * XX 0 (8 * b) c
  obtain ⟨l, g, -⟩ := XX_row hb hc k 0 0
  --> l : Multiset ℝ;  g : Eig (fun m => Real.exp (XX (8 * m) (8 * b) c)) (Real.exp (XX 0 (8 * b) c)) l
  have u := g.low ha e
  --> u : Real.exp (XX 0 (8 * b) c) ^ a ≤ Real.exp (XX (8 * a) (8 * b) c)
  have v := g.mono ha e (d-a)
  --> v : Real.exp (XX (8 * (a + (d - a))) (8 * b) c) ≤ Real.exp (XX (8 * a) (8 * b) c) * Real.exp (XX 0 (8 * b) c) ^ (d - a)
  simp only [← Real.exp_nat_mul, ← Real.exp_add, Real.exp_le_exp] at u v
  --> u : ↑a * XX 0 (8 * b) c ≤ XX (8 * a) (8 * b) c
  --> v : XX (8 * (a + (d - a))) (8 * b) c ≤ XX (8 * a) (8 * b) c + ↑(d - a) * XX 0 (8 * b) c
  obtain rfl | h := h
  --> v : XX (8 * (a + (0 - a))) (8 * b) c ≤ XX (8 * a) (8 * b) c + ↑(0 - a) * XX 0 (8 * b) c
  --> ⊢ 0 ≤ 1 * XX (8 * a) (8 * b) c + -1 * XX (8 * 0) (8 * b) c + (↑(unit (8 * 0)) - ↑a) * XX 0 (8 * b) c
  · simp [unit]; /-> ⊢ 0 ≤ XX (8 * a) (8 * b) c + -XX 0 (8 * b) c + (1 - ↑a) * XX 0 (8 * b) c -/ linarith
  --> h : a ≤ d
  · simp [unit, h, (ha.trans_le h).ne'] at v ⊢; /-> v : XX (8 * d) (8 * b) c ≤ XX (8 * a) (8 * b) c + (↑d - ↑a) * XX 0 (8 * b) c  ⊢ 0 ≤ XX (8 * a) (8 * b) c + -XX (8 * d) (8 * b) c + (↑d - ↑a) * XX 0 (8 * b) c -/ linarith

lemma XX_norm {a d} (ha : 0 < a) (e : Even a) (h : d = 0 ∨ a ≤ d) (b c) : XX (8*d) (8*b) (8*c) / unit (8*d) ≤ XX (8*b) (8*c) (8*a) / a := by
  have u := XX_mono ha e h b (8*c) (by omega)
  --> u : XX (8 * d) (8 * b) (8 * c) - ↑(unit (8 * d)) * XX 0 (8 * b) (8 * c) ≤ XX (8 * a) (8 * b) (8 * c) - ↑a * XX 0 (8 * b) (8 * c)
  have v := XX_mono ha e (.inl rfl) b (8*c) (by omega)
  --> v : XX (8 * 0) (8 * b) (8 * c) - ↑(unit (8 * 0)) * XX 0 (8 * b) (8 * c) ≤ XX (8 * a) (8 * b) (8 * c) - ↑a * XX 0 (8 * b) (8 * c)
  rw [(XX_symm _ _ (8*a)).2, (XX_symm _ (8*a) _).1, le_div_iff₀ (by positivity)]
  --> ⊢ XX (8 * d) (8 * b) (8 * c) / ↑(unit (8 * d)) * ↑a ≤ XX (8 * a) (8 * b) (8 * c)
  obtain rfl | h := h
  --> u : XX (8 * 0) (8 * b) (8 * c) - ↑(unit (8 * 0)) * XX 0 (8 * b) (8 * c) ≤ …
  --> ⊢ XX (8 * 0) (8 * b) (8 * c) / ↑(unit (8 * 0)) * ↑a ≤ XX (8 * a) (8 * b) (8 * c)
  · simpa [unit, mul_comm] using v
  --> h : a ≤ d
  · have hd := ha.trans_le h
    --> hd : 0 < d
    simp [unit, hd.ne'] at u v ⊢; field_simp; rify at h; /-> u : XX (8 * d) (8 * b) (8 * c) ≤ … + ↑d * XX 0 (8 * b) (8 * c);  v : ↑a * XX 0 (8 * b) (8 * c) ≤ XX (8 * a) (8 * b) (8 * c);  h : ↑a ≤ ↑d  ⊢ XX (8 * d) (8 * b) (8 * c) * ↑a ≤ ↑d * XX (8 * a) (8 * b) (8 * c) -/ nlinarith

end
end

section -- A.Chan


/-! Channel operators, and what a tool proves. -/
noncomputable section
namespace Numerics
open Finset Matrix
variable {S T : Type} [Fintype S] [Fintype T] [DecidableEq S]

section
variable {α β γ δ ε : Type} {s : Finset α} {t : α → Finset β} {u : α → β → Finset γ} {v : α → β → γ → Finset δ} {w : Finset ε} {g : ε → ℝ}
lemma front0 {f : ε → ℝ} (h : ∀ x ∈ w, f x = g x) : ∑ x ∈ w, f x = ∑ x ∈ w, g x := sum_congr rfl h
lemma front1 {f : α → ε → ℝ} (h : ∀ x ∈ w, ∑ a ∈ s, f a x = g x) : ∑ a ∈ s, ∑ x ∈ w, f a x = ∑ x ∈ w, g x := sum_comm.trans (sum_congr rfl h)
lemma front2 {f : α → β → ε → ℝ} (h : ∀ x ∈ w, ∑ a ∈ s, ∑ b ∈ t a, f a b x = g x) : ∑ a ∈ s, ∑ b ∈ t a, ∑ x ∈ w, f a b x = ∑ x ∈ w, g x :=
  .trans (sum_congr rfl fun _ _ => sum_comm) (front1 h)
lemma front3 {f : α → β → γ → ε → ℝ} (h : ∀ x ∈ w, ∑ a ∈ s, ∑ b ∈ t a, ∑ c ∈ u a b, f a b c x = g x) : ∑ a ∈ s, ∑ b ∈ t a, ∑ c ∈ u a b, ∑ x ∈ w, f a b c x = ∑ x ∈ w, g x :=
  .trans (by congr! 2; exact sum_comm) (front2 h)
lemma front4 {f : α → β → γ → δ → ε → ℝ} (h : ∀ x ∈ w, ∑ a ∈ s, ∑ b ∈ t a, ∑ c ∈ u a b, ∑ d ∈ v a b c, f a b c d x = g x) :
    ∑ a ∈ s, ∑ b ∈ t a, ∑ c ∈ u a b, ∑ d ∈ v a b c, ∑ x ∈ w, f a b c d x = ∑ x ∈ w, g x := .trans (by congr! 3; exact sum_comm) (front3 h)
end
syntax "reorder" tactic : tactic
macro_rules | `(tactic| reorder $t) => `(tactic| first
  | (with_reducible apply front0); intro _ _; reorder $t | (with_reducible apply front1); intro _ _; reorder $t | (with_reducible apply front2); intro _ _; reorder $t
  | (with_reducible apply front3); intro _ _; reorder $t | (with_reducible apply front4); intro _ _; reorder $t
  | (fail_if_success with_reducible change Finset.sum _ _ = _); $t:tactic <;> ring1)
/-- Proves that two nested sums of products are equal. -/
macro "einsum" "[" l:Lean.Parser.Tactic.simpLemma,* "]" : tactic => `(tactic| (try simp +contextual (maxSteps := 9999999) only [sq, mul_sum, sum_mul, sum_div, ← sum_add_distrib, $l,*]) <;> first | reorder skip | fail)

lemma le_one {a b} : le a b = 1 ↔ a ≤ b := by simp [le]
lemma guard_one {p : Prop} {_ : Decidable p} {a : ℕ} : (if p then a else 0) = 1 ↔ p ∧ a = 1 := by split <;> simp [*]
macro "facts" "[" l:Lean.Parser.Tactic.simpLemma,* "]" h:ident : tactic => `(tactic| simp only [guard_one, le_one, and_true, $l,*] at $h:ident)

structure Fit (c : ℕ) (H G : ℕ → ℝ) (E : ℝ) (k : ℕ) : Prop where
  pos : 0 < rho c k ∧ num c 0 < 1 ∧ 0 ≤ num c 1
  gram : ∑ u ∈ range (count c), |G u - if u = k then 1 else 0| * rho c u ≤ num c 0*rho c k
  cross : ∀ u < count c, |H u - theta c k*G u| ≤ num c 1*rho c k*rho c u
  res : E - 2*theta c k*H k + theta c k^2*G k ≤ rho c k^2
def Chan (c) (A : Matrix S S ℝ) := Aᵀ = A ∧ ∃ v : ℕ → S → ℝ, ∀ k < count c, Fit c (v · ⬝ᵥ A *ᵥ v k) (v · ⬝ᵥ v k) (nsq (A *ᵥ v k)) k
lemma Fit.ritz {c k} {A : Matrix S S ℝ} {v : ℕ → S → ℝ} (h : Fit c (v · ⬝ᵥ A *ᵥ v k) (v · ⬝ᵥ v k) (nsq (A *ᵥ v k)) k) :
    RitzVec A (count c) (theta c) (rho c) (num c 0) (num c 1) v k := ⟨h.1.1, h.2, h.3, by rw [nsq_sub, nsq_eq (v k)]; /-> ⊢ nsq (A *ᵥ v k) - 2 * theta c k * v k ⬝ᵥ A *ᵥ v k + theta c k ^ 2 * v k ⬝ᵥ v k ≤ rho c k ^ 2 -/ exact h.4⟩
def Low (c) := 0 < count c ∧ 0 < num c 2 ∧ num c 1*rho c 0^2 ≤ (theta c 0-num c 2)*(1-num c 0)

def ToolSpec (t : ℕ) := ∃ (q n : ℕ) (A : ℕ → Matrix (Fin q × Fin n × Fin n) (Fin q × Fin n × Fin n) ℝ), let h := nat (16*t); let f := num (4*t+3)
  Chan (4*t) (A 0) ∧ Low (4*t) ∧ if h 0 = 1 then 0 < h 2 ∧ (∀ L, 0 < L → (A 0^L).trace = (XX (8*L) (8*h 2) (h 1) - (h 2*L : ℕ)*f 0).exp) ∧ (h 2 = 4 → (A 0^4).trace ≤ f 1^4)
  else Chan (4*t+1) (A 1) ∧ Chan (4*t+2) (A 2) ∧ Low (4*t+1) ∧ (∀ a, Even a → 4 ≤ a → (A 0^a).trace ≤ f 1^a + f 2*f 3^a) ∧
    ∀ m, 0 < m → Mom (XX 0 (8*m) (h 1) - m*f 0).exp (XX 7 (8*m) (h 1) - m*f 0).exp fun j => (A j^m).trace

abbrev Ker := ℕ → ℕ → ℕ → ℕ → ℝ
def Symm (B : Ker) := ∀ s u i j, B s u i j = B u s j i
def A3 (q n) (B C : Ker) : Matrix (Fin q × Fin n × Fin n) (Fin q × Fin n × Fin n) ℝ := fun x y => B x.1 y.1 x.2.1 y.2.1*C x.1 y.1 x.2.2 y.2.2
def ip3 (q n) (v e : ℕ → ℕ → ℕ → ℝ) := ∑ s ∈ range q, ∑ i ∈ range n, ∑ j ∈ range n, v s i j*e s i j
def ap3 (q n) (B C : Ker) (v : ℕ → ℕ → ℕ → ℝ) (s i j) := ∑ u ∈ range q, ∑ a ∈ range n, ∑ b ∈ range n, B s u i a*C s u j b*v u a b

section
variable {q n : ℕ} {B C : Ker} (hB : Symm B) (hC : Symm C)
include hB
lemma trace_four : (A3 q n B B^4).trace = ∑ s ∈ range q, ∑ t ∈ range q, ∑ u ∈ range q, ∑ v ∈ range q,
    (∑ a ∈ range n, ∑ b ∈ range n, (∑ i ∈ range n, B s u a i*B t u b i)*∑ i ∈ range n, B s v a i*B t v b i)^2 := by
  obtain ⟨P, h⟩ : ∃ P : ℕ → Ker, ∀ u s t a b, ∑ i ∈ range n, B s u a i*B t u b i = P u s t a b := ⟨_, by intros; /-> ⊢ ∑ i ∈ range n, B s✝ u✝ a✝ i * B t✝ u✝ b✝ i = ?m.121 u✝ s✝ t✝ a✝ b✝ -/ rfl⟩
  have p (x y) : (A3 q n B B^2) x y = ∑ u ∈ range q, A3 q n (P u) (P u) x y := by
    simp only [sq, mul_apply, A3, ← h, sum_range, Fintype.sum_prod_type]; /-> ⊢ ∑ x_1, ∑ x_2, ∑ x_3, B ↑x.1 ↑x_1 ↑x.2.1 ↑x_2 * B ↑x.1 ↑x_1 ↑x.2.2 ↑x_3 * (B ↑x_1 ↑y.1 ↑x_2 ↑y.2.1 * B ↑x_1 ↑y.1 ↑x_3 ↑y.2.2) = ∑ i, (∑ i_1, B ↑x.1 ↑i ↑x.2.1 ↑i_1 * B ↑y.1 ↑i ↑y.2.1 ↑i_1) * ∑ i_1, B ↑x.1 ↑i ↑x.2.2 ↑i_1 * B ↑y.1 ↑i ↑y.2.2 ↑i_1 -/ einsum [hB y.1]
  have s (u) : Symm (P u) := fun _ _ _ _ => by simp only [← h]; /-> u : ℕ  ⊢ ∑ i ∈ range n, B x✝³ u x✝¹ i * B x✝² u x✝ i = ∑ i ∈ range n, B x✝² u x✝ i * B x✝³ u x✝¹ i -/ reorder skip
  simp only [h, pow_add _ 2 2, Matrix.trace, Matrix.diag, mul_apply, p, A3, sum_range, Fintype.sum_prod_type]
  --> ⊢ ∑ x, ∑ x_1, ∑ x_2, ∑ x_3, ∑ x_4, ∑ x_5, (∑ x_6, P ↑x_6 ↑x ↑x_3 ↑x_1 ↑x_4 * P ↑x_6 ↑x ↑x_3 ↑x_2 ↑x_5) * ∑ x_6, P ↑x_6 ↑x_3 ↑x ↑x_4 ↑x_1 * P ↑x_6 ↑x_3 ↑x ↑x_5 ↑x_2 = ∑ i, ∑ i_1, ∑ i_2, ∑ i_3, (∑ i_4, ∑ i_5, P ↑i_2 ↑i ↑i_1 ↑i_4 ↑i_5 * P ↑i_3 ↑i ↑i_1 ↑i_4 ↑i_5) ^ 2
  simp only [sq, mul_sum, sum_mul]
  --> ⊢ ∑ x, ∑ x_1, ∑ x_2, ∑ x_3, ∑ x_4, ∑ x_5, ∑ x_6, ∑ i, P ↑i ↑x ↑x_3 ↑x_1 ↑x_4 * P ↑i ↑x ↑x_3 ↑x_2 ↑x_5 * (P ↑x_6 ↑x_3 ↑x ↑x_4 ↑x_1 * P ↑x_6 ↑x_3 ↑x ↑x_5 ↑x_2) = ∑ x, ∑ x_1, ∑ x_2, ∑ x_3, ∑ x_4, ∑ x_5, ∑ x_6, ∑ i, P ↑x_2 ↑x ↑x_1 ↑x_6 ↑i * P ↑x_3 ↑x ↑x_1 ↑x_6 ↑i * (P ↑x_2 ↑x ↑x_1 ↑x_4 ↑x_5 * P ↑x_3 ↑x ↑x_1 ↑x_4 ↑x_5)
  refine sum_congr rfl fun a _ => ?_
  --> a : Fin q;  x✝ : a ∈ univ
  --> ⊢ ∑ x, ∑ x_1, ∑ x_2, ∑ x_3, ∑ x_4, ∑ x_5, ∑ i, P ↑i ↑a ↑x_2 ↑x ↑x_3 * P ↑i ↑a ↑x_2 ↑x_1 ↑x_4 * (P ↑x_5 ↑x_2 ↑a ↑x_3 ↑x * P ↑x_5 ↑x_2 ↑a ↑x_4 ↑x_1) = ∑ x, ∑ x_1, ∑ x_2, ∑ x_3, ∑ x_4, ∑ x_5, ∑ i, P ↑x_1 ↑a ↑x ↑x_5 ↑i * P ↑x_2 ↑a ↑x ↑x_5 ↑i * (P ↑x_1 ↑a ↑x ↑x_3 ↑x_4 * P ↑x_2 ↑a ↑x ↑x_3 ↑x_4)
  reorder simp only [s _ a]

include hC
lemma A3_symm : (A3 q n B C)ᵀ = A3 q n B C := by ext; /-> i✝ j✝ : Fin q × Fin n × Fin n  ⊢ (A3 q n B C)ᵀ i✝ j✝ = A3 q n B C i✝ j✝ -/ exact congrArg₂ (·*·) (hB ..) (hC ..)
lemma chan3 {c} (v e : Ker) (he : ∀ k, ap3 q n B C (v k) = e k)
    (h : ∀ k < count c, Fit c (fun u => ip3 q n (v u) (e k)) (fun u => ip3 q n (v u) (v k)) (ip3 q n (e k) (e k)) k) : Chan c (A3 q n B C) :=
  ⟨A3_symm hB hC, fun k x => v k x.1 x.2.1 x.2.2, by simpa only [← he, ap3, ip3, A3, nsq_eq, mulVec, dotProduct, sum_range, Fintype.sum_prod_type] using h⟩
end

lemma trace_even {A : Matrix S S ℝ} (h : Aᵀ = A) {y : ℝ} (g : (A^4).trace ≤ y^4) {a} (e : Even a) (ha : 4 ≤ a) : (A^a).trace ≤ y^a := by
  obtain ⟨-, l, -, -, t, -⟩ := symm_diag h
  --> l : S → ℝ;  t : ∀ (m : ℕ), (A ^ m).trace = ∑ i, l i ^ m
  obtain ⟨k, rfl⟩ : ∃ k, a = 4+2*k := ⟨a/2-2, by grind⟩
  --> ⊢ (A ^ (4 + 2 * k)).trace ≤ y ^ (4 + 2 * k)
  rw [t] at g ⊢
  --> g : ∑ i, l i ^ 4 ≤ y ^ 4  ⊢ ∑ i, l i ^ (4 + 2 * k) ≤ y ^ (4 + 2 * k)
  simp only [pow_add, pow_mul]
  --> ⊢ ∑ x, l x ^ 4 * (l x ^ 2) ^ k ≤ y ^ 4 * (y ^ 2) ^ k
  grw [← g, sum_mul]; gcongr 3 with i
  --> i : S;  a✝ : i ∈ univ  ⊢ l i ^ 2 ≤ y ^ 2
  exact le_of_sq_le_sq (by linarith [single_le_sum (f := (l ·^4)) (fun _ _ => by positivity) (mem_univ i)]) (sq_nonneg y)

lemma Z_embed (N : Model T) (A : Matrix S S ℝ) (f : S → T) (d : S → ℝ) (c : ℝ) {m} (hm : 0 < m) (hf : f.Injective) (s : ∀ t u, N.mu t*N.K t u ≠ 0 → ∃ x, f x = t)
    (hd : ∀ x, N.mu (f x) = d x*d x) (hA : ∀ x y, c*A x y = d x*d y*N.K (f x) (f y)) : N.Z m = c^m*(A^m).trace := by
  rw [← Model.Le.Z (M := ⟨_, _⟩) ⟨f, hf, fun _ => rfl, fun _ _ => rfl, s⟩, Model.Z_eq_trace _ (c • A) d d hd hA hm, smul_pow, trace_smul]; /-> ⊢ c ^ m • (A ^ m).trace = c ^ m * (A ^ m).trace -/ rfl

lemma hits_mem {a q y} : hits a q y ≠ 0 ↔ ∃ s : Fin q, nat a s = y := by simp [hits, Fin.exists_iff]
lemma hits_inj {a q} {s u : Fin q} (h : hits a q (nat a s) ≤ 1) (e : nat a s = nat a u) : s = u := by
  rw [hits, sum_range, ← card_filter, card_le_one] at h
  --> h : ∀ a_1 ∈ {i | nat a ↑i = nat a ↑s}, ∀ b ∈ {i | nat a ↑i = nat a ↑s}, a_1 = b
  apply h <;> simp [e]

lemma hits_le {a q n} {f : ℕ → ℕ} {g K : ℕ → ℕ → ℕ} (h : ∀ s < q, nat a s < n ∧ ∀ u < q, K s u = g (nat a s) (nat a u)) (b : ∀ y, f y ≤ 1)
    (e : ∀ y < n, hits a q y = f y ∨ hits a q y = 0 ∧ ∀ u < n, g y u = 0) : Model.Le ⟨fun _ : Fin q => 1, (K · ·)⟩ ⟨fun x : Fin n => f x, (g · ·)⟩ := by
  have p (s : Fin q) : hits a q (nat a s) ≤ 1 ∧ f (nat a s) = 1 := by
    have := (hits_mem (a := a)).2 ⟨s, rfl⟩; have := (e _ (h s s.2).1).imp_right And.left; have := b (nat a s); /-> this✝¹ : hits a q (nat a ↑s) ≠ 0;  this✝ : hits a q (nat a ↑s) = f (nat a ↑s) ∨ hits a q (nat a ↑s) = 0;  this : f (nat a ↑s) ≤ 1 -/ omega
  refine ⟨fun s => ⟨_, (h s s.2).1⟩, fun s _ e => hits_inj (p s).1 (Fin.mk.inj e), by simp [p], fun s u => by simp [h], fun t u k => ?_⟩
  --> t u : Fin n
  --> k : { mu := fun x => ↑(f ↑x), K := fun x1 x2 => ↑(g ↑x1 ↑x2) }.mu t * { mu := fun x => ↑(f ↑x), K := fun x1 x2 => ↑(g ↑x1 ↑x2) }.K t u ≠ 0
  --> ⊢ ∃ x, (fun s => ⟨nat a ↑s, ⋯⟩) x = t
  simp only [Fin.ext_iff, ← hits_mem]
  --> ⊢ hits a q ↑t ≠ 0
  rcases e t t.2 with e | e <;> simp [e] at k ⊢; /-> e : hits a q ↑t = f ↑t;  k : ¬f ↑t = 0 ∧ ¬g ↑t ↑u = 0  ⊢ ¬f ↑t = 0 -/ exact k.1

def blk (n) (lab : ℕ → ℕ) (s) := {i ∈ range n | lab i = s}
lemma mem_blk {n lab s i} : i ∈ blk n lab s ↔ i < n ∧ lab i = s := by simp [blk]
lemma sum_blk (n lab s) (f : ℕ → ℝ) : ∑ i ∈ range n, (if lab i = s then f i else 0) = ∑ i ∈ blk n lab s, f i := (sum_filter ..).symm

structure Lay (n q x : ℕ) (lab pos cnt : ℕ → ℕ) (mem : ℕ → ℕ → ℕ) : Prop where
  a : ∀ i < n, lab i < q ∧ pos i < cnt (lab i) ∧ mem (lab i) (pos i) = i
  b : ∀ s < q, cnt s ≤ x ∧ ∀ b < cnt s, mem s b < n ∧ lab (mem s b) = s ∧ pos (mem s b) = b

namespace Lay
variable {n q x lab pos cnt mem} (L : Lay n q x lab pos cnt mem) {s i : ℕ}
include L
lemma lab_lt (h : i < n) : lab i < q := (L.a i h).1
lemma mem_lt (h : s < q) (g : i < cnt s) : mem s i < n := ((L.b s h).2 i g).1
lemma lab_mem (h : s < q) (g : i < cnt s) : lab (mem s i) = s ∧ pos (mem s i) = i := ((L.b s h).2 i g).2
lemma of_blk (h : i ∈ blk n lab s) : pos i < cnt s ∧ mem s (pos i) = i := (mem_blk.1 h).2 ▸ (L.a i (mem_blk.1 h).1).2
lemma fiber (f : ℕ → ℕ → ℝ) : ∑ s ∈ range q, ∑ i ∈ blk n lab s, f s i = ∑ i ∈ range n, f (lab i) i := by
  simp only [← sum_blk]; /-> ⊢ (∑ x ∈ range q, ∑ i ∈ range n, if lab i = x then f x i else 0) = ∑ i ∈ range n, f (lab i) i -/ exact front1 (by simp +contextual [L.lab_lt])
lemma sum_cnt (h : s < q) (f : ℕ → ℝ) : ∑ b ∈ range (cnt s), f b = ∑ i ∈ blk n lab s, f (pos i) := by
  apply sum_nbij' (mem s) pos <;> first | simp +contextual [L.of_blk]; done | simp +contextual [mem_blk, L.b s h]
lemma sum (h : s < q) (f : ℕ → ℝ) : ∑ b ∈ range x, (if b < cnt s then f b else 0) = ∑ i ∈ blk n lab s, f (pos i) := by
  rw [← L.sum_cnt h, ← sum_filter]; congr 1; ext; have := (L.b s h).1; simp; /-> this : cnt s ≤ x  ⊢ a✝ < cnt s → a✝ < x -/ omega
end Lay

section
variable {h i j : ℕ} (hi : i < 2*h) (hj : j < 2*h)
include hi hj
lemma fa_lt : fa h i j < h := by unfold fa; /-> ⊢ (if max i j < h then max i j else 2 * h - 1 - max i j) < h -/ split <;> omega
lemma fb_lt : fb h i j < 2*h+1 := by unfold fb; /-> ⊢ (if max i j < h then min i j else 2 * h - min i j) < 2 * h + 1 -/ split <;> omega
lemma unfold_fold : ui h (fa h i j) (fb h i j) = max i j ∧ uj h (fa h i j) (fb h i j) = min i j := by unfold ui uj fa fb; split_ifs <;> omega
end
end Numerics

end
end

section -- A.Ball

/-! Fixed point ball arithmetic. -/
namespace Numerics
open Finset
def Ball (z : ℕ) (x : ℝ) := |x - mid z| ≤ err z
variable {a b e : ℕ} {x y : ℝ}

lemma cast_quot (a b : ℕ) : ((a/b : ℕ) : ℝ) ≤ a/b ∧ (a/b : ℝ) ≤ (a/b : ℕ)+1 :=
  ⟨Nat.cast_div_le, by rw [← Nat.floor_div_eq_div (K := ℝ)]; exact (Nat.lt_floor_add_one _).le⟩
lemma mul_near {a b r s : ℝ} (h : |x-a| ≤ r) (g : |y-b| ≤ s) : |x*y-a*b| ≤ r*|b| + s*|a| + r*s := by
  have := (abs_nonneg _).trans g
  --> this : 0 ≤ s
  grw [← h, ← g, ← abs_mul, ← abs_mul, ← abs_mul, ← abs_add_three]; apply le_of_eq; /-> ⊢ |x * y - a * b| = |(x - a) * b + (y - b) * a + (x - a) * (y - b)| -/ ring_nf
lemma mag_eq (a) : mag a = |mid a| * 2^51 := by
  rw [mag, Nat.cast_sub min_le_max, Nat.cast_max, Nat.cast_min, max_sub_min_eq_abs', ← abs_of_pos (a := (2 : ℝ)^51) (by simp), ← abs_mul, mid]; /-> ⊢ |↑(a / 1024) - ↑4503599627370496| = |(↑(a / 1024) / 2251799813685248 - 2) * 2 ^ 51| -/ ring_nf
lemma wide_mono : Monotone wide := fun _ _ _ => by unfold wide; /-> ⊢ x✝² + (x✝² - 170) * 32 + (x✝² - 340) * 1024 + (x✝² - 510) * 32768 + (x✝² - 680) * 1048576 + (x✝² - 850) * 2147483648 + x✝² / 1024 * 1152921504606846976 ≤ x✝¹ + (x✝¹ - 170) * 32 + (x✝¹ - 340) * 1024 + (x✝¹ - 510) * 32768 + (x✝¹ - 680) * 1048576 + (x✝¹ - 850) * 2147483648 + x✝¹ / 1024 * 1152921504606846976 -/ gcongr
lemma rad_eq (a) : rad a = wide (code a) := by simp only [rad, wide, code]

lemma mk_spec (a b e) : mk a b e/1024+b+e ≤ a+rad (mk a b e) ∧ a+e ≤ mk a b e/1024+b+rad (mk a b e) := by
  rw [rad_eq]; generalize h : mk a b e = z
  --> z : ℕ;  h : mk a b e = z
  --> ⊢ z / 1024 + b + e ≤ a + wide (code z) ∧ a + e ≤ z / 1024 + b + wide (code z)
  by_cases c : b ≤ a ∧ e < 274877906944
  --> c : b ≤ a ∧ e < 274877906944
  · obtain ⟨r, h, g⟩ : ∃ r, (a-b)*1024+r = z ∧ r < 1024 ∧ e ≤ wide r := ⟨_, (if_pos c).symm.trans h, by clear h; unfold wide; split_ifs <;> omega⟩
    have := wide_mono (show r ≤ code z by unfold code; omega); /-> this : wide r ≤ wide (code z) -/ omega
  --> c : ¬(b ≤ a ∧ e < 274877906944)
  · rw [mk, if_neg c] at h
    --> h : (a + b + e + 1) * 4294967296 * 4294967296 = z
    have : code z/1024*1152921504606846976 ≤ wide (code z) := by rw [wide]; /-> ⊢ code z / 1024 * 1152921504606846976 ≤ code z + (code z - 170) * 32 + (code z - 340) * 1024 + (code z - 510) * 32768 + (code z - 680) * 1048576 + (code z - 850) * 2147483648 + code z / 1024 * 1152921504606846976 -/ exact le_add_self
    nth_rw 1 [code] at this; /-> this : (z % 1024 + z / 4294967296 / 4294967296 * 1024) / 1024 * 1152921504606846976 ≤ wide (code z) -/ omega

namespace Ball
lemma eq (h : Ball a x) (g : x = y) : Ball a y := g ▸ h
lemma self (a) : Ball a (mid a) := by rw [Ball, sub_self, abs_zero, err]; /-> ⊢ 0 ≤ ↑(rad a) / 2251799813685248 -/ positivity
lemma zero : Ball 4611686018427387904 0 := (self _).eq (by norm_num [mid])
lemma one : Ball (4611686018427387904+2305843009213693952) 1 := (self _).eq (by norm_num [mid])
lemma ite {p} [Decidable p] (h : p → Ball a x) (g : ¬p → Ball b y) : Ball (if p then a else b) (if p then x else y) := by split <;> tauto
lemma of_mk (h : |x+2 - (a-b : ℝ)/2^51| ≤ (e/2^51 : ℝ)) : Ball (mk a b e) x := by
  have := mk_spec a b e
  --> this : mk a b e / 1024 + b + e ≤ a + rad (mk a b e) ∧ a + e ≤ mk a b e / 1024 + b + rad (mk a b e)
  simp only [← Nat.cast_le (α := ℝ), Nat.cast_add, Ball, mid, err, abs_le] at *; /-> h : -(↑e / 2 ^ 51) ≤ x + 2 - (↑a - ↑b) / 2 ^ 51 ∧ x + 2 - (↑a - ↑b) / 2 ^ 51 ≤ ↑e / 2 ^ 51;  this : ↑(mk a b e / 1024) + ↑b + ↑e ≤ ↑a + ↑(rad (mk a b e)) ∧ ↑a + ↑e ≤ ↑(mk a b e / 1024) + ↑b + ↑(rad (mk a b e))  ⊢ -(↑(rad (mk a b e)) / 2251799813685248) ≤ x - (↑(mk a b e / 1024) / 2251799813685248 - 2) ∧ x - (↑(mk a b e / 1024) / 2251799813685248 - 2) ≤ ↑(rad (mk a b e)) / 2251799813685248 -/ constructor <;> linarith

lemma mul (h : Ball a x ∧ |x| ≤ 1) (g : Ball b y) : Ball (mul a b) (x*y) := by
  have q (A B : ℕ) : A/134217728*(B/134217728)*8+(A/134217728*(B%134217728)+A%134217728*(B/134217728)+A%134217728*(B%134217728)/134217728)/16777216 = A*B/2^51 := by
    conv_rhs => rw [← A.div_add_mod 134217728, ← B.div_add_mod 134217728]
    --> ⊢ … = (134217728 * (A / 134217728) + A % 134217728) * (134217728 * (B / 134217728) + B % 134217728) / 2 ^ 51
    ring_nf; /-> ⊢ A / 134217728 * (B / 134217728) * 8 + (A / 134217728 * (B % 134217728) + B / 134217728 * (A % 134217728) + B % 134217728 * (A % 134217728) / 134217728) / 16777216 = (A / 134217728 * (B / 134217728) * 18014398509481984 + A / 134217728 * (B % 134217728) * 134217728 + B / 134217728 * (A % 134217728) * 134217728 + B % 134217728 * (A % 134217728)) / 2251799813685248 -/ omega
  have : Numerics.mul a b = mk (a/1024*(b/1024)/2^51+3*4503599627370496) (2*(a/1024+b/1024)) (rad b+rad a*(mag b/2251799813685248+1)+1) := by
    simp only [← q, Nat.div_div_eq_div_mul, Numerics.mul, mk, rad, mag, Nat.reduceMul]
  have m : |mid b| ≤ (mag b/2251799813685248 : ℕ)+1 := by grw [← (cast_quot ..).2, mag_eq]; /-> ⊢ |mid b| ≤ |mid b| * 2 ^ 51 / ↑2251799813685248 -/ norm_num
  have u : |x*(y-mid b) + (x-mid a)*mid b| ≤ 1*err b + err a*((mag b/2251799813685248 : ℕ)+1) := by
    unfold Ball at h g; /-> h : |x - mid a| ≤ err a ∧ |x| ≤ 1;  g : |y - mid b| ≤ err b -/ grw [abs_add_le, abs_mul, abs_mul, m, h.1, h.2, g]
  have v := cast_quot (a/1024*(b/1024)) (2^51)
  --> v : ↑(a / 1024 * (b / 1024) / 2 ^ 51) ≤ ↑(a / 1024 * (b / 1024)) / ↑(2 ^ 51) ∧ ↑(a / 1024 * (b / 1024)) / ↑(2 ^ 51) ≤ ↑(a / 1024 * (b / 1024) / 2 ^ 51) + 1
  rw [this]; apply of_mk
  --> ⊢ |x * y + 2 - (↑(a / 1024 * (b / 1024) / 2 ^ 51 + 3 * 4503599627370496) - ↑(2 * (a / 1024 + b / 1024))) / 2 ^ 51| ≤ ↑(rad b + rad a * (mag b / 2251799813685248 + 1) + 1) / 2 ^ 51
  simp only [abs_le, mid, err] at u ⊢; push_cast at v ⊢; constructor <;> linarith only [u, v]

lemma sub (h : Ball a x) (g : Ball b y) : Ball (sub a b) (x-y) := by
  rw [show Numerics.sub a b = mk (a/1024+4503599627370496) (b/1024) (rad a+rad b) by simp only [Numerics.sub, mk, rad]; rfl]
  --> ⊢ Ball (mk (a / 1024 + 4503599627370496) (b / 1024) (rad a + rad b)) (x - y)
  apply of_mk; simp only [Ball, mid, err, abs_le] at *; push_cast; constructor <;> linarith
lemma flip (h : Ball a x) : Ball (flip e a) ((if e = 0 then 1 else -1)*x) := (ite (fun _ => h) fun _ => zero.sub h).eq (by simp)
lemma scale (h : Ball a x) : Ball (scale e a) (e*x) := by
  have : a/1024-4503599627370496+4503599627370496 = 4503599627370496-a/1024+a/1024 := by omega
  apply of_mk; simp only [Ball, mid, err, abs_le, ← Nat.cast_inj (R := ℝ)] at *; push_cast at *; constructor <;> nlinarith [e.cast_nonneg (α := ℝ)]
lemma above (h : Ball a x) : x ≤ above a := sub_le_iff_le_add'.1 (le_of_abs_le h)
lemma dist (h : Ball a x) (y) : |x-y| ≤ dist a y := by grw [Numerics.dist, ← show |_| ≤ _ from h, add_comm, ← abs_sub_le]
lemma square (h : Ball a x) (k : ℕ) : (x*2^51/k)^2 ≤ square a k := by
  rw [show Numerics.square a k = ((mag a+rad a)/k+1)^2 by simp only [Numerics.square, mag, rad]]
  --> ⊢ (x * 2 ^ 51 / ↑k) ^ 2 ≤ ↑(((mag a + rad a) / k + 1) ^ 2)
  have := h.dist 0
  --> this : |x - 0| ≤ Numerics.dist a 0
  simp only [sub_zero, Numerics.dist, err] at this
  --> this : |x| ≤ |mid a| + ↑(rad a) / 2251799813685248
  push_cast; grw [← (cast_quot ..).2, div_pow, mul_pow, ← sq_abs, this, Nat.cast_add, mag_eq]; apply le_of_eq; /-> ⊢ (|mid a| + ↑(rad a) / 2251799813685248) ^ 2 * (2 ^ 51) ^ 2 / ↑k ^ 2 = ((|mid a| * 2 ^ 51 + ↑(rad a)) / ↑k) ^ 2 -/ ring

lemma ball (h : |x| ≤ 1) : Ball (ball x) x ∧ |x| ≤ 1 := by
  have f (k m : ℕ) (x : ℝ) (h : m < x ∧ x ≤ m+2^k) : floor k m x < x ∧ x ≤ floor k m x+1 := by
    induction k generalizing m with
    --> h : ↑m < x ∧ x ≤ ↑m + 2 ^ 0  ⊢ ↑(floor 0 m x) < x ∧ x ≤ ↑(floor 0 m x) + 1
    | zero => simpa [floor] using h
    --> ih : ∀ (m : ℕ), ↑m < x ∧ x ≤ ↑m + 2 ^ k → ↑(floor k m x) < x ∧ x ≤ ↑(floor k m x) + 1
    --> h : ↑m < x ∧ x ≤ ↑m + 2 ^ (k + 1)  ⊢ ↑(floor (k + 1) m x) < x ∧ x ≤ ↑(floor (k + 1) m x) + 1
    | succ k ih => rw [floor]; apply ih; simp only [Nat.add_sub_cancel, pow_succ] at h ⊢; /-> h : ↑m < x ∧ x ≤ ↑m + 2 ^ k * 2  ⊢ ↑(if ↑(m + 2 ^ k) < x then m + 2 ^ k else m) < x ∧ x ≤ ↑(if ↑(m + 2 ^ k) < x then m + 2 ^ k else m) + 2 ^ k -/ split <;> push_cast at * <;> constructor <;> linarith
  rw [abs_le] at h
  --> h : -1 ≤ x ∧ x ≤ 1
  have := f 53 0 (x*2251799813685248+4503599627370496+0.37) (by grind)
  --> this : ↑(floor 53 0 (x * 2251799813685248 + 4503599627370496 + 0.37)) < x * 2251799813685248 + 4503599627370496 + 0.37 ∧ x * 2251799813685248 + 4503599627370496 + 0.37 ≤ ↑(floor 53 0 (x * 2251799813685248 + 4503599627370496 + 0.37)) + 1
  exact ⟨of_mk (by grind), abs_le.2 h⟩
end Ball
end Numerics

end

section -- A.Dot

/-! Dot products of rows of balls. -/
noncomputable section
namespace Numerics
open Finset

lemma sum_blocks {α} [AddCommMonoid α] (f : ℕ → α) (a b) : ∑ i ∈ range (a*b), f i = ∑ i ∈ range a, ∑ j ∈ range b, f (i*b+j) := by
  induction a <;> simp [add_mul, sum_range_add, *]
lemma sum_near {n} {f g e : ℕ → ℝ} (h : ∀ t < n, |f t - g t| ≤ e t) : |∑ t ∈ range n, f t - ∑ t ∈ range n, g t| ≤ ∑ t ∈ range n, e t := by
  grw [← sum_sub_distrib, abs_sum_le_sum_abs]; exact sum_le_sum fun t g => h t (mem_range.1 g)

def max8 (f : ℕ → ℕ) := f 7 ⊔ f 6 ⊔ (f 5 ⊔ f 4) ⊔ (f 3 ⊔ f 2 ⊔ (f 1 ⊔ f 0))
def max15 (f : ℕ → ℕ) := f 14 ⊔ (f 13 ⊔ f 12) ⊔ (f 11 ⊔ f 10 ⊔ (f 9 ⊔ f 8)) ⊔ max8 f
def sum4 (f : ℕ → ℕ) := f 3+f 2+f 1+f 0
def sum8 (f : ℕ → ℕ) := f 7+f 6+f 5+f 4+f 3+f 2+f 1+f 0
def stS (w : ℕ) (R : ℕ → ℕ) (x : ℕ) := let f i j := R (small (x/4*(8*w))+8*i+j)
  stat (x%4) (if x%4 < 2 then max15 fun i => if i < w then if x%4 = 0 then max8 fun j => mag (f i j) else max8 fun j => code (f i j) else 0
    else ∑ i ∈ range w, if x%4 = 2 then sum8 fun j => mag (f i j) else sum8 fun j => sqr (f i j+4611686018427387904))
def stP (w R x) := pack (stS w R (4*(x/(4*w)))) (R (2*x)) (R (2*x+1))
def stC (w R) (x : ℕ) := ∑ i ∈ range w, sum4 fun j => win (stP w R (x*(4*w)+4*i+j)+4611686019501129728)
def stLoop (g h a b : ℕ) (f : ℕ → ℕ → ℕ) := ∑ i ∈ range (g%8), ∑ j ∈ range (h%8), sum4 fun k => f (small a+4*(i%8*(h%8)+j%8)+k) (small b+4*(i%8*(h%8)+j%8)+k)
def stV (g h w th R T a b) := let p := stS w R (4*a)*stS w T (4*b)
  if p = 0 then 0 else if p ≤ th then coarse p w (stC w R a+stC w T b) (stLoop g h (a*(4*w)) (b*(4*w)) fun i j => win (stP w R i+rot (stP w T j)))
  else fine p (stS w R (4*a+3)+stS w T (4*b+3)) (stLoop (2*g) h (a*(8*w)) (b*(8*w)) fun i j => sqr (R i+T j))
def stE (w th R T a b) := slack th (stS w R (4*a)) (stS w T (4*b)) (stS w R (4*a+1)) (stS w T (4*b+1)) (stS w R (4*a+2)) (stS w T (4*b+2))
def stDot (g h w th R T) (a b l : ℕ) := mk (∑ i ∈ range (nseg l w), stV g h w (if a+i = b+i then 0 else th) R T (a+i) (b+i)+4503599627370496)
  (65536*∑ i ∈ range (nseg l w), stS w R (4*(a+i))*stS w T (4*(b+i))) (∑ i ∈ range (nseg l w), stE w (if a+i = b+i then 0 else th) R T (a+i) (b+i))

lemma small_eq (x) : small x = x := by unfold small; /-> ⊢ x * 4294967296 / 4294967296 = x -/ omega
lemma sum4_eq (f) : sum4 f = ∑ i ∈ range 4, f i := by simp [sum4, sum_range_succ]; /-> ⊢ f 3 + f 2 + f 1 + f 0 = f 0 + f 1 + f 2 + f 3 -/ omega
lemma sum8_eq (f) : sum8 f = ∑ i ∈ range 8, f i := by simp [sum8, sum_range_succ]; omega
lemma stLoop_eq {g h} (hg : g < 8) (hh : h < 8) (a b f) : stLoop g h a b f = ∑ t ∈ range (4*(g*h)), f (a+t) (b+t) := by
  simp only [stLoop, mul_comm 4, sum_blocks, Nat.mod_eq_of_lt, hg, hh, sum4_eq, small_eq, add_assoc]
  --> ⊢ ∑ x ∈ range g, ∑ x_1 ∈ range h, ∑ k ∈ range 4, f (a + ((x % 8 * h + x_1 % 8) * 4 + k)) (b + ((x % 8 * h + x_1 % 8) * 4 + k)) = ∑ i ∈ range g, ∑ j ∈ range h, ∑ j_1 ∈ range 4, f (a + ((i * h + j) * 4 + j_1)) (b + ((i * h + j) * 4 + j_1))
  congr! 2 with i hi j hj; /-> i : ℕ;  hi : i ∈ range g;  j : ℕ;  hj : j ∈ range h  ⊢ ∑ k ∈ range 4, f (a + ((i % 8 * h + j % 8) * 4 + k)) (b + ((i % 8 * h + j % 8) * 4 + k)) = … -/ rw [Nat.mod_eq_of_lt, Nat.mod_eq_of_lt] <;> grind

lemma stS_spec {w} (hw : w ≤ 15) (R a) : (∀ t < 8*w, mag (R (a*(8*w)+t)) ≤ stS w R (4*a)*10^9 ∧ rad (R (a*(8*w)+t))+1 ≤ stS w R (4*a+1)) ∧
    ∑ t ∈ range (8*w), mag (R (a*(8*w)+t)) ≤ stS w R (4*a+2)*10^9 ∧ stS w R (4*a+3) = ∑ t ∈ range (8*w), sqr (R (a*(8*w)+t)+4611686018427387904) := by
  have c (x) : x ≤ (x+999999999)/1000000000*1000000000 := by omega
  have m (f : ℕ → ℕ) {t} (h : t < 8*w) : f (R (a*(8*w)+t)) ≤ max15 fun i => if i < w then max8 fun j => f (R (a*(8*w)+(8*i+j))) else 0 := by
    have u (f) : (∀ i < 8, f i ≤ max8 f) ∧ ∀ i < 15, f i ≤ max15 f := by
      constructor <;> intro i h <;> interval_cases i <;> simp only [max8, max15, le_max_iff, le_refl, true_or, or_true]
    grw [← (u _).2 (t/8), if_pos, ← (u _).1 (t%8), Nat.div_add_mod] <;> omega
  simp +decide only [stS, stat, Nat.mul_add_mod, Nat.mul_mod_right, Nat.mul_add_div, Nat.mul_div_right, Nat.reduceDiv, add_zero, if_true, if_false, small_eq, sum8_eq, add_assoc]
  refine ⟨fun t h => ⟨(m mag h).trans (c _), by rw [rad_eq]; exact Nat.succ_le_succ (wide_mono (m code h))⟩, ?_⟩
  --> ⊢ … ≤ (∑ x ∈ range w, ∑ j ∈ range 8, mag (R (a * (8 * w) + (8 * x + j))) + 999999999) / 1000000000 * 10 ^ 9 ∧ ∑ x ∈ range w, ∑ j ∈ range 8, sqr (R (a * (8 * w) + (8 * x + j)) + 4611686018427387904) = …
  simp only [mul_comm 8, sum_blocks, Nat.reducePow, c, and_self]

lemma sqr_spec (a) : |sqr a - 1 - (a-2^63 : ℝ)^2/2^64| ≤ 1 := by
  have e := a.div_add_mod 4294967296
  --> e : 4294967296 * (a / 4294967296) + a % 4294967296 = a
  have l := a.mod_lt (y := 4294967296) (by simp)
  --> l : a % 4294967296 < 4294967296
  unfold sqr; generalize a/4294967296 = u, a%4294967296 = v at *
  --> u v : ℕ;  e : 4294967296 * u + v = a;  l : v < 4294967296
  --> ⊢ |↑(u * u + u * v / 2147483648 + (4611686018427387904 + 2) - a) - 1 - (↑a - 2 ^ 63) ^ 2 / 2 ^ 64| ≤ 1
  have q := cast_quot (u*v) 2147483648
  --> q : ↑(u * v / 2147483648) ≤ ↑(u * v) / ↑2147483648 ∧ ↑(u * v) / ↑2147483648 ≤ ↑(u * v / 2147483648) + 1
  generalize u*v/2147483648 = k at *
  --> k : ℕ;  q : ↑k ≤ ↑(u * v) / ↑2147483648 ∧ ↑(u * v) / ↑2147483648 ≤ ↑k + 1
  --> ⊢ |↑(u * u + k + (4611686018427387904 + 2) - a) - 1 - (↑a - 2 ^ 63) ^ 2 / 2 ^ 64| ≤ 1
  rify at e l; push_cast at q
  --> e : 4294967296 * ↑u + ↑v = ↑a;  l : ↑v < 4294967296
  --> q : ↑k ≤ ↑u * ↑v / 2147483648 ∧ ↑u * ↑v / 2147483648 ≤ ↑k + 1
  have := v.cast_nonneg (α := ℝ)
  --> this : 0 ≤ ↑v
  rw [Nat.cast_sub ((Nat.cast_le (α := ℝ)).1 _), abs_le] <;> push_cast [← e] <;> and_intros <;> nlinarith [sq_nonneg (4294967296*u+v-2^63 : ℝ)]

lemma fine_spec {n p : ℕ} {f g : ℕ → ℕ} {d : ℕ → ℝ} (hn : n ≤ 120) (hp : 1 ≤ p) (e : ∀ t, d t = (f t/2^61-2)*(g t/2^61-2)) (h : ∀ t < n, |d t - 0| ≤ p/2^42) :
    |(fine p (∑ t ∈ range n, sqr (f t+4611686018427387904)+∑ t ∈ range n, sqr (g t+4611686018427387904)) (∑ t ∈ range n, sqr (f t+g t)) - 65536*p)/2^51 - ∑ t ∈ range n, d t| ≤ 7/2^51 := by
  generalize hc : ∑ t ∈ range n, sqr (f t+4611686018427387904)+∑ t ∈ range n, sqr (g t+4611686018427387904) = c, hk : ∑ t ∈ range n, sqr (f t+g t) = k
  --> c k : ℕ
  --> hc : ∑ t ∈ range n, sqr (f t + 4611686018427387904) + ∑ t ∈ range n, sqr (g t + 4611686018427387904) = c
  --> hk : ∑ t ∈ range n, sqr (f t + g t) = k
  --> ⊢ |(↑(fine p c k) - 65536 * ↑p) / 2 ^ 51 - ∑ t ∈ range n, d t| ≤ 7 / 2 ^ 51
  have : |k - c - 2^59*∑ t ∈ range n, d t| ≤ ∑ t ∈ range n, 4 := by
    simp only [← hc, ← hk, Nat.cast_sum, ← sum_add_distrib, ← sum_sub_distrib (f := fun _ => Nat.cast _), mul_sum]
    --> ⊢ |∑ x ∈ range n, (↑(sqr (f x + g x)) - ↑(sqr (f x + 4611686018427387904) + sqr (g x + 4611686018427387904))) - ∑ i ∈ range n, 2 ^ 59 * d i| ≤ ∑ t ∈ range n, 4
    refine sum_near fun t _ => ?_
    --> t : ℕ;  x✝ : t < n
    --> ⊢ |↑(sqr (f t + g t)) - ↑(sqr (f t + 4611686018427387904) + sqr (g t + 4611686018427387904)) - 2 ^ 59 * d t| ≤ 4
    have := And.intro (sqr_spec (f t+g t)) (And.intro (sqr_spec (f t+4611686018427387904)) (sqr_spec (g t+4611686018427387904)))
    --> this : |↑(sqr (f t + g t)) - 1 - (↑(f t + g t) - 2 ^ 63) ^ 2 / 2 ^ 64| ≤ 1 ∧ |↑(sqr (f t + 4611686018427387904)) - 1 - (↑(f t + 4611686018427387904) - 2 ^ 63) ^ 2 / 2 ^ 64| ≤ 1 ∧ |↑(sqr (g t + 4611686018427387904)) - 1 - (↑(g t + 4611686018427387904) - 2 ^ 63) ^ 2 / 2 ^ 64| ≤ 1
    push_cast [abs_le, e] at this ⊢; /-> ⊢ -4 ≤ ↑(sqr (f t + g t)) - (↑(sqr (f t + 4611686018427387904)) + ↑(sqr (g t + 4611686018427387904))) - 2 ^ 59 * ((↑(f t) / 2 ^ 61 - 2) * (↑(g t) / 2 ^ 61 - 2)) ∧ ↑(sqr (f t + g t)) - (↑(sqr (f t + 4611686018427387904)) + ↑(sqr (g t + 4611686018427387904))) - 2 ^ 59 * ((↑(f t) / 2 ^ 61 - 2) * (↑(g t) / 2 ^ 61 - 2)) ≤ 4 -/ constructor <;> linarith only [this]
  have := And.intro (And.intro this (sum_near h)) (And.intro (cast_quot k 256) (cast_quot c 256))
  --> this : (… ∧ |∑ t ∈ range n, d t - ∑ t ∈ range n, 0| ≤ ∑ t ∈ range n, ↑p / 2 ^ 42) ∧ (↑(k / 256) ≤ ↑k / ↑256 ∧ ↑k / ↑256 ≤ ↑(k / 256) + 1) ∧ ↑(c / 256) ≤ ↑c / ↑256 ∧ ↑c / ↑256 ≤ ↑(c / 256) + 1
  rify at hn hp; simp only [abs_le, sum_const, card_range, nsmul_eq_mul, Nat.cast_ofNat] at this ⊢
  --> hn : ↑n ≤ 120;  hp : 1 ≤ ↑p
  --> this : ((-(↑n * 4) ≤ … ∧ ↑k - ↑c - 2 ^ 59 * ∑ t ∈ range n, d t ≤ ↑n * 4) ∧ -(↑n * (↑p / 2 ^ 42)) ≤ ∑ t ∈ range n, d t - ↑n * 0 ∧ ∑ t ∈ range n, d t - ↑n * 0 ≤ ↑n * (↑p / 2 ^ 42)) ∧ (↑(k / 256) ≤ ↑k / 256 ∧ ↑k / 256 ≤ ↑(k / 256) + 1) ∧ ↑(c / 256) ≤ ↑c / 256 ∧ ↑c / 256 ≤ ↑(c / 256) + 1
  --> ⊢ -(7 / 2 ^ 51) ≤ … ∧ (↑(fine p c k) - 65536 * ↑p) / 2 ^ 51 - ∑ t ∈ range n, d t ≤ 7 / 2 ^ 51
  rw [fine, Nat.cast_sub ((Nat.cast_le (α := ℝ)).1 _)] <;> simp only [Nat.cast_add, Nat.cast_mul, Nat.cast_ofNat] <;> and_intros <;> linarith only [this, hn, hp, mul_le_mul_of_nonneg_left hn p.cast_nonneg]

lemma pack_spec {s a b} (hs : 0 < s) (ha : mag a ≤ s*10^9) (hb : mag b ≤ s*10^9) : ∃ u v, pack s a b = u+v*4294967296 ∧
    let P (a u : ℕ) := (2^30 ≤ u+10^9 ∧ u ≤ 2^30+10^9) ∧ |(u-2^30 : ℝ) - 0| ≤ 10^9 ∧ |s*(u-2^30 : ℝ)/2^51 - mid a| ≤ (s/2^52 : ℝ); P a u ∧ P b v := by
  refine ⟨_, _, pack.eq_1 .., ?_⟩
  --> ⊢ let P := …; P a ((a / 1024 + (s * 1073741824 + s / 2) - 4503599627370496) / s) ∧ P b ((b / 1024 + (s * 1073741824 + s / 2) - 4503599627370496) / s)
  intro P
  --> P : ℕ → ℕ → Prop
  --> ⊢ P a ((a / 1024 + (s * 1073741824 + s / 2) - 4503599627370496) / s) ∧ P b ((b / 1024 + (s * 1073741824 + s / 2) - 4503599627370496) / s)
  suffices ∀ a, mag a ≤ s*10^9 → P a ((a/1024+(s*1073741824+s/2)-4503599627370496)/s) from ⟨this a ha, this b hb⟩
  intro a h
  --> ha : mag a✝ ≤ s * 10 ^ 9;  h : mag a ≤ s * 10 ^ 9
  generalize e : _-4503599627370496 = y
  --> y : ℕ;  e : a / 1024 + (s * 1073741824 + s / 2) - 4503599627370496 = y  ⊢ P a (y / s)
  have := And.intro (y.div_add_mod s) (y.mod_lt hs)
  --> this : s * (y / s) + y % s = y ∧ y % s < s
  simp only [P, mag, mid, abs_le] at h ⊢
  --> h : max (a / 1024) 4503599627370496 - min (a / 1024) 4503599627370496 ≤ s * 10 ^ 9
  --> ⊢ (2 ^ 30 ≤ y / s + 10 ^ 9 ∧ y / s ≤ 2 ^ 30 + 10 ^ 9) ∧ (-10 ^ 9 ≤ ↑(y / s) - 2 ^ 30 - 0 ∧ ↑(y / s) - 2 ^ 30 - 0 ≤ 10 ^ 9) ∧ -(↑s / 2 ^ 52) ≤ ↑s * (↑(y / s) - 2 ^ 30) / 2 ^ 51 - (↑(a / 1024) / 2251799813685248 - 2) ∧ ↑s * (↑(y / s) - 2 ^ 30) / 2 ^ 51 - (↑(a / 1024) / 2251799813685248 - 2) ≤ ↑s / 2 ^ 52
  generalize y/s = u, y%s = v, a/1024 = A at *
  --> u v A : ℕ;  h : max A 4503599627370496 - min A 4503599627370496 ≤ s * 10 ^ 9
  --> e : A + (s * 1073741824 + s / 2) - 4503599627370496 = y;  this : s * u + v = y ∧ v < s
  --> ⊢ (2 ^ 30 ≤ u + 10 ^ 9 ∧ u ≤ 2 ^ 30 + 10 ^ 9) ∧ (-10 ^ 9 ≤ ↑u - 2 ^ 30 - 0 ∧ ↑u - 2 ^ 30 - 0 ≤ 10 ^ 9) ∧ -(↑s / 2 ^ 52) ≤ ↑s * (↑u - 2 ^ 30) / 2 ^ 51 - (↑A / 2251799813685248 - 2) ∧ ↑s * (↑u - 2 ^ 30) / 2 ^ 51 - (↑A / 2251799813685248 - 2) ≤ ↑s / 2 ^ 52
  have l : s*73741823 < s*u ∧ s*u < s*2073741825 := by omega
  simp only [Nat.mul_lt_mul_left hs] at l
  --> l : 73741823 < u ∧ u < 2073741825
  have k : (2^30 ≤ u+10^9 ∧ u ≤ 2^30+10^9) ∧ 2*(s*u)+2^53 ≤ 2*A+s*2^31+s ∧ 2*A+s*2^31 ≤ 2*(s*u)+2^53+s := by omega
  use k.1; rify at k; /-> k : (2 ^ 30 ≤ ↑u + 10 ^ 9 ∧ ↑u ≤ 2 ^ 30 + 10 ^ 9) ∧ 2 * (↑s * ↑u) + 2 ^ 53 ≤ 2 * ↑A + ↑s * 2 ^ 31 + ↑s ∧ 2 * ↑A + ↑s * 2 ^ 31 ≤ 2 * (↑s * ↑u) + 2 ^ 53 + ↑s  ⊢ (-10 ^ 9 ≤ ↑u - 2 ^ 30 - 0 ∧ ↑u - 2 ^ 30 - 0 ≤ 10 ^ 9) ∧ -(↑s / 2 ^ 52) ≤ ↑s * (↑u - 2 ^ 30) / 2 ^ 51 - (↑A / 2251799813685248 - 2) ∧ ↑s * (↑u - 2 ^ 30) / 2 ^ 51 - (↑A / 2251799813685248 - 2) ≤ ↑s / 2 ^ 52 -/ and_intros <;> linarith only [k]

lemma coarse_spec {w s r p : ℕ} {f g P Q : ℕ → ℕ} (hw : w ≤ 15) (hp : s*r = p) (p0 : p ≠ 0) (hf : ∀ t < 8*w, mag (f t) ≤ s*10^9) (hg : ∀ t < 8*w, mag (g t) ≤ r*10^9)
    (hP : ∀ t < 4*w, P t = pack s (f (t*2)) (f (t*2+1))) (hQ : ∀ t < 4*w, Q t = pack r (g (t*2)) (g (t*2+1))) :
    |(coarse p w (∑ t ∈ range (4*w), win (P t+4611686019501129728)+∑ t ∈ range (4*w), win (Q t+4611686019501129728)) (∑ t ∈ range (4*w), win (P t+rot (Q t))) - 65536*p : ℝ)/2^51
      - ∑ t ∈ range (8*w), mid (f t)*mid (g t)| ≤ ∑ t ∈ range (8*w), (s/2^52*|mid (g t)| + r/2^52*|mid (f t)| + p/2^104) + (3*p/2^24+1 : ℝ)/2^51 := by
  generalize hc : _+∑ _ ∈ _, win _ = c, hk : ∑ t ∈ range (4*w), win (P t+rot (Q t)) = k
  --> c k : ℕ
  --> hc : ∑ t ∈ range (4 * w), win (P t + 4611686019501129728) + ∑ x ∈ range (4 * w), win (Q x + 4611686019501129728) = c
  --> hk : ∑ t ∈ range (4 * w), win (P t + rot (Q t)) = k
  --> ⊢ |(↑(coarse p w c k) - 65536 * ↑p) / 2 ^ 51 - …| ≤ …
  have key (t) (ht : t < 4*w) : ∃ d : ℝ, |d-0| ≤ 2*10^18 ∧ |win (P t+rot (Q t)) - win (P t+4611686019501129728) - win (Q t+4611686019501129728) + 2^56 - 1/64*d| ≤ 2 ∧
      |p/2^102*d - ∑ j ∈ range 2, mid (f (t*2+j))*mid (g (t*2+j))| ≤ ∑ j ∈ range 2, (s/2^52*|mid (g (t*2+j))| + r/2^52*|mid (f (t*2+j))| + p/2^104) := by
    obtain ⟨a, b, e, ⟨a1, a2, a3⟩, b1, b2, b3⟩ := pack_spec (Nat.pos_of_ne_zero (left_ne_zero_of_mul (hp ▸ p0))) (hf (t*2) (by omega)) (hf (t*2+1) (by omega))
    --> a b : ℕ;  e : pack s (f (t * 2)) (f (t * 2 + 1)) = a + b * 4294967296
    --> a1 : 2 ^ 30 ≤ a + 10 ^ 9 ∧ a ≤ 2 ^ 30 + 10 ^ 9;  a2 : |↑a - 2 ^ 30 - 0| ≤ 10 ^ 9
    --> a3 : |↑s * (↑a - 2 ^ 30) / 2 ^ 51 - mid (f (t * 2))| ≤ ↑s / 2 ^ 52
    --> b1 : 2 ^ 30 ≤ b + 10 ^ 9 ∧ b ≤ 2 ^ 30 + 10 ^ 9;  b2 : |↑b - 2 ^ 30 - 0| ≤ 10 ^ 9
    --> b3 : |↑s * (↑b - 2 ^ 30) / 2 ^ 51 - mid (f (t * 2 + 1))| ≤ ↑s / 2 ^ 52
    obtain ⟨u, v, i, ⟨u1, u2, u3⟩, v1, v2, v3⟩ := pack_spec (Nat.pos_of_ne_zero (right_ne_zero_of_mul (hp ▸ p0))) (hg (t*2) (by omega)) (hg (t*2+1) (by omega))
    --> u v : ℕ;  i : pack r (g (t * 2)) (g (t * 2 + 1)) = u + v * 4294967296
    --> u1 : 2 ^ 30 ≤ u + 10 ^ 9 ∧ u ≤ 2 ^ 30 + 10 ^ 9;  u2 : |↑u - 2 ^ 30 - 0| ≤ 10 ^ 9
    --> u3 : |↑r * (↑u - 2 ^ 30) / 2 ^ 51 - mid (g (t * 2))| ≤ ↑r / 2 ^ 52
    --> v1 : 2 ^ 30 ≤ v + 10 ^ 9 ∧ v ≤ 2 ^ 30 + 10 ^ 9;  v2 : |↑v - 2 ^ 30 - 0| ≤ 10 ^ 9
    --> v3 : |↑r * (↑v - 2 ^ 30) / 2 ^ 51 - mid (g (t * 2 + 1))| ≤ ↑r / 2 ^ 52
    rw [← hP t ht] at e; rw [← hQ t ht] at i
    --> e : P t = a + b * 4294967296;  i : Q t = u + v * 4294967296
    have W (z x y : ℕ) (h : z/4294967296 = x ∧ z%4294967296 = y) : |win z - x*y/64 + (1/2 : ℝ)| ≤ 1/2 := by
      have := cast_quot (x*y) 64
      --> this : ↑(x * y / 64) ≤ ↑(x * y) / ↑64 ∧ ↑(x * y) / ↑64 ≤ ↑(x * y / 64) + 1
      push_cast [win, h, abs_le] at this ⊢; /-> this : ↑(x * y / 64) ≤ ↑x * ↑y / 64 ∧ ↑x * ↑y / 64 ≤ ↑(x * y / 64) + 1  ⊢ -(1 / 2) ≤ ↑(x * y / 64) - ↑x * ↑y / 64 + 1 / 2 ∧ ↑(x * y / 64) - ↑x * ↑y / 64 + 1 / 2 ≤ 1 / 2 -/ constructor <;> linarith only [this]
    have := (⟨W (P t+rot (Q t)) (b+u) (a+v) (by rw [rot, show Q t%4294967296 = u by omega, show Q t/4294967296 = v by omega]; omega), W (P t+4611686019501129728) (b+2^30) (a+2^30) (by omega),
      W (Q t+4611686019501129728) (v+2^30) (u+2^30) (by omega), mul_near a2 u2, mul_near b2 v2, mul_near a3 u3, mul_near b3 v3⟩ : _ ∧ _ ∧ _ ∧ _ ∧ _ ∧ _ ∧ _)
    use (a-2^30)*(u-2^30)+(b-2^30)*(v-2^30)
    --> ⊢ |(↑a - 2 ^ 30) * (↑u - 2 ^ 30) + (↑b - 2 ^ 30) * (↑v - 2 ^ 30) - 0| ≤ 2 * 10 ^ 18 ∧ |… - 1 / 64 * ((↑a - 2 ^ 30) * (↑u - 2 ^ 30) + (↑b - 2 ^ 30) * (↑v - 2 ^ 30))| ≤ 2 ∧ |↑p / 2 ^ 102 * ((↑a - 2 ^ 30) * (↑u - 2 ^ 30) + (↑b - 2 ^ 30) * (↑v - 2 ^ 30)) - …| ≤ …
    push_cast [abs_le, abs_zero, ← hp, sum_range_succ, sum_range_zero, add_zero] at this ⊢
    and_intros <;> linarith only [this]
  choose! d h1 h2 h3 using key
  --> d : ℕ → ℝ;  h1 : ∀ t < 4 * w, |d t - 0| ≤ 2 * 10 ^ 18
  --> h2 : ∀ t < 4 * w, |↑(win (P t + rot (Q t))) - ↑(win (P t + 4611686019501129728)) - ↑(win (Q t + 4611686019501129728)) + 2 ^ 56 - 1 / 64 * d t| ≤ 2
  --> h3 : ∀ t < 4 * w, |↑p / 2 ^ 102 * d t - ∑ j ∈ range 2, mid (f (t * 2 + j)) * mid (g (t * 2 + j))| ≤ ∑ j ∈ range 2, (↑s / 2 ^ 52 * |mid (g (t * 2 + j))| + ↑r / 2 ^ 52 * |mid (f (t * 2 + j))| + ↑p / 2 ^ 104)
  have := (⟨sum_near h1, sum_near h2, cast_quot k 2, cast_quot c 2⟩ : _ ∧ _ ∧ _ ∧ _)
  --> this : |∑ t ∈ range (4 * w), d t - ∑ t ∈ range (4 * w), 0| ≤ ∑ t ∈ range (4 * w), 2 * 10 ^ 18 ∧ |∑ t ∈ range (4 * w), (↑(win (P t + rot (Q t))) - ↑(win (P t + 4611686019501129728)) - ↑(win (Q t + 4611686019501129728)) + 2 ^ 56) - ∑ t ∈ range (4 * w), 1 / 64 * d t| ≤ ∑ t ∈ range (4 * w), 2 ∧ (↑(k / 2) ≤ ↑k / ↑2 ∧ ↑k / ↑2 ≤ ↑(k / 2) + 1) ∧ ↑(c / 2) ≤ ↑c / ↑2 ∧ ↑c / ↑2 ≤ ↑(c / 2) + 1
  grw [show 8*w = 4*w*2 by omega, sum_blocks, sum_blocks _ _ 2, ← sum_near h3, ← mul_sum, add_comm, abs_sub_le _ (p/2^102*∑ t ∈ range (4*w), d t), add_le_add_iff_right]
  --> ⊢ |… - ↑p / 2 ^ 102 * ∑ t ∈ range (4 * w), d t| ≤ (3 * ↑p / 2 ^ 24 + 1) / 2 ^ 51
  rify at hc hk hw
  --> hc : ∑ x ∈ range (4 * w), ↑(win (P x + 4611686019501129728)) + ∑ x ∈ range (4 * w), ↑(win (Q x + 4611686019501129728)) = ↑c
  --> hk : ∑ x ∈ range (4 * w), ↑(win (P x + rot (Q x))) = ↑k;  hw : ↑w ≤ 15
  push_cast [abs_le, sum_const, card_range, nsmul_eq_mul, sum_add_distrib, sum_sub_distrib, ← mul_sum] at this
  generalize ∑ t ∈ range (4*w), d t = D at this
  --> D : ℝ
  --> ⊢ |(↑(coarse p w c k) - 65536 * ↑p) / 2 ^ 51 - ↑p / 2 ^ 102 * D| ≤ (3 * ↑p / 2 ^ 24 + 1) / 2 ^ 51
  unfold coarse; generalize e : _-c/2 = y
  --> y : ℕ;  e : k / 2 + w * 144115188075855872 + 1152921504606846976 - c / 2 = y
  --> ⊢ |(↑(have y126 := y / 2097152; have y127 := p; y126 * (y127 / 8388608) + y126 * (y127 % 8388608) / 8388608) - 65536 * ↑p) / 2 ^ 51 - ↑p / 2 ^ 102 * D| ≤ (3 * ↑p / 2 ^ 24 + 1) / 2 ^ 51
  apply_fun ((↑) : ℕ → ℝ) at e
  --> e : ↑(k / 2 + w * 144115188075855872 + 1152921504606846976 - c / 2) = ↑y
  rw [Nat.cast_sub ((Nat.cast_le (α := ℝ)).1 (by push_cast; linarith only [this, hc, hk, hw]))] at e
  --> e : ↑(k / 2 + w * 144115188075855872 + 1152921504606846976) - ↑(c / 2) = ↑y
  have q := cast_quot y 2097152
  --> q : ↑(y / 2097152) ≤ ↑y / ↑2097152 ∧ ↑y / ↑2097152 ≤ ↑(y / 2097152) + 1
  generalize y/2097152 = z at q
  --> z : ℕ;  q : ↑z ≤ ↑y / ↑2097152 ∧ ↑y / ↑2097152 ≤ ↑z + 1
  --> ⊢ |(↑(have y126 := z; …) - 65536 * ↑p) / 2 ^ 51 - ↑p / 2 ^ 102 * D| ≤ (3 * ↑p / 2 ^ 24 + 1) / 2 ^ 51
  push_cast at e q
  --> q : ↑z ≤ ↑y / 2097152 ∧ ↑y / 2097152 ≤ ↑z + 1
  --> e : ↑(k / 2) + ↑w * 144115188075855872 + 1152921504606846976 - ↑(c / 2) = ↑y
  have l : z ≤ D/2^28+2^39+3/2 ∧ D/2^28+2^39-3/2 ≤ z := by constructor <;> linarith only [this, hc, hk, hw, e, q]
  have i := p.div_add_mod 8388608
  --> i : 8388608 * (p / 8388608) + p % 8388608 = p
  dsimp only; generalize p/8388608 = u, p%8388608 = v at i
  --> u v : ℕ;  i : 8388608 * u + v = p
  --> ⊢ |(↑(z * u + z * v / 8388608) - 65536 * ↑p) / 2 ^ 51 - ↑p / 2 ^ 102 * D| ≤ (3 * ↑p / 2 ^ 24 + 1) / 2 ^ 51
  have q := cast_quot (z*v) 8388608
  --> q : ↑(z * v / 8388608) ≤ ↑(z * v) / ↑8388608 ∧ ↑(z * v) / ↑8388608 ≤ ↑(z * v / 8388608) + 1
  rify at i; push_cast [abs_le] at q ⊢
  --> i : 8388608 * ↑u + ↑v = ↑p
  --> q : ↑(z * v / 8388608) ≤ ↑z * ↑v / 8388608 ∧ ↑z * ↑v / 8388608 ≤ ↑(z * v / 8388608) + 1
  --> ⊢ -((3 * ↑p / 2 ^ 24 + 1) / 2 ^ 51) ≤ (↑z * ↑u + ↑(z * v / 8388608) - 65536 * ↑p) / 2 ^ 51 - ↑p / 2 ^ 102 * D ∧ (↑z * ↑u + ↑(z * v / 8388608) - 65536 * ↑p) / 2 ^ 51 - ↑p / 2 ^ 102 * D ≤ (3 * ↑p / 2 ^ 24 + 1) / 2 ^ 51
  constructor <;> linarith only [q, congr(z*$i), mul_le_mul_of_nonneg_left l.1 p.cast_nonneg, mul_le_mul_of_nonneg_left l.2 p.cast_nonneg]

lemma stV_spec {g h w} (hg : g ≤ 3) (hh : h ≤ 7) (hw : w ≤ 15) (e : g*h = w) (th R T a b) {x y : ℕ → ℝ}
    (hx : ∀ t < 8*w, Ball (R (a*(8*w)+t)) (x t)) (hy : ∀ t < 8*w, Ball (T (b*(8*w)+t)) (y t)) :
    |∑ t ∈ range (8*w), x t*y t - (stV g h w th R T a b - 65536*(stS w R (4*a)*stS w T (4*b) : ℕ) : ℝ)/2^51| ≤ (stE w th R T a b/2^51 : ℝ) := by
  obtain ⟨a1, a2, a3⟩ := stS_spec hw R a
  --> a1 : ∀ t < 8 * w, mag (R (a * (8 * w) + t)) ≤ stS w R (4 * a) * 10 ^ 9 ∧ rad (R (a * (8 * w) + t)) + 1 ≤ stS w R (4 * a + 1)
  --> a2 : ∑ t ∈ range (8 * w), mag (R (a * (8 * w) + t)) ≤ stS w R (4 * a + 2) * 10 ^ 9
  --> a3 : stS w R (4 * a + 3) = ∑ t ∈ range (8 * w), sqr (R (a * (8 * w) + t) + 4611686018427387904)
  obtain ⟨b1, b2, b3⟩ := stS_spec hw T b
  --> b1 : ∀ t < 8 * w, mag (T (b * (8 * w) + t)) ≤ stS w T (4 * b) * 10 ^ 9 ∧ rad (T (b * (8 * w) + t)) + 1 ≤ stS w T (4 * b + 1)
  --> b2 : ∑ t ∈ range (8 * w), mag (T (b * (8 * w) + t)) ≤ stS w T (4 * b + 2) * 10 ^ 9
  --> b3 : stS w T (4 * b + 3) = ∑ t ∈ range (8 * w), sqr (T (b * (8 * w) + t) + 4611686018427387904)
  have C (R a) : stC w R a = ∑ t ∈ range (4*w), win (stP w R (a*(4*w)+t)+4611686019501129728) := by simp only [stC, mul_comm 4, sum_blocks, sum4_eq, add_assoc]
  have P (R a t) (h : t < 4*w) : stP w R (a*(4*w)+t) = pack (stS w R (4*a)) (R (a*(8*w)+t*2)) (R (a*(8*w)+(t*2+1))) := by
    rw [stP, Nat.div_eq_of_lt_le (k := a) (by omega) (by linarith)]; /-> ⊢ pack (stS w R (4 * a)) (R (2 * (a * (4 * w) + t))) (R (2 * (a * (4 * w) + t) + 1)) = … -/ ring_nf
  have co (p0) := coarse_spec (f := fun t => R (a*(8*w)+t)) (g := fun t => T (b*(8*w)+t)) hw rfl p0 (a1 · · |>.1) (b1 · · |>.1) (P R a) (P T b)
  simp (disch := omega) only [stV, stE, slack, stLoop_eq, C, a3, b3, e, show 4*(2*g*h) = 8*w by linarith]
  clear a3 b3 C
  generalize stS w R (4*a) = s, stS w T (4*b) = r, stS w R (4*a+1) = E, stS w T (4*b+1) = F, stS w R (4*a+2) = N, stS w T (4*b+2) = M at *
  --> s r E F N M : ℕ
  --> a1 : ∀ t < 8 * w, mag (R (a * (8 * w) + t)) ≤ s * 10 ^ 9 ∧ rad (R (a * (8 * w) + t)) + 1 ≤ E
  --> a2 : ∑ t ∈ range (8 * w), mag (R (a * (8 * w) + t)) ≤ N * 10 ^ 9
  --> b1 : ∀ t < 8 * w, mag (T (b * (8 * w) + t)) ≤ r * 10 ^ 9 ∧ rad (T (b * (8 * w) + t)) + 1 ≤ F
  --> b2 : ∑ t ∈ range (8 * w), mag (T (b * (8 * w) + t)) ≤ M * 10 ^ 9  ⊢ (long)
  obtain ⟨⟨u, hu⟩, v, hv⟩ : (∃ u : ℕ → ℕ, ∀ t, R (a*(8*w)+t) = u t) ∧ ∃ v : ℕ → ℕ, ∀ t, T (b*(8*w)+t) = v t := ⟨⟨_, fun _ => rfl⟩, _, fun _ => rfl⟩
  simp only [hu, hv] at a1 a2 b1 b2 hx hy co ⊢
  --> a1 : ∀ t < 8 * w, mag (u t) ≤ s * 10 ^ 9 ∧ rad (u t) + 1 ≤ E
  --> a2 : ∑ x ∈ range (8 * w), mag (u x) ≤ N * 10 ^ 9
  --> b1 : ∀ t < 8 * w, mag (v t) ≤ r * 10 ^ 9 ∧ rad (v t) + 1 ≤ F
  --> b2 : ∑ x ∈ range (8 * w), mag (v x) ≤ M * 10 ^ 9;  hx : ∀ t < 8 * w, Ball (u t) (x t)
  --> hy : ∀ t < 8 * w, Ball (v t) (y t)  ⊢ (long)
  simp only [← Nat.cast_le (α := ℝ), Nat.cast_mul, Nat.cast_add (rad _), Nat.cast_one, Nat.cast_pow, Nat.cast_ofNat, Nat.cast_sum, mag_eq] at a1 a2 b1 b2
  --> a1 : ∀ t < 8 * w, |mid (u t)| * 2 ^ 51 ≤ ↑s * 10 ^ 9 ∧ ↑(rad (u t)) + 1 ≤ ↑E
  --> a2 : ∑ x ∈ range (8 * w), |mid (u x)| * 2 ^ 51 ≤ ↑N * 10 ^ 9
  --> b1 : ∀ t < 8 * w, |mid (v t)| * 2 ^ 51 ≤ ↑r * 10 ^ 9 ∧ ↑(rad (v t)) + 1 ≤ ↑F
  --> b2 : ∑ x ∈ range (8 * w), |mid (v x)| * 2 ^ 51 ≤ ↑M * 10 ^ 9  ⊢ (long)
  have S {i j k : ℝ} (hi : 0 ≤ i) (hj : 0 ≤ j) (hk : 0 ≤ k) : ∑ t ∈ range (8*w), (i*|mid (v t)| + j*|mid (u t)| + k) ≤ (i*(M*10^9)+j*(N*10^9))/2^51+120*k := by
    grw [← a2, ← b2]; simp only [sum_add_distrib, ← mul_sum, ← sum_mul, sum_const, card_range, nsmul_eq_mul]; grw [show (8*w : ℕ) ≤ (120 : ℝ) by norm_cast; omega]; /-> ⊢ i * ∑ i ∈ range (8 * w), |mid (v i)| + j * ∑ i ∈ range (8 * w), |mid (u i)| + 120 * k ≤ (i * ((∑ i ∈ range (8 * w), |mid (v i)|) * 2 ^ 51) + j * ((∑ i ∈ range (8 * w), |mid (u i)|) * 2 ^ 51)) / 2 ^ 51 + 120 * k -/ linarith
  have L (a : ℕ) : |a/2^61-2 - mid a| ≤ 1/2^51 := by have := cast_quot a 1024; push_cast [mid, abs_le] at this ⊢; /-> this : ↑(a / 1024) ≤ ↑a / 1024 ∧ ↑a / 1024 ≤ ↑(a / 1024) + 1  ⊢ -(1 / 2 ^ 51) ≤ ↑a / 2 ^ 61 - 2 - (↑(a / 1024) / 2251799813685248 - 2) ∧ ↑a / 2 ^ 61 - 2 - (↑(a / 1024) / 2251799813685248 - 2) ≤ 1 / 2 ^ 51 -/ constructor <;> linarith only [this]
  have K (f : ℕ → ℝ) (hf : ∀ a, |f a - mid a| ≤ 1/2^51) {z} {k : ℕ} (h : |z - ∑ t ∈ range (8*w), f (u t)*f (v t)| ≤ (k-1)/2^51) :
      |∑ t ∈ range (8*w), x t*y t - z| ≤ ((E*M+F*(N+E/8388608+1))/2097152+k : ℕ)/2^51 := by
    rw [abs_sub_comm] at h
    --> h : |∑ t ∈ range (8 * w), f (u t) * f (v t) - z| ≤ (↑k - 1) / 2 ^ 51
    grw [abs_sub_le _ (∑ t ∈ range (8*w), f (u t)*f (v t)), h, sum_near (e := fun t => E/2^51*|mid (v t)| + F/2^51*|mid (u t)| + E*F/2^102) fun t ht => ?_, S] <;> try positivity
    --> ⊢ (↑E / 2 ^ 51 * (↑M * 10 ^ 9) + ↑F / 2 ^ 51 * (↑N * 10 ^ 9)) / 2 ^ 51 + 120 * (↑E * ↑F / 2 ^ 102) + (↑k - 1) / 2 ^ 51 ≤ …
    · have := And.intro (cast_quot (E*M+F*(N+E/8388608+1)) 2097152) (mul_le_mul_of_nonneg_left (cast_quot E 8388608).2 F.cast_nonneg)
      --> this : (↑((E * M + F * (N + E / 8388608 + 1)) / 2097152) ≤ ↑(E * M + F * (N + E / 8388608 + 1)) / ↑2097152 ∧ ↑(E * M + F * (N + E / 8388608 + 1)) / ↑2097152 ≤ ↑((E * M + F * (N + E / 8388608 + 1)) / 2097152) + 1) ∧ ↑F * (↑E / ↑8388608) ≤ ↑F * (↑(E / 8388608) + 1)
      push_cast at this ⊢; /-> this : (… ≤ (↑E * ↑M + ↑F * (↑N + ↑(E / 8388608) + 1)) / 2097152 ∧ (↑E * ↑M + ↑F * (↑N + ↑(E / 8388608) + 1)) / 2097152 ≤ …) ∧ ↑F * (↑E / 8388608) ≤ ↑F * (↑(E / 8388608) + 1)  ⊢ … ≤ (↑((E * M + F * (N + E / 8388608 + 1)) / 2097152) + ↑k) / 2 ^ 51 -/ linarith only [this, show (0 : ℝ) ≤ E*M+F*N by positivity, show (0 : ℝ) ≤ E*F by positivity]
    --> t : ℕ;  ht : t < 8 * w
    --> ⊢ |x t * y t - f (u t) * f (v t)| ≤ ↑E / 2 ^ 51 * |mid (v t)| + ↑F / 2 ^ 51 * |mid (u t)| + ↑E * ↑F / 2 ^ 102
    have i : |x t - mid (u t)| ≤ (E-1)/2^51 := (hx t ht).trans (by unfold err; /-> ⊢ ↑(rad (u t)) / 2251799813685248 ≤ (↑E - 1) / 2 ^ 51 -/ linarith only [a1 t ht])
    have j : |y t - mid (v t)| ≤ (F-1)/2^51 := (hy t ht).trans (by unfold err; /-> ⊢ ↑(rad (v t)) / 2251799813685248 ≤ (↑F - 1) / 2 ^ 51 -/ linarith only [b1 t ht])
    grw [abs_sub_le _ (mid (u t)*mid (v t)), mul_near i j, abs_sub_comm, mul_near (hf _) (hf _)]
    --> ⊢ (↑E - 1) / 2 ^ 51 * |mid (v t)| + (↑F - 1) / 2 ^ 51 * |mid (u t)| + (↑E - 1) / 2 ^ 51 * ((↑F - 1) / 2 ^ 51) + (1 / 2 ^ 51 * |mid (v t)| + 1 / 2 ^ 51 * |mid (u t)| + 1 / 2 ^ 51 * (1 / 2 ^ 51)) ≤ …
    linarith only [(abs_nonneg _).trans i, (abs_nonneg _).trans j]
  have A (t) (h : t < 8*w) : |mid (u t)| ≤ s*10^9/2^51 ∧ |mid (v t)| ≤ r*10^9/2^51 := by constructor <;> linarith only [a1 t h, b1 t h]
  split_ifs with p
  --> p : s * r = 0
  --> ⊢ |∑ t ∈ range (8 * w), x t * y t - (↑0 - 65536 * ↑(s * r)) / 2 ^ 51| ≤ ↑((E * M + F * (N + E / 8388608 + 1)) / 2097152 + 1) / 2 ^ 51
  · refine K mid (by simp) ?_
    --> ⊢ |(↑0 - 65536 * ↑(s * r)) / 2 ^ 51 - ∑ t ∈ range (8 * w), mid (u t) * mid (v t)| ≤ (↑1 - 1) / 2 ^ 51
    rw [sum_eq_zero fun t h => ?_, p]; /-> ⊢ |(↑0 - 65536 * ↑0) / 2 ^ 51 - 0| ≤ (↑1 - 1) / 2 ^ 51 -/ simp
    --> hh : h✝ ≤ 7;  e : g * h✝ = w;  t : ℕ;  h : t ∈ range (8 * w)  ⊢ mid (u t) * mid (v t) = 0
    have := A t (mem_range.1 h)
    --> this : |mid (u t)| ≤ ↑s * 10 ^ 9 / 2 ^ 51 ∧ |mid (v t)| ≤ ↑r * 10 ^ 9 / 2 ^ 51
    obtain rfl | rfl := mul_eq_zero.1 p <;> simp at this <;> simp only [this, mul_zero, zero_mul]
  --> p : ¬s * r = 0;  h✝ : s * r ≤ th  ⊢ (long)
  · refine K mid (by simp) ?_
    --> ⊢ |(↑(coarse (s * r) w (∑ t ∈ range (4 * w), win (stP w R (a * (4 * w) + t) + 4611686019501129728) + ∑ t ∈ range (4 * w), win (stP w T (b * (4 * w) + t) + 4611686019501129728)) (∑ x ∈ range (4 * w), win (stP w R (a * (4 * w) + x) + rot (stP w T (b * (4 * w) + x))))) - 65536 * ↑(s * r)) / 2 ^ 51 - ∑ t ∈ range (8 * w), mid (u t) * mid (v t)| ≤ (↑((s * M + r * N + s * r) / 4194304 + 3) - 1) / 2 ^ 51
    grw [co p, S] <;> try positivity
    --> ⊢ (↑s / 2 ^ 52 * (↑M * 10 ^ 9) + ↑r / 2 ^ 52 * (↑N * 10 ^ 9)) / 2 ^ 51 + 120 * (↑(s * r) / 2 ^ 104) + (3 * ↑(s * r) / 2 ^ 24 + 1) / 2 ^ 51 ≤ …
    have := cast_quot (s*M+r*N+s*r) 4194304
    --> this : ↑((s * M + r * N + s * r) / 4194304) ≤ ↑(s * M + r * N + s * r) / ↑4194304 ∧ ↑(s * M + r * N + s * r) / ↑4194304 ≤ ↑((s * M + r * N + s * r) / 4194304) + 1
    push_cast at this ⊢; /-> this : … ≤ (↑s * ↑M + ↑r * ↑N + ↑s * ↑r) / 4194304 ∧ (↑s * ↑M + ↑r * ↑N + ↑s * ↑r) / 4194304 ≤ …  ⊢ … + 120 * (↑s * ↑r / 2 ^ 104) + (3 * (↑s * ↑r) / 2 ^ 24 + 1) / 2 ^ 51 ≤ (↑((s * M + r * N + s * r) / 4194304) + 3 - 1) / 2 ^ 51 -/ linarith only [this, show (0 : ℝ) ≤ s*M+r*N by positivity, show (0 : ℝ) ≤ s*r by positivity]
  --> p : ¬s * r = 0;  h✝ : ¬s * r ≤ th
  --> ⊢ |∑ t ∈ range (8 * w), x t * y t - (↑(fine (s * r) (∑ x ∈ range (8 * w), sqr (u x + 4611686018427387904) + ∑ x ∈ range (8 * w), sqr (v x + 4611686018427387904)) (∑ x ∈ range (8 * w), sqr (u x + v x))) - 65536 * ↑(s * r)) / 2 ^ 51| ≤ ↑((E * M + F * (N + E / 8388608 + 1)) / 2097152 + 8) / 2 ^ 51
  · refine K _ L ((fine_spec (by omega) (by omega) (fun _ => rfl) fun t h => ?_).trans (by norm_num))
    --> hh : h✝¹ ≤ 7;  e : g * h✝¹ = w;  t : ℕ;  h : t < 8 * w
    --> ⊢ |(↑(u t) / 2 ^ 61 - 2) * (↑(v t) / 2 ^ 61 - 2) - 0| ≤ ↑(s * r) / 2 ^ 42
    grw [abs_sub_le _ (mid (u t)*mid (v t)), mul_near (L _) (L _), sub_zero, abs_mul, (A t h).1, (A t h).2]
    --> ⊢ 1 / 2 ^ 51 * (↑r * 10 ^ 9 / 2 ^ 51) + 1 / 2 ^ 51 * (↑s * 10 ^ 9 / 2 ^ 51) + 1 / 2 ^ 51 * (1 / 2 ^ 51) + ↑s * 10 ^ 9 / 2 ^ 51 * (↑r * 10 ^ 9 / 2 ^ 51) ≤ ↑(s * r) / 2 ^ 42
    simp only [mul_eq_zero, not_or, ← Nat.one_le_iff_ne_zero] at p; rify at p ⊢; /-> p : 1 ≤ ↑s ∧ 1 ≤ ↑r  ⊢ … ≤ ↑s * ↑r / 2 ^ 42 -/ nlinarith only [p]

def Row (n : ℕ) (R : ℕ → ℕ) (a l : ℕ) (x : ℕ → ℝ) := let w := outer n*inner n; ∀ t < nseg l w*(8*w), Ball (R (a*(8*w)+t)) (if t < l then x t else 0)

theorem stDot_spec {n th R T} {X : ℕ → ℕ → ℕ → ℕ} (e : X = stDot (outer n) (inner n) (outer n*inner n) th R T) ⦃a b l x y⦄ (h : Row n R a l x) (g : Row n T b l y) :
    Ball (X a b l) (∑ t ∈ range l, x t*y t) := by
  obtain ⟨h1, h2, h3, h4⟩ : outer n ≤ 3 ∧ inner n ≤ 7 ∧ outer n*inner n ≤ 15 ∧ 0 < 8*(outer n*inner n) := by unfold inner outer; split_ifs <;> omega
  unfold Row at h g; generalize hw : outer n*inner n = w at *
  --> w : ℕ;  hw : outer n * inner n = w;  e : X = stDot (outer n) (inner n) w th R T
  --> h : have w := w; ∀ t < nseg l w * (8 * w), Ball (R (a * (8 * w) + t)) (if t < l then x t else 0)
  --> g : have w := w; ∀ t < nseg l w * (8 * w), Ball (T (b * (8 * w) + t)) (if t < l then y t else 0)
  --> h3 : w ≤ 15;  h4 : 0 < 8 * w
  have := sum_near fun i (hi : i < nseg l w) => stV_spec h1 h2 h3 hw (if a+i = b+i then 0 else th) R T (a+i) (b+i)
    (fun t ht => by rw [add_mul, add_assoc]; exact h _ (by nlinarith only [hi, ht])) fun t ht => by rw [add_mul, add_assoc]; /-> i : ℕ;  hi : i < nseg l w;  t : ℕ;  ht : t < 8 * w  ⊢ Ball (T (b * (8 * w) + (i * (8 * w) + t))) (?m.229 i t) -/ exact g _ (by nlinarith only [hi, ht])
  rw [← sum_blocks fun t => (if t < l then x t else 0)*if t < l then y t else 0, ← sum_subset (s₁ := range l) _ (by simp +contextual),
    sum_congr rfl (g := fun t => x t*y t) (by simp +contextual)] at this
  --> this : |∑ t ∈ range l, x t * y t - ∑ t ∈ range (nseg l w), (↑(stV (outer n) (inner n) w (if a + t = b + t then 0 else th) R T (a + t) (b + t)) - 65536 * ↑(stS w R (4 * (a + t)) * stS w T (4 * (b + t)))) / 2 ^ 51| ≤ ∑ t ∈ range (nseg l w), ↑(stE w (if a + t = b + t then 0 else th) R T (a + t) (b + t)) / 2 ^ 51
  · rw [e]; apply Ball.of_mk
    --> ⊢ |∑ t ∈ range l, x t * y t + 2 - (↑(∑ i ∈ range (nseg l w), stV (outer n) (inner n) w (if a + i = b + i then 0 else th) R T (a + i) (b + i) + 4503599627370496) - ↑(65536 * ∑ i ∈ range (nseg l w), stS w R (4 * (a + i)) * stS w T (4 * (b + i)))) / 2 ^ 51| ≤ ↑(∑ i ∈ range (nseg l w), stE w (if a + i = b + i then 0 else th) R T (a + i) (b + i)) / 2 ^ 51
    push_cast [← sum_div, sum_sub_distrib, ← mul_sum] at this ⊢; convert this using 2; /-> this : |∑ t ∈ range l, x t * y t - (∑ x ∈ range (nseg l w), ↑(stV (outer n) (inner n) w (if a + x = b + x then 0 else th) R T (a + x) (b + x)) - 65536 * ∑ i ∈ range (nseg l w), ↑(stS w R (4 * (a + i))) * ↑(stS w T (4 * (b + i)))) / 2 ^ 51| ≤ (∑ i ∈ range (nseg l w), ↑(stE w (if a + i = b + i then 0 else th) R T (a + i) (b + i))) / 2 ^ 51  ⊢ (long) -/ ring
  --> this : |(∑ i ∈ range (nseg l w * (8 * w)), (if i < l then x i else 0) * if i < l then y i else 0) - ∑ t ∈ range (nseg l w), (↑(stV (outer n) (inner n) w (if a + t = b + t then 0 else th) R T (a + t) (b + t)) - 65536 * ↑(stS w R (4 * (a + t)) * stS w T (4 * (b + t)))) / 2 ^ 51| ≤ ∑ t ∈ range (nseg l w), ↑(stE w (if a + t = b + t then 0 else th) R T (a + t) (b + t)) / 2 ^ 51
  --> ⊢ range l ⊆ range (nseg l w * (8 * w))
  · have := Nat.lt_div_mul_add (a := l-1) h4
    --> this : l - 1 < (l - 1) / (8 * w) * (8 * w) + 8 * w
    rw [range_subset_range, nseg, add_mul]; /-> ⊢ l ≤ (l - 1) / (8 * w) * (8 * w) + 1 * (8 * w) -/ omega

def Tail (w : ℕ) (R : ℕ → ℕ) (e : ℕ) (G : ℕ → ℕ) := ∀ x, R (e*(8*w)+x) = G x
lemma Tail.start {w} {R G : ℕ → ℕ} (h : ∀ x, R x = G x) : Tail w R 0 G := by simpa [Tail]
lemma Tail.next {w R e G N} {A H : ℕ → ℕ} (h : Tail w R e G) (g : ∀ x, G x = if x < N*(8*w) then A x else H (x-N*(8*w))) : Tail w R (e+N) H :=
  fun x => by simp [add_mul, add_assoc, h _, g]

lemma block_lt {i j n k : ℕ} (h : i < n) (g : j < k) : i*k+j < n*k := by nlinarith
lemma block_div {j k : ℕ} (g : j < k) (i) : (i*k+j)/k = i := Nat.div_eq_of_lt_le (by omega) (by linarith)
lemma block_mod {j k : ℕ} (g : j < k) (i) : (i*k+j)%k = j := Nat.mul_add_mod_of_lt g

variable {w e N n k l m k' l' s : ℕ} {R G B : ℕ → ℕ} {c : Prop} {_ : Decidable c} (h : Tail w R e G) (hw : w = outer s*inner s) (hk : k = k') (hl : l = l') (hm : m = nseg l w)
include h hw hk hl hm
lemma Tail.row2 {f f' : ℕ → ℕ → ℕ} {a : ℕ → ℕ} (hN : N = if c then 1*k*m else 0) (ha : ∀ j, a j = e+j*m) (hf : ∀ j t, f j t = f' j t)
    (g : ∀ x, G x = if x < N*(8*w) then if x%(m*(8*w)) < l then f (x/(m*(8*w))) (x%(m*(8*w))) else 4611686018427387904 else B x)
    ⦃j x⦄ (hc : c) (hj : j < k') (b : ∀ t < l', Ball (f' j t) (x t)) : Row s R (a j) l' x := by
  subst hk hl; simp only [Row, ← hw, ← hm]; intro t ht
  --> hj : j < k;  b : ∀ t < l, Ball (f' j t) (x t);  t : ℕ;  ht : t < m * (8 * w)
  --> ⊢ Ball (R (a j * (8 * w) + t)) (if t < l then x t else 0)
  simp only [ha, add_mul, add_assoc, h _, g, hN, hc, if_true, one_mul, mul_assoc, block_lt hj ht, block_div ht, block_mod ht, hf]
  --> ⊢ Ball (if t < l then f' j t else 4611686018427387904) (if t < l then x t else 0)
  exact .ite (b t) fun _ => .zero
lemma Tail.row3 {f f' : ℕ → ℕ → ℕ → ℕ} {a : ℕ → ℕ → ℕ} (hN : N = if c then n*k*m else 0) (ha : ∀ i j, a i j = e+(i*k+j)*m) (hf : ∀ i j t, f i j t = f' i j t)
    (g : ∀ x, G x = if x < N*(8*w) then if x%(m*(8*w)) < l then f (x/(m*(8*w))/k) (x/(m*(8*w))%k) (x%(m*(8*w))) else 4611686018427387904 else B x)
    ⦃i j x⦄ (hc : c) (hi : i < n) (hj : j < k') (b : ∀ t < l', Ball (f' i j t) (x t)) : Row s R (a i j) l' x := by
  subst hk; rw [ha]
  --> hj : j < k  ⊢ Row s R (e + (i * k + j) * m) l' x
  exact h.row2 (f := fun x => f (x/k) (x%k)) hw rfl hl hm (by rwa [one_mul]) (fun _ => rfl) (fun _ _ => rfl) g hc (block_lt hi hj) (by simpa only [block_div hj, block_mod hj, hf])
end Numerics

end
end

section -- A.Lift

/-! The local definitions of `tool` become constants. The arguments of `tool`, `job` and `vec` become instances. -/
class Arg (tag : ℕ) where val : ℕ
lemma arg_ext (tag) {α : Type} (f : ℕ → α) (g : Arg tag → α) (h : ∀ a : Arg tag, f a.val = g a) : f = fun x => g ⟨x⟩ := funext fun x => h ⟨x⟩

open Lean Meta
def substLets (env : Array (Expr × Expr × Expr)) (ty e : Expr) : MetaM (Expr × Expr) := do
  let f ← env.foldrM (fun x e => return .lam `x (← inferType x.1) e .default) (e.abstract (env.map (·.1)))
  let mut (t, a, b) := (← mkArrowN (← env.mapM (inferType ·.1)) ty, f, f)
  let mut p := mkApp2 (.const ``Eq.refl [1]) t f
  for (x, c, h) in env do
    (p, t, a, b) := (mkApp8 (.const ``congr [1, 1]) t.bindingDomain! t.bindingBody! a b x c p h, t.bindingBody!, a.app x, b.app c)
  return (b, p)

-- Large terms keep their de Bruijn indices, so that both kernels see at once that copies are equal.
def liftLets (ps : Array Expr) (env : Array (Expr × Expr × Expr)) (n : Name) (ty e : Expr) (mode : ℕ) : ℕ → MetaM (Expr × Expr)
  | 0 => failure
  | fuel+1 => match mode, e.consumeMData with
  | 2, .letE m t v b d => do
    let (c, h) ← if m == `given then pure (v, ← mkEqRefl v) else liftLets ps env m t v ([`job, `vec, `few, `large, `gap, `trace].count m) fuel
    withLocalDeclD m t fun x => do
      let (r, p) ← liftLets ps (env.push (x, c, h)) n ty (b.instantiate1 x) 2 fuel
      return (r, .letE m t v (p.abstract #[x]) d)
  | 1, e => withLocalDecl `inst .instImplicit (mkApp (mkConst ``Arg) (mkNatLit ps.size)) fun a => do
    let (k, name) := (mkNatLit ps.size, `Lifted ++ n)
    let (f, h) ← substLets env ty e
    let x := mkApp2 (mkConst ``Arg.val) k a
    let (qs, α, l, b) := if e.isLambda then (ps.push a, ty.bindingBody!, f.app x, .letE e.bindingName! e.bindingDomain! x e.bindingBody! false) else (ps, ty, f, e)
    let (c, p) ← liftLets qs #[] n α (← env.foldrM (fun x e => return .letE `given (← inferType x.1) x.2.1 e false) (b.abstract (env.map (·.1)))) 2 fuel
    let s := mkApp3 (.const ``Eq [1]) α l c
    addDecl (.thmDecl ⟨⟨name, [], ← mkForallFVars qs s⟩, ← mkLambdaFVars qs (mkExpectedPropHint p s), [name]⟩)
    let p := mkAppN (mkConst name) ps
    let (g, p) := if e.isLambda then (.lam `x e.bindingDomain! (c.appFn!.app (mkApp2 (mkConst ``Arg.mk) k (.bvar 0))) .default, mkApp5 (mkConst ``arg_ext) k α f c.appFn! p) else (c, p)
    return (g, mkApp6 (.const ``Eq.trans [1]) ty (mkAppN f.getAppFn (env.map (·.1))) f g h p)
  | _, _ => do
    let (v, p) ← substLets (env.filter (e.containsFVar ·.1.fvarId!)) ty e
    let v ← mkLambdaFVars ps (← Core.betaReduce v)
    let mut name := `Numerics.Tool ++ n
    for _ in [0, 1] do if (← getEnv).contains name then name := name.appendAfter "'"
    addDecl (.defnDecl ⟨⟨name, [], ← mkForallFVars ps ty⟩, v, .regular (getMaxHeight (← getEnv) v+1), .safe, [name]⟩)
    modifyEnv (addNoncomputable · name)
    if ty.isForall then setIrreducibleAttribute name
    enableRealizationsForConst name
    return (mkAppN (mkConst name) ps, p)

run_meta
  let d ← getConstInfo ``Numerics.tool
  let (c, p) ← liftLets #[] #[] `passes d.type d.value! 1 9999
  addDecl (.thmDecl ⟨⟨`tool_eq, [], ← mkEq (mkConst d.name) c⟩, p, [`tool_eq]⟩)

end

section -- A.Tac


/-! Tactics for the tables of `tool`. -/
namespace Numerics
lemma wrap_eq (p : Prop) {_ : Decidable (G0%2 = 2 ∧ p)} (a b : ℕ) : (if G0%2 = 2 ∧ p then a else b) = b := if_neg (by omega)
lemma Tool.S0w_eq [Arg 0] [Arg 1] [Arg 2] : S0w = S9w := rfl

macro "stage_eq" v:ident T:ident U:ident w:ident R:ident S:ident "[" l:ident,* "]" : tactic => `(tactic| (
  have h x : $U x = stS $v $T x ∧ $S x = stS $w $R x := by
    delta $U; try delta $S
    delta stS max15 max8 sum8 small code mag sqr
    simp -dsimp only [↓wrap_eq, and_self]
  ext a b c
  delta $(l.getElems)* stDot stV stE stLoop stC stP sum4 nseg slack small sqr win rot pack
  simp -dsimp only [h, ↓wrap_eq, Tool.S0w_eq]))

macro "ball_rule" n:ident ":=" t:term : command => `(set_option linter.defProp false in def $n := $t)

end Numerics
end

section -- A.Rows

/-! Generated by gen.py. -/
namespace Numerics.Tool
variable [Arg 0]
ball_rule fac_tail := Tail.start (w := S1w) S1R.eq_1
ball_rule fac_row := fac_tail.row3 (s := S1n) rfl fack.eq_1 facl.eq_1 facm.eq_1 facn.eq_1 fac.eq_1 (facf.eq_1) facg.eq_1
ball_rule uc_tail := fac_tail.next facg.eq_1
ball_rule uc_row := uc_tail.row3 (s := S1n) rfl uck.eq_1 ucl.eq_1 ucm.eq_1 ucn.eq_1 uc.eq_1 (ucf.eq_1) ucg.eq_1
ball_rule up_tail := uc_tail.next ucg.eq_1
ball_rule up_row := up_tail.row3 (s := S1n) rfl upk.eq_1 upl.eq_1 upm.eq_1 upn.eq_1 up.eq_1 (upf.eq_1) upg.eq_1
ball_rule S1_dot := stDot_spec (n := S1n) (show S1 = stDot S1g S1h S1w thr S1R S1R by stage_eq S1w S1R S1S S1w S1R S1S [S1, S1v, S1p, S1e, S1l, S1u, S1C, S1P])
variable [Arg 1]
ball_rule rt_tail := Tail.start (w := S2w) S2R.eq_1
ball_rule rt_row := rt_tail.row2 (s := S2n) rfl rtk.eq_1 rtl.eq_1 rtm.eq_1 rtn.eq_1 rt.eq_1 (rtf.eq_1 0) rtg.eq_1
ball_rule co_tail := rt_tail.next rtg.eq_1
ball_rule co_row := co_tail.row3 (s := S2n) rfl cok.eq_1 col.eq_1 com.eq_1 con.eq_1 co.eq_1 (cof.eq_1) cog.eq_1
ball_rule ud_tail := co_tail.next cog.eq_1
ball_rule ud_row := ud_tail.row3 (s := S2n) rfl udk.eq_1 udl.eq_1 udm.eq_1 udn.eq_1 ud.eq_1 (udf.eq_1) udg.eq_1
ball_rule uq_tail := ud_tail.next udg.eq_1
ball_rule uq_row := uq_tail.row3 (s := S2n) rfl uqk.eq_1 uql.eq_1 uqm.eq_1 uqn.eq_1 uq.eq_1 (uqf.eq_1) uqg.eq_1
ball_rule S2_dot := stDot_spec (n := S2n) (show S2 = stDot S2g S2h S2w thr S2R S2R by stage_eq S2w S2R S2S S2w S2R S2S [S2, S2v, S2p, S2e, S2l, S2u, S2C, S2P])
ball_rule cr_tail := Tail.start (w := S3w) S3R.eq_1
ball_rule cr_row := cr_tail.row3 (s := S3n) rfl crk.eq_1 crl.eq_1 crm.eq_1 crn.eq_1 cr.eq_1 (crf.eq_1) crg.eq_1
ball_rule tq_tail := cr_tail.next crg.eq_1
ball_rule tq_row := tq_tail.row2 (s := S3n) rfl tqk.eq_1 tql.eq_1 tqm.eq_1 tqn.eq_1 tq.eq_1 (tqf.eq_1 0) tqg.eq_1
ball_rule ka_tail := tq_tail.next tqg.eq_1
ball_rule ka_row := ka_tail.row3 (s := S3n) rfl kak.eq_1 kal.eq_1 kam.eq_1 kan.eq_1 ka.eq_1 (kaf.eq_1) kag.eq_1
ball_rule kb_tail := ka_tail.next kag.eq_1
ball_rule kb_row := kb_tail.row3 (s := S3n) rfl kbk.eq_1 kbl.eq_1 kbm.eq_1 kbn.eq_1 kb.eq_1 (kbf.eq_1) kbg.eq_1
ball_rule S3_dot := stDot_spec (n := S3n) (show S3 = stDot S3g S3h S3w th S3R S3R by stage_eq S3w S3R S3S S3w S3R S3S [S3, S3v, S3p, S3e, S3l, S3u, S3C, S3P])
ball_rule tr_tail := Tail.start (w := S4w) S4R.eq_1
ball_rule tr_row := tr_tail.row3 (s := S4n) rfl trk.eq_1 trl.eq_1 trm.eq_1 trn.eq_1 tr.eq_1 (trf.eq_1) trg.eq_1
ball_rule tp_tail := tr_tail.next trg.eq_1
ball_rule tp_row := tp_tail.row2 (s := S4n) rfl tpk.eq_1 tpl.eq_1 tpm.eq_1 tpn.eq_1 tp.eq_1 (tpf.eq_1 0) tpg.eq_1
ball_rule ra_tail := tp_tail.next tpg.eq_1
ball_rule ra_row := ra_tail.row2 (s := S4n) rfl rak.eq_1 ral.eq_1 ram.eq_1 ran.eq_1 ra.eq_1 (raf.eq_1 0) rag.eq_1
ball_rule rb_tail := ra_tail.next rag.eq_1
ball_rule rb_row := rb_tail.row2 (s := S4n) rfl rbk.eq_1 rbl.eq_1 rbm.eq_1 rbn.eq_1 rb.eq_1 (rbf.eq_1 0) rbg.eq_1
ball_rule kc_tail := rb_tail.next rbg.eq_1
ball_rule kc_row := kc_tail.row3 (s := S4n) rfl kck.eq_1 kcl.eq_1 kcm.eq_1 kcn.eq_1 kc.eq_1 (kcf.eq_1) kcg.eq_1
ball_rule ke_tail := kc_tail.next kcg.eq_1
ball_rule ke_row := ke_tail.row3 (s := S4n) rfl kek.eq_1 kel.eq_1 kem.eq_1 ken.eq_1 ke.eq_1 (kef.eq_1) keg.eq_1
ball_rule S4_dot := stDot_spec (n := S4n) (show S4 = stDot S4g S4h S4w th S4R S4R by stage_eq S4w S4R S4S S4w S4R S4S [S4, S4v, S4p, S4e, S4l, S4u, S4C, S4P])
ball_rule wv_tail := Tail.start (w := S5w) S5R.eq_1
ball_rule wv_row := wv_tail.row3 (s := S5n) rfl wvk.eq_1 wvl.eq_1 wvm.eq_1 wvn.eq_1 wv.eq_1 (wvf.eq_1) wvg.eq_1
ball_rule na_tail := wv_tail.next wvg.eq_1
ball_rule na_row := na_tail.row2 (s := S5n) rfl nak.eq_1 nal.eq_1 nam.eq_1 nan.eq_1 na.eq_1 (naf.eq_1 0) nag.eq_1
ball_rule wr_tail := na_tail.next nag.eq_1
ball_rule wr_row := wr_tail.row2 (s := S5n) rfl wrk.eq_1 wrl.eq_1 wrm.eq_1 wrn.eq_1 wr.eq_1 (wrf.eq_1 0) wrg.eq_1
ball_rule va_tail := wr_tail.next wrg.eq_1
ball_rule va_row := va_tail.row3 (s := S5n) rfl vak.eq_1 val.eq_1 vam.eq_1 van.eq_1 va.eq_1 (vaf.eq_1) vag.eq_1
ball_rule rc_tail := va_tail.next vag.eq_1
ball_rule rc_row := rc_tail.row2 (s := S5n) rfl rck.eq_1 rcl.eq_1 rcm.eq_1 rcn.eq_1 rc.eq_1 (rcf.eq_1 0) rcg.eq_1
ball_rule zu_tail := rc_tail.next rcg.eq_1
ball_rule zu_row := zu_tail.row3 (s := S5n) rfl zuk.eq_1 zul.eq_1 zum.eq_1 zun.eq_1 zu.eq_1 (zuf.eq_1) zug.eq_1
ball_rule fp_tail := zu_tail.next zug.eq_1
ball_rule fp_row := fp_tail.row3 (s := S5n) rfl fpk.eq_1 fpl.eq_1 fpm.eq_1 fpn.eq_1 fp.eq_1 (fpf.eq_1) fpg.eq_1
ball_rule ns_tail := fp_tail.next fpg.eq_1
ball_rule ns_row := ns_tail.row2 (s := S5n) rfl nsk.eq_1 nsl.eq_1 nsm.eq_1 nsn.eq_1 ns.eq_1 (nsf.eq_1 0) nsg.eq_1
ball_rule rh_tail := ns_tail.next nsg.eq_1
ball_rule rh_row := rh_tail.row2 (s := S5n) rfl rhk.eq_1 rhl.eq_1 rhm.eq_1 rhn.eq_1 rh.eq_1 (rhf.eq_1 0) rhg.eq_1
ball_rule lv_tail := rh_tail.next rhg.eq_1
ball_rule lv_row := lv_tail.row2 (s := S5n) rfl lvk.eq_1 lvl.eq_1 lvm.eq_1 lvn.eq_1 lv.eq_1 (lvf.eq_1 0) lvg.eq_1
ball_rule S5_dot := stDot_spec (n := S5n) (show S5 = stDot S5g S5h S5w th S5R S5R by stage_eq S5w S5R S5S S5w S5R S5S [S5, S5v, S5p, S5e, S5l, S5u, S5C, S5P])
ball_rule vf_tail := Tail.start (w := S0w) S0R.eq_1
ball_rule vf_row := vf_tail.row2 (s := S0n) rfl vfk.eq_1 vfl.eq_1 vfm.eq_1 vfn.eq_1 vf.eq_1 (vff.eq_1 0) vfg.eq_1
variable [Arg 2]
ball_rule xa_tail := Tail.start (w := S6w) S6R.eq_1

-- Left out here: 25 repetitive declarations (xa_row, fq_tail, fq_row, …, gr_row).
ball_rule S6_dot := stDot_spec (n := S6n) (show S6 = stDot S6g S6h S6w tv S6R S6R by stage_eq S6w S6R S6S S6w S6R S6S [S6, S6v, S6p, S6e, S6l, S6u, S6C, S6P])
ball_rule yt_tail := Tail.start (w := S7w) S7R.eq_1

-- Left out here: 30 repetitive declarations (yt_row, fr_tail, fr_row, …, S9_dot).
end Numerics.Tool
noncomputable section
namespace Numerics.Tool
open Finset

lemma quot_lt {a b c : ℕ} (h : a < b*c) : a/c < b := Nat.div_lt_of_lt_mul (by rwa [mul_comm])
lemma rem_lt {a b c : ℕ} (h : a < b*c) : a%c < c := Nat.mod_lt _ (Nat.pos_of_lt_mul_left h)
lemma sum_grid (a b) (f : ℕ → ℕ → ℝ) : ∑ t ∈ range (a*b), f (t/b) (t%b) = ∑ i ∈ range a, ∑ j ∈ range b, f i j := by
  rw [sum_blocks]; congr! 2 with i _ j h; rw [block_div (mem_range.1 h), block_mod (mem_range.1 h)]
lemma row_cast {n R a l k x} (h : Row n R a l x) (e : l = k) : Row n R a k x := e ▸ h
lemma row_eq {n R a l x y} (h : Row n R a l x) (e : ∀ t < l, x t = y t) : Row n R a l y := fun t g => (h t g).eq (ite_congr rfl (e t) fun _ => rfl)
lemma _root_.ite_row {p} [Decidable p] {n R a b l x y} (h : p → Row n R a l x) (g : ¬p → Row n R b l y) : Row n R (if p then a else b) l (if p then x else y) := by split <;> tauto
lemma ball_one : Ball 6917529027641081856 1 := .one
lemma of_unit {a x} (h : Ball a x ∧ |x| ≤ 1) : Ball a x := h.1
lemma ball_small {x : ℝ} (h : |x| ≤ 1) : Ball (ball x) x := (Ball.ball h).1

variable [Arg 0]
class Ok : Prop where
  lay : Lay n q x lab pos cnt mem
  even : ty = 1 ∨ n = 2*hn
  small : ∀ s < nw, ∀ u < nw, J s u*lam ≤ 1
export Ok (lay)

def wq (s u) := √(J s u*lam)
def Fr (i j) := mid (F i j)
def Nr (i j) := wq (lab i) (lab j)*Fr i j
def Vr [Arg 1] (k i j) := mid (V k i j)
lemma wq_sq (s u) : wq s u^2 = J s u*lam := Real.sq_sqrt (by unfold lam; /-> ⊢ 0 ≤ ↑(J s u) * Real.exp (-num (4 * t + 3) 0 / ↑(if ty = 1 then 4 else 2)) -/ positivity)
lemma I_comm (s u) : I s u = I u s := by rw [I, I, edge_comm]
lemma wq_comm (s u) : wq s u = wq u s := by simp only [wq, J, layer, I_comm, max_comm, min_comm]
lemma Fr_comm (i j) : Fr i j = Fr j i := by simp only [Fr, F, fa, fb, max_comm, min_comm]
lemma Nr_comm (i j) : Nr i j = Nr j i := by rw [Nr, wq_comm, Fr_comm, Nr]
lemma F_ball {i j} : Ball (F i j) (Fr i j) := .self _
lemma V_ball [Arg 1] {k i j} : Ball (V k i j) (Vr k i j) := .self _
lemma mps_case (h : ty ≠ 1) : nw = q ∧ q0 = q ∧ J = I := by simp [nw, q, J, h, funext_iff]
lemma wq_zero (h : ty ≠ 1) {s u} (g : I s u = 0) : wq s u = 0 := by simp [wq, mps_case h, g]
lemma kind_case [Arg 1] : (kd = 2 → nr = n1) ∧ (kd ≠ 2 → nr = n) ∧ (jb = 0 → nc = x) ∧ (jb ≠ 0 → nc = n) ∧ (kd = 4 → nf = q+2) ∧ (kd ≠ 4 → nf = 1) ∧
    (ty = 1 → xx = zb*za ∧ ∀ s, size s = zb*za) ∧ (ty ≠ 1 → xx = x ∧ ∀ s, size s = cnt s) := by simp +contextual [nr, nc, nf, xx, size]
lemma kd_eq [Arg 1] : kd = 4*ty+jb := rfl
lemma type_case : (ty = 1 → nw = n1*z) ∧ (ty ≠ 1 → nw = q) := by simp +contextual [nw]

variable [Ok]
lemma w_unit {s u} (h : s < nw) (g : u < nw) : Ball (w s u) (wq s u) ∧ |wq s u| ≤ 1 := by
  unfold w wq; split
  --> h✝ : J s u = 0  ⊢ Ball 4611686018427387904 √(↑(J s u) * lam) ∧ |√(↑(J s u) * lam)| ≤ 1
  · simp [*, Ball.zero]
  --> h✝ : ¬J s u = 0  ⊢ Ball (ball √(↑(J s u) * lam)) √(↑(J s u) * lam) ∧ |√(↑(J s u) * lam)| ≤ 1
  · exact Ball.ball (by grw [abs_of_nonneg (Real.sqrt_nonneg _), Ok.small s h u g, Real.sqrt_one])
lemma W_unit {s u} (h : s < nw) (g : u < nw) : Ball (W s u) (wq s u^2) ∧ |wq s u^2| ≤ 1 := by
  unfold W; split
  --> h✝ : J s u = 0  ⊢ Ball 4611686018427387904 (wq s u ^ 2) ∧ |wq s u ^ 2| ≤ 1
  · simp [*, wq, Ball.zero]
  --> h✝ : ¬J s u = 0  ⊢ Ball (ball (↑(J s u) * lam)) (wq s u ^ 2) ∧ |wq s u ^ 2| ≤ 1
  · rw [← wq_sq]; /-> ⊢ Ball (ball (wq s u ^ 2)) (wq s u ^ 2) ∧ |wq s u ^ 2| ≤ 1 -/ exact Ball.ball (by grw [abs_pow, (w_unit h g).2, one_pow])

open Lean Meta Elab Tactic in
elab "hyp" : tactic => liftMetaTactic fun g => do (← getLocalHyps).reverse.firstM fun h => withReducible (g.apply h)
syntax "side" : tactic
macro_rules | `(tactic| side) => `(tactic| first | with_reducible assumption | (have := Ok.even; (try have := kd_eq); omega) | (with_reducible first
  | hyp | apply Eq.refl | apply lay.lab_lt | apply lay.mem_lt | apply fa_lt | apply fb_lt | apply block_lt | apply quot_lt | apply rem_lt) <;> (first | done | side) | fail)

open Lean Meta Elab Tactic in
elab "ball_step" : tactic => withMainContext do
  let e := (← instantiateMVars (← getMainTarget)).consumeMData
  let use (n : Name) : TacticM Unit := do evalTactic (← `(tactic| with_reducible apply $(mkCIdent n)))
  let head (e : Expr) := e.getAppFn.constName
  if e.isAppOf ``Row then use ``row_cast; use ((head (e.getArg! 2)).appendAfter "_row")
  else if e.isAppOf ``And then use ((head ((e.getArg! 0).getArg! 0)).appendAfter "_unit")
  else if !e.isAppOf ``Ball then throwError "side condition {e}" else
  let n := head (e.getArg! 0)
  if n == ``OfNat.ofNat then return ← use (if (e.getArg! 0).nat? == some (2^62) then ``Ball.zero else ``ball_one)
  for m in [n.appendAfter "_ball", n.appendAfter "_dot", n.updatePrefix ``Ball] do if (← getEnv).contains m then return ← use m
  if (← getEnv).contains (n.appendAfter "_unit") then use ``of_unit else evalTactic (← `(tactic| rw [$(mkCIdent n):ident]))

open Lean Meta Elab Tactic in
/-- Follows the program to find the number that a ball or a row contains. -/
elab "ball_run" "[" l:Parser.Tactic.simpLemma,* "]" : tactic => do
  let g :: rest ← getGoals | failure
  let mut todo := [g]
  for _ in [0:9999] do
    let g :: r := todo | break
    todo := r
    if (← g.isAssigned) || !(← g.withContext do isProp (← g.getType)) then continue
    let [g] ← evalTacticAt (← `(tactic| (simp +contextual -failIfUnchanged (disch := side) only [@kind_case, type_case, lay.lab_mem, block_div, block_mod, unfold_fold, ↓if_pos, ↓if_neg, Nat.reduceAdd, $l,*] <;> intros))) g | continue
    let ball := ((← instantiateMVars (← g.getType)).find? fun e => e.isConstOf ``Ball || e.isConstOf ``Row).isSome
    todo := (← evalTacticAt (← if ball then `(tactic| first | hyp | ball_step) else `(tactic| side)) g) ++ r
  setGoals rest

macro "ball" "[" l:Lean.Parser.Tactic.simpLemma,* "]" : tactic => `(tactic| ((with_reducible first | apply Ball.eq | apply row_eq); ball_run [$l,*]))

lemma N_ball {i j} (h : ty ≠ 1) (hi : i < n) (hj : j < n) : Ball (N i j) (Nr i j) := by ball []; /-> ⊢ wq (lab i) (lab j) * Fr i j = Nr i j -/ rfl
lemma Fr_zero {i j} (h : ty ≠ 1) (hi : i < n) (hj : j < n) (e : wq (lab i) (lab j) = 0) : Fr i j = 0 := by
  have := wq_sq (lab i) (lab j)
  --> this : wq (lab i) (lab j) ^ 2 = ↑(J (lab i) (lab j)) * lam
  simp [e, lam, mps_case h] at this
  --> this : I (lab i) (lab j) = 0
  simp (disch := side) only [Fr, F, Fs, unfold_fold]
  --> ⊢ mid (point (if I (lab (max i j)) (lab (min i j)) = 0 then 4611686018427387904 else point (scale 16 (mul (w (lab (max i j)) (lab (min i j))) (point (S1 (fac 0 (max i j)) (fac 1 (min i j)) r)))))) = 0
  rw [if_pos (by rcases le_total i j with h | h <;> simp [*, I_comm (lab j)])]; /-> ⊢ mid (point 4611686018427387904) = 0 -/ norm_num [point, mid]

def Bm (j : ℕ) : Ker := fun s u i k => if 0 < j then wq s u*wq s (lab i)*wq u (lab k)*Nr i k else if lab i = s then if lab k = u then Fr i k else 0 else 0
def Em (j) := A3 q n (Bm (j-1)) (Bm j)
lemma Bm_symm {j} : Symm (Bm j) := fun s u i k => by rw [Bm, Bm, wq_comm u s, Nr_comm k, Fr_comm k]; /-> ⊢ (if 0 < j then wq s u * wq s (lab i) * wq u (lab k) * Nr i k else if lab i = s then if lab k = u then Fr i k else 0 else 0) = if 0 < j then wq s u * wq u (lab k) * wq s (lab i) * Nr i k else if lab k = u then if lab i = s then Fr i k else 0 else 0 -/ split_ifs <;> ring

lemma blk_congr {s} {n m lab} {f g : ℕ → ℝ} (e : n = m) (h : ∀ i, i ∈ blk n lab s → i < n → lab i = s → f i = g i) : ∑ i ∈ blk n lab s, f i = ∑ i ∈ blk m lab s, g i :=
  e ▸ sum_congr rfl fun i g => h i g (mem_blk.1 g).1 (mem_blk.1 g).2
lemma range_congr {n m} {f g : ℕ → ℝ} (e : n = m) (h : ∀ i < m, f i = g i) : ∑ i ∈ range n, f i = ∑ i ∈ range m, g i := sum_congr (e ▸ rfl) fun i g => h i (mem_range.1 g)
attribute [scoped congr] blk_congr range_congr

/-- Turns conditions on labels into sums over blocks. -/
macro "blocks" "[" l:Lean.Parser.Tactic.simpLemma,* "]" : tactic => `(tactic| simp +contextual (disch := side) only [@kind_case, ite_mul, mul_ite, zero_mul, mul_zero, sum_ite_irrel, sum_const_zero, ite_self,
  sum_blk _ lab, lay.fiber, lay.sum, lay.sum_cnt, lay.of_blk, lay.a, if_true, if_false, Nat.reduceLT, Nat.reduceSub, $l,*])

macro "einsym" "[" l:Lean.Parser.Tactic.simpLemma,* "]" : tactic => `(tactic| (try simp +contextual (maxSteps := 9999999) only [sq, mul_sum, sum_mul, sum_div, $l,*]) <;>
  first | reorder try simp only [Nr, wq_comm, Fr_comm] | fail)

variable [Arg 1]
lemma job_spec (h : job = 1) (hj : jb ≠ 3) : Low c ∧ ∀ [Arg 2], k < K → vec = 0 := by
  facts [job, hj, if_false, tot] h
  --> h : ∑ i ∈ range K, vec = 0 ∧ 0 < K ∧ 0 < num c 2 ∧ num c 1 * rho c 0 ^ 2 ≤ (theta c 0 - num c 2) * (1 - num c 0)
  exact ⟨h.2, fun g => (sum_eq_zero_iff_of_nonneg fun _ _ => by rw [@vec.eq_1, if_neg hj]; exact Nat.cast_nonneg _).1 h.1 k (mem_range.2 g)⟩

lemma job_few (h : job = 1) (ht : ty < 2 ∧ jb ≠ 3) {P : ℕ → Prop} (g : ∀ _ : Arg 2, k < K → few = 1 → P k) : ∀ k < count c, P k := fun u hu =>
  let _ : Arg 2 := ⟨u⟩
  g _ hu (by simpa [vec, ht] using (job_spec h ht.2).2 hu)

lemma few_spec [Arg 2] (h : few = 1) (hk : k < K) (hd : kd < 3 ∨ kd = 4) (Y : ℕ → ℕ → ℕ → ℝ) {A B : ℕ → ℝ} {E}
    (hY : ∀ s < 2, Row S9n S9R (df (if kd ≠ 4 then s*nf else q+1-s)) (nr*nc) fun a => Y s (a/nc) (a%nc))
    (hA : ∀ u, let P s := f u*∑ i ∈ range nr, ∑ j ∈ range nc, Vr u i j*Y s i j; A u = P 0 ∧ B u = P 1) (hE : E ≤ e) : Fit c A B E k := by
  have f0 (u) : 0 ≤ f u := by unfold f; /-> ⊢ 0 ≤ ↑(if kd ≠ 2 then 1 else if sg u = sg k then 2 else 0) -/ positivity
  have fk : f k ≠ 0 := by simp only [f, if_true]; /-> ⊢ ↑(if kd ≠ 2 then 1 else 2) ≠ 0 -/ positivity
  have b (s) (hs : s < 2) (u) (hu : u < K) : ∃ a, Ball (G s u) a ∧ f u*∑ i ∈ range nr, ∑ j ∈ range nc, Vr u i j*Y s i j = f u*a := by
    unfold G; split
    --> h✝ : f u = 0
    --> ⊢ ∃ a, Ball 4611686018427387904 a ∧ f u * ∑ i ∈ range nr, ∑ j ∈ range nc, Vr u i j * Y s i j = f u * a
    · exact ⟨0, .zero, by simp [*]⟩
    --> h✝ : ¬f u = 0  ⊢ ∃ a, Ball (S9 (vf u) (df (if kd ≠ 4 then s * nf else q + 1 - s)) l) a ∧ …
    rw [← sum_grid]
    --> ⊢ ∃ a, … ∧ f u * ∑ t ∈ range (nr * nc), Vr u (t / nc) (t % nc) * Y s (t / nc) (t % nc) = f u * a
    exact ⟨_, S9_dot (vf_row hd hu fun _ _ => V_ball) (hY s hs), rfl⟩
  choose! a b using b
  --> a : ℕ → ℕ → ℝ;  b : ∀ s < 2, ∀ u < K, Ball (G s u) (a s u) ∧ … = f u * a s u
  have i (u) (hu : u < count c) := And.intro ((hA u).1.trans (b 0 two_pos u hu).2) ((hA u).2.trans (b 1 one_lt_two u hu).2)
  --> i : ∀ u < count c, A u = f u * a 0 u ∧ B u = f u * a 1 u
  have b0 (u) (hu : u < count c) := (b 0 two_pos u hu).1
  --> b0 : ∀ u < count c, Ball (G 0 u) (a 0 u)
  have b1 (u) (hu : u < count c) := (b 1 one_lt_two u hu).1
  --> b1 : ∀ u < count c, Ball (G 1 u) (a 1 u)
  facts [few, ritz, p, y] h
  --> h : (∀ u < K, f u * (dist (G 0 u) (theta c k * mid (G 1 u)) + |theta c k| * err (G 1 u)) ≤ num c 1 * rho c k * rho c u) ∧ 0 < rho c k ∧ num c 0 < 1 ∧ 0 ≤ num c 1 ∧ ∑ u ∈ range K, f u * dist (G 1 u) (if u = k then 1 / f k else 0) * |rho c u| ≤ num c 0 * rho c k ∧ e - f k * (2 * theta c k * mid (G 0 k) - 2 * |theta c k| * err (G 0 k) - theta c k ^ 2 * above (G 1 k)) ≤ rho c k ^ 2
  obtain ⟨h1, h2, h3, h4, h5, h6⟩ := h
  --> h1 : ∀ u < K, f u * (dist (G 0 u) (theta c k * mid (G 1 u)) + |theta c k| * err (G 1 u)) ≤ num c 1 * rho c k * rho c u
  --> h2 : 0 < rho c k;  h3 : num c 0 < 1;  h4 : 0 ≤ num c 1
  --> h5 : ∑ u ∈ range K, f u * dist (G 1 u) (if u = k then 1 / f k else 0) * |rho c u| ≤ num c 0 * rho c k
  --> h6 : e - f k * (2 * theta c k * mid (G 0 k) - 2 * |theta c k| * err (G 0 k) - theta c k ^ 2 * above (G 1 k)) ≤ rho c k ^ 2
  refine ⟨⟨h2, h3, h4⟩, h5.trans' (sum_le_sum fun u hu => ?_), fun u hu => ?_, ?_⟩
  --> u : ℕ;  hu : u ∈ range (count c)
  --> ⊢ |B u - if u = k then 1 else 0| * rho c u ≤ f u * dist (G 1 u) (if u = k then 1 / f k else 0) * |rho c u|
  · have := f0 u; rw [mem_range] at hu
    --> hu : u < count c;  this : 0 ≤ f u
    grw [(i u hu).2, ← (b1 u hu).dist, ← abs_of_nonneg this, ← abs_mul, ← le_abs_self (rho c u), abs_of_nonneg this]
    --> ⊢ |f u * a 1 u - if u = k then 1 else 0| * rho c u ≤ |f u * (a 1 u - if u = k then 1 / f k else 0)| * rho c u
    split <;> simp [*, mul_sub]
  --> u : ℕ;  hu : u < count c  ⊢ |A u - theta c k * B u| ≤ num c 1 * rho c k * rho c u
  · have := f0 u
    --> this : 0 ≤ f u
    grw [(i u hu).1, (i u hu).2, ← h1 u hu, ← (b0 u hu).dist, ← show |_| ≤ _ from b1 u hu, ← abs_mul, ← abs_sub, mul_left_comm, ← mul_sub, abs_mul, abs_of_nonneg this]
    --> ⊢ f u * |a 0 u - theta c k * a 1 u| ≤ f u * |a 0 u - theta c k * mid (G 1 u) - theta c k * (a 1 u - mid (G 1 u))|
    apply le_of_eq; /-> ⊢ f u * |a 0 u - theta c k * a 1 u| = … -/ ring_nf
  --> ⊢ E - 2 * theta c k * A k + theta c k ^ 2 * B k ≤ rho c k ^ 2
  · have := f0 k
    --> this : 0 ≤ f k
    grw [(i k hk).1, (i k hk).2, ← h6, hE, ← (b1 k hk).above, ← show |_| ≤ _ from b0 k hk, mul_assoc 2 |_|, ← abs_mul, ← neg_le_abs]; /-> ⊢ e - 2 * theta c k * (f k * a 0 k) + theta c k ^ 2 * (f k * a 1 k) ≤ e - f k * (2 * theta c k * mid (G 0 k) - 2 * -(theta c k * (a 0 k - mid (G 0 k))) - theta c k ^ 2 * a 1 k) -/ linarith

def Phi (H X : ℕ → ℕ → ℝ) (i j) := ∑ a ∈ range n, ∑ b ∈ blk n lab (lab a), H i a*H j b*X a (pos b)
lemma EX_spec [Arg 2] (hj : jb = 0) (s H X) (hs : s < nf) (hF : ∀ i j, i < n → j < n → Ball (Ff s i j) (H i j)) (hX : ∀ i < n, Row S6n S6R (xa i) x (X i))
    (i b) (hi : i < n) : Ball (EX s i b) (if b < cnt (lab i) then Phi H X i (mem (lab i) b) else 0) := by
  ball []; blocks [Phi]; congr 1; /-> ⊢ ∑ i_1 ∈ range n, H i i_1 * ∑ i_2 ∈ blk n lab (lab i_1), X i_1 (pos i_2) * H (mem (lab i) b) i_2 = ∑ a ∈ range n, ∑ b_1 ∈ blk n lab (lab a), H i a * H (mem (lab i) b) b_1 * X a (pos b_1) -/ einsum []
end Numerics.Tool

end
end

section -- A.Small

/-! The three channels of a small MPS. -/
noncomputable section
namespace Numerics.Tool
open Finset
set_option maxHeartbeats 400000
variable [Arg 0] [Ok]

def diagv (X : ℕ → ℕ → ℝ) (s i j) := if lab i = s then if lab j = s then X i j else 0 else 0
def rowv (X : ℕ → ℕ → ℝ) (s i j) := if lab i = s then X i j else 0
def Psi (X : ℕ → ℕ → ℝ) (i j) := wq (lab i) (lab j)*∑ a ∈ range n, Nr i a*∑ b ∈ range n, wq (lab a) (lab b)*X a b*Nr j b
lemma ap_diagv (X) : ap3 q n (Bm 0) (Bm 0) (diagv fun i j => X i (pos j)) = diagv (Phi Fr X) := by ext; blocks [ap3, Bm, diagv, Phi]; /-> x✝² x✝¹ x✝ : ℕ  ⊢ (if lab x✝ = x✝² then if lab x✝¹ = x✝² then ∑ i ∈ range n, ∑ x ∈ blk n lab (lab i), Fr x✝¹ i * Fr x✝ x * X i (pos x) else 0 else 0) = if lab x✝¹ = x✝² then if lab x✝ = x✝² then ∑ i ∈ range n, ∑ x ∈ blk n lab (lab i), Fr x✝¹ i * Fr x✝ x * X i (pos x) else 0 else 0 -/ split_ifs <;> rfl
lemma ap_rowv (X) : ap3 q n (Bm 0) (Bm 1) (rowv X) = rowv (Psi X) := by ext; blocks [ap3, Bm, rowv, Psi, Nr]; congr 1; /-> x✝² x✝¹ x✝ : ℕ  ⊢ ∑ i ∈ range n, ∑ x ∈ range n, Fr x✝¹ i * (wq x✝² (lab i) * wq x✝² (lab x✝) * wq (lab i) (lab x) * (wq (lab x✝) (lab x) * Fr x✝ x)) * X i x = wq x✝² (lab x✝) * ∑ i ∈ range n, wq x✝² (lab i) * Fr x✝¹ i * ∑ b ∈ range n, wq (lab i) (lab b) * X i b * (wq (lab x✝) (lab b) * Fr x✝ b) -/ einsum []

variable [Arg 1] (ht : ty = 0) (h : job = 1)
include ht h
lemma small0 (hj : jb = 0) : Chan c (Em 0) := by
  refine chan3 Bm_symm Bm_symm _ _ (fun k => ap_diagv (Vr k)) (job_few h (by omega) fun _ hk g => ?_)
  --> x✝ : Arg 2;  hk : k < K;  g : few = 1
  --> ⊢ Fit c (fun u => ip3 q n (diagv fun i j => Vr u i (pos j)) (diagv (Phi Fr (Vr k)))) (fun u => ip3 q n (diagv fun i j => Vr u i (pos j)) (diagv fun i j => Vr k i (pos j))) (ip3 q n (diagv (Phi Fr (Vr k))) (diagv (Phi Fr (Vr k)))) k
  have b := EX_spec hj 0 Fr (Vr k) (by simp [nf, kd, *]) (by intros; ball []; rfl) (by intros; ball []; /-> i✝ : ℕ;  a✝ : i✝ < n  ⊢ ∀ t < x, Vr k i✝ t = Vr k i✝ t -/ simp)
  --> b : ∀ (i b : ℕ), i < n → Ball (EX 0 i b) (if b < cnt (lab i) then Phi Fr (Vr k) i (mem (lab i) b) else 0)
  refine few_spec g hk (by side) (fun s i b => if b < cnt (lab i) then if s = 0 then Phi Fr (Vr k) i (mem (lab i) b) else Vr k i b else 0) (fun s hs => ?_) (fun u => ?_) ?_
  --> s : ℕ;  hs : s < 2
  --> ⊢ Row S9n S9R (df (if kd ≠ 4 then s * nf else q + 1 - s)) (nr * nc) fun a => if a % nc < cnt (lab (a / nc)) then if s = 0 then Phi Fr (Vr k) (a / nc) (mem (lab (a / nc)) (a % nc)) else Vr k (a / nc) (a % nc) else 0
  · interval_cases s <;> ball [mul_one] <;> simp [nc, kd, ht, hj]
  --> u : ℕ
  --> ⊢ have P := fun s => f u * ∑ i ∈ range nr, ∑ j ∈ range nc, Vr u i j * if j < cnt (lab i) then if s = 0 then Phi Fr (Vr k) i (mem (lab i) j) else Vr k i j else 0; … = P 0 ∧ … = P 1
  · blocks [ip3, diagv]; simp [f, kd, ht, hj]
  --> ⊢ ip3 q n (diagv (Phi Fr (Vr k))) (diagv (Phi Fr (Vr k))) ≤ e
  · simp (disch := side) only [e, if_neg]; apply Ball.above; ball []
    --> ⊢ (∑ t ∈ range (n * x), (if t % x < cnt (lab (t / x)) then Phi Fr (Vr k) (t / x) (mem (lab (t / x)) (t % x)) else 0) * if t % x < cnt (lab (t / x)) then Phi Fr (Vr k) (t / x) (mem (lab (t / x)) (t % x)) else 0) = …
    blocks [ip3, diagv, nc, hj, ↓sum_blocks, block_div, block_mod]

lemma small1 (hj : jb = 1) : Chan c (Em 1) := by
  refine chan3 Bm_symm Bm_symm _ _ (fun k => ap_rowv (Vr k)) (job_few h (by omega) fun _ hk g => ?_)
  --> x✝ : Arg 2;  hk : k < K;  g : few = 1
  --> ⊢ Fit c (fun u => ip3 q n (rowv (Vr u)) (rowv (Psi (Vr k)))) (fun u => ip3 q n (rowv (Vr u)) (rowv (Vr k))) (ip3 q n (rowv (Psi (Vr k))) (rowv (Psi (Vr k)))) k
  have b (i j) (hi : i < n) (hj : j < n) : Ball (E1 i j) (Psi (Vr k) i j) := by ball []; /-> ⊢ (if I (lab i) (lab j) = 0 then 0 else wq (lab i) (lab j) * ∑ t ∈ range n, Nr i t * ∑ t_1 ∈ range n, wq (lab t) (lab t_1) * Vr k t t_1 * Nr j t_1) = Psi (Vr k) i j -/ simp +contextual [Psi, wq_zero, ht]
  refine few_spec g hk (by side) (fun s => if s = 0 then Psi (Vr k) else Vr k) (fun s hs => ?_) (fun u => ?_) ?_
  --> s : ℕ;  hs : s < 2
  --> ⊢ Row S9n S9R (df (if kd ≠ 4 then s * nf else q + 1 - s)) (nr * nc) fun a => (if s = 0 then Psi (Vr k) else Vr k) (a / nc) (a % nc)
  · interval_cases s <;> ball [mul_one] <;> simp [nc, kd, ht, hj]
  --> u : ℕ
  --> ⊢ have P := fun s => f u * ∑ i ∈ range nr, ∑ j ∈ range nc, Vr u i j * (if s = 0 then Psi (Vr k) else Vr k) i j; … = P 0 ∧ ip3 q n (rowv (Vr u)) (rowv (Vr k)) = P 1
  · blocks [ip3, rowv]; /-> ⊢ ∑ i ∈ range n, ∑ x ∈ range n, Vr u i x * Psi (Vr k) i x = f u * ∑ i ∈ range n, ∑ x ∈ range n, Vr u i x * Psi (Vr k) i x ∧ ∑ i ∈ range n, ∑ x ∈ range n, Vr u i x * Vr k i x = f u * ∑ i ∈ range n, ∑ i_1 ∈ range n, Vr u i i_1 * (if 1 = 0 then Psi (Vr k) else Vr k) i i_1 -/ simp [f, nr, nc, kd, ht, hj]
  --> ⊢ ip3 q n (rowv (Psi (Vr k))) (rowv (Psi (Vr k))) ≤ e
  · simp (disch := side) only [e, if_neg]; apply Ball.above; ball []
    --> ⊢ ∑ t ∈ range (n * n), Psi (Vr k) (t / n) (t % n) * Psi (Vr k) (t / n) (t % n) = …
    blocks [ip3, rowv, sum_blocks, block_div, block_mod, nc, hj, Nat.reduceEqDiff]
end Numerics.Tool

end
end

section -- A.Resid


/-! The linear algebra of large tools. -/
noncomputable section
namespace Numerics
open Finset Matrix
set_option maxHeartbeats 400000
variable {S T : Type} [Fintype S] [Fintype T] [DecidableEq S] [DecidableEq T]

lemma quad_le {ι} {s : Finset ι} {A : ι → ι → ℝ} {e} (he : 0 ≤ e) (h : ∑ i ∈ s, ∑ j ∈ s, A i j^2 ≤ e^2) (y : ι → ℝ) : ∑ i ∈ s, ∑ j ∈ s, y i*y j*A i j ≤ e*∑ i ∈ s, y i^2 := by
  apply le_of_sq_le_sq _ (by positivity)
  --> ⊢ (∑ i ∈ s, ∑ j ∈ s, y i * y j * A i j) ^ 2 ≤ (e * ∑ i ∈ s, y i ^ 2) ^ 2
  grw [← sum_product', sum_mul_sq_le_sq_mul_sq, mul_pow e, ← h]
  --> ⊢ (∑ i ∈ s ×ˢ s, (y i.1 * y i.2) ^ 2) * ∑ i ∈ s ×ˢ s, A i.1 i.2 ^ 2 ≤ (∑ i ∈ s, ∑ j ∈ s, A i j ^ 2) * (∑ i ∈ s, y i ^ 2) ^ 2
  simp only [sum_product, mul_pow, ← mul_sum, ← sum_mul]; /-> ⊢ ((∑ i ∈ s, y i ^ 2) * ∑ i ∈ s, y i ^ 2) * ∑ x ∈ s, ∑ x_1 ∈ s, A x x_1 ^ 2 ≤ … -/ linarith

lemma quad_le4 {s : Finset ℕ} {A : ℕ → ℕ → ℝ} {e} (he : 0 ≤ e) (h : ∑ i ∈ s, ∑ j ∈ s, (∑ k ∈ s, A i k*A j k)^2 ≤ e^4) (y : ℕ → ℝ) :
    ∑ i ∈ s, ∑ j ∈ s, y i*y j*A i j ≤ e*∑ i ∈ s, y i^2 := by
  have : ∑ j ∈ s, (∑ i ∈ s, y i*A i j)^2 ≤ e^2*∑ i ∈ s, y i^2 := (quad_le (sq_nonneg e) (h.trans_eq (by ring)) y).trans_eq' (by einsum [])
  apply le_of_sq_le_sq _ (by positivity)
  --> ⊢ (∑ i ∈ s, ∑ j ∈ s, y i * y j * A i j) ^ 2 ≤ (e * ∑ i ∈ s, y i ^ 2) ^ 2
  grw [show ∑ i ∈ s, ∑ j ∈ s, y i*y j*A i j = ∑ j ∈ s, y j*∑ i ∈ s, y i*A i j by einsum [], sum_mul_sq_le_sq_mul_sq, this]; /-> ⊢ (∑ i ∈ s, y i ^ 2) * (e ^ 2 * ∑ i ∈ s, y i ^ 2) ≤ (e * ∑ i ∈ s, y i ^ 2) ^ 2 -/ linarith

lemma block_bound (D : ℕ → S → ℝ) (n h) : √(∑ i ∈ range (n*h), ∑ j ∈ range (n*h), (D i ⬝ᵥ D j)^2) ≤
    ∑ a ∈ range n, √(∑ i ∈ range h, ∑ j ∈ range h, (D (a*h+i) ⬝ᵥ D (a*h+j))^2) := by
  have e (D : ℕ → S → ℝ) (s) : √(∑ i ∈ s, ∑ j ∈ s, (D i ⬝ᵥ D j)^2) = ‖∑ i ∈ s, WithLp.toLp 2 fun x : S × S => D i x.1*D i x.2‖ := by
    simp [EuclideanSpace.norm_eq, Fintype.sum_prod_type]; congr 1; /-> ⊢ ∑ i ∈ s, ∑ j ∈ s, (D i ⬝ᵥ D j) ^ 2 = ∑ x, ∑ x_1, (∑ x_2 ∈ s, D x_2 x * D x_2 x_1) ^ 2 -/ einsum [dotProduct]
  simp only [e]; rw [sum_blocks]; /-> ⊢ ‖∑ i ∈ range n, ∑ j ∈ range h, WithLp.toLp 2 fun x => D (i * h + j) x.1 * D (i * h + j) x.2‖ ≤ ∑ x ∈ range n, ‖∑ i ∈ range h, WithLp.toLp 2 fun x_1 => D (x * h + i) x_1.1 * D (x * h + i) x_1.2‖ -/ apply norm_sum_le

def fro (A : Matrix S T ℝ) := ∑ i, ∑ j, A i j^2

lemma big_res {B X : Matrix S S ℝ} {U M : Matrix S T ℝ} {G : Matrix T T ℝ} {c k : T → ℝ} {e d : ℝ} (hc : ∀ a, 0 < c a) (hB : Bᵀ = B)
    (hM : M = B*(U*diagonal c)) (hG : G = (U*diagonal c)ᵀ*(U*diagonal c)) (hX : X = B*Bᵀ - (M - (1/2 : ℝ) • (U*Gᵀ))*Uᵀ - U*(M - (1/2 : ℝ) • (U*Gᵀ))ᵀ)
    (he : ∀ D : Matrix S S ℝ, X = D*Dᵀ → √(fro X) ≤ e) (hd : fro (G - diagonal c^2) ≤ d)
    (k1 : ∀ a, nsq ((M - U*diagonal c*diagonal c)ᵀ a) ≤ k a) (k2 : ∀ a, nsq ((M - U*Gᵀ)ᵀ a) ≤ k a) :
    fro (B*Bᵀ - U*diagonal c*(U*diagonal c)ᵀ) ≤ e^2 + ∑ a, 4*k a*(1+√e/c a+√d/c a^2) := by
  obtain ⟨D, P, hD, hP, h1, h2, h3⟩ : ∃ (D : Matrix S S ℝ) (P : _), Dᵀ = D ∧ P = (1/2 : ℝ) • (M - U*diagonal c*diagonal c + (M - U*Gᵀ)) ∧ X = D*Dᵀ ∧
      X*U*diagonal c = D*(M - U*Gᵀ) ∧ B*Bᵀ - U*diagonal c*(U*diagonal c)ᵀ = X + P*Uᵀ + (P*Uᵀ)ᵀ := by
    refine ⟨B - U*diagonal c*Uᵀ, _, ?_, rfl, ?_, ?_, ?_⟩ <;>
    simp only [hX, hM, hG, hB, transpose_mul, transpose_add, transpose_sub, transpose_smul, transpose_transpose, diagonal_transpose, Matrix.mul_assoc, Matrix.mul_sub,
      Matrix.sub_mul, Matrix.add_mul, Matrix.mul_add, Matrix.mul_smul, Matrix.smul_mul] <;> module
  --> D : Matrix S S ℝ;  P : Matrix S T ℝ;  hD : Dᵀ = D
  --> hP : P = (1 / 2) • (M - U * diagonal c * diagonal c + (M - U * Gᵀ));  h1 : X = D * Dᵀ
  --> h2 : X * U * diagonal c = D * (M - U * Gᵀ)
  --> h3 : B * Bᵀ - U * diagonal c * (U * diagonal c)ᵀ = X + P * Uᵀ + (P * Uᵀ)ᵀ
  obtain ⟨e0, he⟩ := Real.sqrt_le_iff.1 (he D h1)
  --> e0 : 0 ≤ e;  he : fro X ≤ e ^ 2
  generalize M - U*Gᵀ = K, M - U*diagonal c*diagonal c = L at k1 k2 hP h2
  --> K L : Matrix S T ℝ;  k1 : ∀ (a : T), nsq (Lᵀ a) ≤ k a;  k2 : ∀ (a : T), nsq (Kᵀ a) ≤ k a
  --> hP : P = (1 / 2) • (L + K);  h2 : X * U * diagonal c = D * K
  have p (a) : nsq (Pᵀ a) ≤ k a := by
    grw [← add_halves (k a)]; nth_grw 1 [← k1, ← k2]
    --> ⊢ nsq (Pᵀ a) ≤ nsq (Lᵀ a) / 2 + nsq (Kᵀ a) / 2
    simp only [nsq, sum_div, ← sum_add_distrib, hP]; gcongr with i; simp; /-> i : S;  a✝ : i ∈ univ  ⊢ (2⁻¹ * L i a + 2⁻¹ * K i a) ^ 2 ≤ L i a ^ 2 / 2 + K i a ^ 2 / 2 -/ linarith [sq_nonneg (K i a - L i a)]
  have a (a) : Pᵀ a ⬝ᵥ (X*U)ᵀ a ≤ k a*(√e/c a) := by
    have := (nsq_nonneg _).trans (p a)
    --> this : 0 ≤ k a
    have q (y) : nsq (D *ᵥ y) ≤ e*nsq y := (quad_le e0 he y).trans_eq' (by rw [← hD]; /-> y : S → ℝ  ⊢ ∑ i, ∑ j, y i * y j * X i j = nsq (Dᵀ *ᵥ y) -/ einsum [h1, nsq, mulVec, dotProduct, mul_apply, transpose_apply])
    rw [mul_div, le_div_iff₀ (hc a), show _*c a = Pᵀ a ⬝ᵥ (D*K)ᵀ a by einsum [← h2, dotProduct, transpose_apply, mul_diagonal]]
    --> ⊢ Pᵀ a ⬝ᵥ (D * K)ᵀ a ≤ k a * √e
    refine le_of_sq_le_sq ((sum_mul_sq_le_sq_mul_sq ..).trans (show nsq (Pᵀ a)*nsq (D *ᵥ Kᵀ a) ≤ _ from ?_)) (by positivity)
    --> ⊢ nsq (Pᵀ a) * nsq (D *ᵥ Kᵀ a) ≤ (k a * √e) ^ 2
    have := nsq_nonneg (D *ᵥ Kᵀ a)
    --> this : 0 ≤ nsq (D *ᵥ Kᵀ a)
    grw [p, q, k2, mul_pow, Real.sq_sqrt e0]; /-> ⊢ k a * (e * k a) ≤ k a ^ 2 * e -/ linarith
  have b (i) : ∑ j, (P*Uᵀ) i j^2 - ∑ a, P i a^2 ≤ √d*∑ a, (P i a/c a)^2 := by
    refine (quad_le d.sqrt_nonneg (hd.trans (Real.sqrt_le_iff.1 le_rfl).2) _).trans_eq' ?_
    --> ⊢ ∑ i_1, ∑ j, P i i_1 / c i_1 * (P i j / c j) * (G - diagonal c ^ 2) i_1 j = …
    simp only [Matrix.sub_apply, mul_sub, sum_sub_distrib]; congr 1
    --> ⊢ ∑ x, ∑ x_1, P i x / c x * (P i x_1 / c x_1) * G x x_1 = ∑ j, (P * Uᵀ) i j ^ 2
    · simp only [hG, ↓mul_diagonal, mul_apply, transpose_apply, sq, mul_sum, sum_mul]; /-> ⊢ ∑ x, ∑ x_1, ∑ i_1, P i x / c x * (P i x_1 / c x_1) * (U i_1 x * c x * (U i_1 x_1 * c x_1)) = ∑ x, ∑ x_1, ∑ i_1, P i i_1 * U x i_1 * (P i x_1 * U x x_1) -/ reorder field_simp [(hc _).ne']
    --> ⊢ ∑ x, ∑ x_1, P i x / c x * (P i x_1 / c x_1) * (diagonal c ^ 2) x x_1 = ∑ a, P i a ^ 2
    · simp [diagonal_pow, diagonal_apply]; /-> ⊢ ∑ x, P i x / c x * (P i x / c x) * c x ^ 2 = ∑ a, P i a ^ 2 -/ reorder field_simp [(hc _).ne']
  have s (Y : Matrix S S ℝ) : fro (X+Y+Yᵀ) ≤ fro X + 4*(∑ i, ∑ j, X i j*Y i j + fro Y) := by
    trans ∑ i, ∑ j, (X i j^2 + 2*(X i j*Y i j + Y i j^2 + X j i*Y j i + Y j i^2))
    --> ⊢ fro (X + Y + Yᵀ) ≤ ∑ i, ∑ j, (X i j ^ 2 + 2 * (X i j * Y i j + Y i j ^ 2 + X j i * Y j i + Y j i ^ 2))
    · unfold fro; gcongr with i _ j; simp; /-> i : S;  a✝¹ : i ∈ univ;  j : S;  a✝ : j ∈ univ  ⊢ (X i j + Y i j + Y j i) ^ 2 ≤ X i j ^ 2 + 2 * (X i j * Y i j + Y i j ^ 2 + X j i * Y j i + Y j i ^ 2) -/ linarith [sq_nonneg (Y i j - Y j i), congr($(show X i j = X j i from h1 ▸ dotProduct_comm ..)*Y j i)]
    --> ⊢ ∑ i, ∑ j, (X i j ^ 2 + 2 * (X i j * Y i j + Y i j ^ 2 + X j i * Y j i + Y j i ^ 2)) ≤ …
    · simp only [fro, sum_add_distrib, ← mul_sum]; rw [sum_comm (f := fun i j => X j i*Y j i), sum_comm (f := fun i j => Y j i^2)]; /-> ⊢ ∑ x, ∑ x_1, X x x_1 ^ 2 + 2 * (∑ x, ∑ x_1, X x x_1 * Y x x_1 + ∑ x, ∑ x_1, Y x x_1 ^ 2 + ∑ y, ∑ x, X y x * Y y x + ∑ y, ∑ x, Y y x ^ 2) ≤ ∑ x, ∑ x_1, X x x_1 ^ 2 + 4 * (∑ i, ∑ j, X i j * Y i j + ∑ i, ∑ j, Y i j ^ 2) -/ linarith
  grw [h3, s, he, show ∑ i, ∑ j, X i j*(P*Uᵀ) i j = ∑ a, Pᵀ a ⬝ᵥ (X*U)ᵀ a by einsum [dotProduct, mul_apply, transpose_apply], sum_le_sum fun i _ => a i,
    fro, sum_le_sum fun i _ => sub_le_iff_le_add'.1 (b i)]
  --> ⊢ e ^ 2 + 4 * (∑ i, k i * (√e / c i) + ∑ i, (∑ a, P i a ^ 2 + √d * ∑ a, (P i a / c a) ^ 2)) ≤ …
  simp only [mul_sum, ← sum_add_distrib]; rw [sum_comm, ← sum_add_distrib, mul_sum]; gcongr 2 with a
  --> a : T;  a✝ : a ∈ univ
  --> ⊢ 4 * (k a * (√e / c a) + ∑ x, (P x a ^ 2 + √d * (P x a / c a) ^ 2)) ≤ 4 * k a * (1 + √e / c a + √d / c a ^ 2)
  grw [show ∑ i, (_+_) = (1+√d/c a^2)*nsq (Pᵀ a) by einsum [nsq, transpose_apply], p]; /-> ⊢ 4 * (k a * (√e / c a) + (1 + √d / c a ^ 2) * k a) ≤ 4 * k a * (1 + √e / c a + √d / c a ^ 2) -/ linarith

variable {A : Matrix S S ℝ}
lemma eig_quad (hA : Aᵀ = A) (d : S → ℝ) (hd : ∀ i, d i ≠ 0) {e : ℝ} (h : ∀ l v, (∀ i, l*v i = d i^2*(A *ᵥ v) i) → e < |l| → ∀ i, v i = 0) (x) :
    |x ⬝ᵥ A *ᵥ x| ≤ e*nsq (x/d) := by
  obtain ⟨u, l, o, a, -, b⟩ := symm_diag (A := diagonal d*A*diagonal d) (by simp [hA, mul_assoc])
  --> u : S → S → ℝ;  l : S → ℝ;  o : ∀ (i j : S), u i ⬝ᵥ u j = if i = j then 1 else 0
  --> a : ∀ (i : S), (diagonal d * A * diagonal d) *ᵥ u i = l i • u i
  --> b : ∀ (m : ℕ) (x : S → ℝ), x ⬝ᵥ (diagonal d * A * diagonal d) ^ m *ᵥ x = ∑ i, (u i ⬝ᵥ x) ^ 2 * l i ^ m
  have p (k) : |l k| ≤ e := not_lt.1 fun c => by
    --> k : S;  c : e < |l k|  ⊢ False
    have := h (l k) (diagonal d *ᵥ u k) (fun i => by have := congrFun (a k) i; simp [-mulVec_mulVec, ← mulVec_mulVec, mulVec_diagonal] at this ⊢; grind only) c
    --> this : ∀ (i : S), (diagonal d *ᵥ u k) i = 0
    simp [mulVec_diagonal, hd] at this; /-> this : ∀ (i : S), u k i = 0 -/ simpa [dotProduct, this] using o k k
  grw [show x ⬝ᵥ _ = _ from .trans ?_ (b 1 (x/d)), show nsq _ = _ from .trans (by simp [nsq_eq]) (b 0 (x/d)), abs_sum_le_sum_abs, mul_sum]
  --> ⊢ ∑ i, |(u i ⬝ᵥ (x / d)) ^ 2 * l i ^ 1| ≤ ∑ i, e * ((u i ⬝ᵥ (x / d)) ^ 2 * l i ^ 0)
  · gcongr with k; grw [abs_mul, pow_one, p]; /-> k : S;  a✝ : k ∈ univ  ⊢ |(u k ⬝ᵥ (x / d)) ^ 2| * e ≤ e * ((u k ⬝ᵥ (x / d)) ^ 2 * l k ^ 0) -/ simp [mul_comm]
  --> ⊢ x ⬝ᵥ A *ᵥ x = (x / d) ⬝ᵥ (diagonal d * A * diagonal d) ^ 1 *ᵥ (x / d)
  · simp only [pow_one, mulVec, dotProduct, mul_diagonal, diagonal_mul, mul_sum, Pi.div_apply]; /-> ⊢ ∑ x_1, ∑ i, x x_1 * (A x_1 i * x i) = ∑ x_1, ∑ i, x x_1 / d x_1 * (d x_1 * A x_1 i * d i * (x i / d i)) -/ reorder field_simp [hd _]

lemma collatz {q n} {B : Ker} {e l : ℝ} (t : ℕ → ℝ) (Y : ℕ → (ℕ → ℝ) → ℝ) (e0 : 0 ≤ e) (y0 : ∀ s y, 0 ≤ Y s y)
    (h : ∀ s < q, ∀ y, ∑ u ∈ range q, Y u (fun a => ∑ i ∈ range n, t i^2*y i*B s u i a) ≤ e*Y s y)
    (g : ∀ s, ∀ i < n, (∀ u a, B s u i a = 0) ∨ ∃ c ≥ 0, ∀ y, y i^2 ≤ c*Y s y) (v) (hv : ∀ x, l*v x = (t x.2.1*t x.2.2)^2*(A3 q n B B *ᵥ v) x) (hl : e < |l|) (x) : v x = 0 := by
  let P (s) (y z : ℕ → ℝ) := ∑ i : Fin n, ∑ j : Fin n, y i*z j*v (s, i, j)
  have l0 := e0.trans_lt hl
  --> l0 : 0 < |l|
  have b (s i j) : ∃ c, ∀ y z : ℕ → ℝ, |v (s, i, j)*(y i*z j)| ≤ c*(Y s y + Y s z) := by
    by_cases z : v (s, i, j) = 0; /-> z : v (s, i, j) = 0 -/ exact ⟨0, by simp [z]⟩
    --> z : ¬v (s, i, j) = 0
    have z := hv _ ▸ mul_ne_zero (abs_pos.1 l0) z
    --> z : (t ↑(s, i, j).2.1 * t ↑(s, i, j).2.2) ^ 2 * (A3 q n B B *ᵥ v) (s, i, j) ≠ 0
    obtain a | ⟨c, c0, a⟩ := g s i i.2 <;> obtain b | ⟨d, d0, b⟩ := g s j j.2
    --> a : ∀ (u a : ℕ), B (↑s) u (↑i) a = 0;  b : ∀ (u a : ℕ), B (↑s) u (↑j) a = 0
    any_goals simp [mulVec, dotProduct, A3, a, b] at z
    --> c : ℝ;  c0 : c ≥ 0;  a : ∀ (y : ℕ → ℝ), y ↑i ^ 2 ≤ c * Y (↑s) y;  d : ℝ;  d0 : d ≥ 0
    --> b : ∀ (y : ℕ → ℝ), y ↑j ^ 2 ≤ d * Y (↑s) y
    --> z : (¬t ↑i = 0 ∧ ¬t ↑j = 0) ∧ ¬∑ i_1, B ↑s ↑i_1.1 ↑i ↑i_1.2.1 * B ↑s ↑i_1.1 ↑j ↑i_1.2.2 * v i_1 = 0
    refine ⟨|v (s, i, j)| * (c+d), fun y z => ?_⟩
    --> y z : ℕ → ℝ  ⊢ |v (s, i, j) * (y ↑i * z ↑j)| ≤ |v (s, i, j)| * (c + d) * (Y (↑s) y + Y (↑s) z)
    rw [abs_mul, mul_assoc]; gcongr
    --> ⊢ |y ↑i * z ↑j| ≤ (c + d) * (Y (↑s) y + Y (↑s) z)
    rw [abs_le]; /-> ⊢ -((c + d) * (Y (↑s) y + Y (↑s) z)) ≤ y ↑i * z ↑j ∧ y ↑i * z ↑j ≤ (c + d) * (Y (↑s) y + Y (↑s) z) -/ constructor <;> nlinarith only [a y, b z, sq_nonneg (y i+z j), sq_nonneg (y i-z j), y0 s y, y0 s z, c0, d0]
  choose c b using b
  --> c : Fin q → Fin n → Fin n → ℝ
  --> b : ∀ (s : Fin q) (i j : Fin n) (y z : ℕ → ℝ), |v (s, i, j) * (y ↑i * z ↑j)| ≤ c s i j * (Y (↑s) y + Y (↑s) z)
  obtain ⟨C, hC⟩ := Finite.exists_le fun s => ∑ i, ∑ j, c s i j
  --> C : ℝ;  hC : ∀ (i : Fin q), ∑ i_1, ∑ j, c i i_1 j ≤ C
  have k (k : ℕ) (s y z) : |P s y z| ≤ (e/|l|)^k*(|C| * (Y s y + Y s z)) := by
    induction k generalizing s y z with
    --> ⊢ |P s y z| ≤ (e / |l|) ^ 0 * (|C| * (Y (↑s) y + Y (↑s) z))
    | zero => have := y0 s y; have := y0 s z; simp only [P]; rw [pow_zero, one_mul]; grw [abs_sum_le_sum_abs, abs_sum_le_sum_abs, ← le_abs_self C, ← hC s]; simp only [sum_mul]; gcongr; rw [mul_comm]; /-> this✝ : 0 ≤ Y (↑s) y;  this : 0 ≤ Y (↑s) z;  i✝ : Fin n;  a✝¹ : i✝ ∈ univ;  i : Fin n;  a✝ : i ∈ univ  ⊢ |v (s, i✝, i) * (y ↑i✝ * z ↑i)| ≤ c s i✝ i * (Y (↑s) y + Y (↑s) z) -/ apply b
    | succ k ih =>
      --> ih : ∀ (s : Fin q) (y z : ℕ → ℝ), |P s y z| ≤ (e / |l|) ^ k * (|C| * (Y (↑s) y + Y (↑s) z))
      --> ⊢ |P s y z| ≤ (e / |l|) ^ (k + 1) * (|C| * (Y (↑s) y + Y (↑s) z))
      obtain ⟨T, hT⟩ : ∃ T : ℕ → (ℕ → ℝ) → ℕ → ℝ, ∀ u y a, ∑ i ∈ range n, t i^2*y i*B s u i a = T u y a := ⟨_, by intros; /-> ⊢ ∑ i ∈ range n, t i ^ 2 * y✝ i * B (↑s) u✝ i a✝ = ?m.867 u✝ y✝ a✝ -/ rfl⟩
      have : l*P s y z = ∑ u, P u (T u y) (T u z) := by
        einsum [← hT, P, mul_left_comm l, hv, mulVec, dotProduct, A3, Fintype.sum_prod_type, sum_range]
      specialize h s s.2
      --> h : ∀ (y : ℕ → ℝ), (∑ u ∈ range q, Y u fun a => ∑ i ∈ range n, t i ^ 2 * y i * B (↑s) u i a) ≤ e * Y (↑s) y
      simp only [hT, sum_range (n := q)] at h
      --> h : ∀ (y : ℕ → ℝ), (∑ i, Y ↑i fun a => T (↑i) y a) ≤ e * Y (↑s) y
      grw [← mul_le_mul_iff_right₀ l0, ← abs_mul, this, abs_sum_le_sum_abs, sum_le_sum fun i _ => ih i (T i y) (T i z), ← mul_sum, ← mul_sum, sum_add_distrib, h, h, pow_succ]
      --> ⊢ (e / |l|) ^ k * (|C| * (e * Y (↑s) y + e * Y (↑s) z)) ≤ |l| * ((e / |l|) ^ k * (e / |l|) * (|C| * (Y (↑s) y + Y (↑s) z)))
      apply le_of_eq; /-> ⊢ (e / |l|) ^ k * (|C| * (e * Y (↑s) y + e * Y (↑s) z)) = |l| * ((e / |l|) ^ k * (e / |l|) * (|C| * (Y (↑s) y + Y (↑s) z))) -/ field_simp
  have := ge_of_tendsto' ((tendsto_pow_atTop_nhds_zero_of_lt_one (by positivity) ((div_lt_one l0).2 hl)).mul_const _) (k · x.1 (Pi.single x.2.1 1) (Pi.single x.2.2 1))
  --> this : |P x.1 (Pi.single (↑x.2.1) 1) (Pi.single (↑x.2.2) 1)| ≤ 0 * (|C| * (Y (↑x.1) (Pi.single (↑x.2.1) 1) + Y (↑x.1) (Pi.single (↑x.2.2) 1)))
  simpa [P, Pi.single_apply, Fin.val_inj] using this

lemma deflate (hA : Aᵀ = A) {P : Matrix T S ℝ} (hP : P*Pᵀ = 1) {e f σ z : ℝ} (hσ : σ = -1 ∨ σ = 1) (hz : 0 < z-f) (h : ∀ x, |x ⬝ᵥ A *ᵥ x| ≤ f*nsq x + (e-f)*nsq (P *ᵥ x)) (y x) :
    σ*(x ⬝ᵥ A *ᵥ x) + P *ᵥ x ⬝ᵥ (((2*y-y^2-1)*e+z) • 1 - ((2*y-y^2)*σ) • (P*A*Pᵀ) - (y^2/(z-f)) • (P*(A*Aᵀ)*Pᵀ - (P*A*Pᵀ)ᵀ*(P*A*Pᵀ))) *ᵥ P *ᵥ x ≤ z*nsq x := by
  have p (a) : P *ᵥ Pᵀ *ᵥ a = a := by simp [hP]
  have t {U V : Type} [Fintype U] [Fintype V] (M : Matrix U V ℝ) (a b) : M *ᵥ a ⬝ᵥ b = a ⬝ᵥ Mᵀ *ᵥ b := by rw [dotProduct_mulVec, vecMul_transpose]
  let Q (x) := x - Pᵀ *ᵥ P *ᵥ x
  have a := abs_le.1 (h (x - y • Pᵀ *ᵥ P *ᵥ x))
  --> a : -(f * nsq (x - y • Pᵀ *ᵥ P *ᵥ x) + (e - f) * nsq (P *ᵥ (x - y • Pᵀ *ᵥ P *ᵥ x))) ≤ (x - y • Pᵀ *ᵥ P *ᵥ x) ⬝ᵥ A *ᵥ (x - y • Pᵀ *ᵥ P *ᵥ x) ∧ (x - y • Pᵀ *ᵥ P *ᵥ x) ⬝ᵥ A *ᵥ (x - y • Pᵀ *ᵥ P *ᵥ x) ≤ f * nsq (x - y • Pᵀ *ᵥ P *ᵥ x) + (e - f) * nsq (P *ᵥ (x - y • Pᵀ *ᵥ P *ᵥ x))
  have b := div_nonneg (nsq_nonneg ((z-f) • Q x - (y*σ) • Q (A *ᵥ Pᵀ *ᵥ P *ᵥ x))) hz.le
  --> b : 0 ≤ nsq ((z - f) • Q x - (y * σ) • Q (A *ᵥ Pᵀ *ᵥ P *ᵥ x)) / (z - f)
  have c := dotProduct_comm (A *ᵥ Pᵀ *ᵥ P *ᵥ x) x
  --> c : A *ᵥ Pᵀ *ᵥ P *ᵥ x ⬝ᵥ x = x ⬝ᵥ A *ᵥ Pᵀ *ᵥ P *ᵥ x
  simp only [Q, nsq_eq, t, p, hA, transpose_transpose, transpose_mul, ← mulVec_mulVec, sub_mulVec, mulVec_sub, smul_mulVec, mulVec_smul, one_mulVec,
    dotProduct_sub, sub_dotProduct, dotProduct_smul, smul_dotProduct, smul_eq_mul] at a b c ⊢
  --> c : x ⬝ᵥ Pᵀ *ᵥ P *ᵥ A *ᵥ x = x ⬝ᵥ A *ᵥ Pᵀ *ᵥ P *ᵥ x
  --> ⊢ σ * x ⬝ᵥ A *ᵥ x + (((2 * y - y ^ 2 - 1) * e + z) * x ⬝ᵥ Pᵀ *ᵥ P *ᵥ x - (2 * y - y ^ 2) * σ * x ⬝ᵥ Pᵀ *ᵥ P *ᵥ A *ᵥ Pᵀ *ᵥ P *ᵥ x - y ^ 2 / (z - f) * (x ⬝ᵥ Pᵀ *ᵥ P *ᵥ A *ᵥ A *ᵥ Pᵀ *ᵥ P *ᵥ x - x ⬝ᵥ Pᵀ *ᵥ P *ᵥ A *ᵥ Pᵀ *ᵥ P *ᵥ A *ᵥ Pᵀ *ᵥ P *ᵥ x)) ≤ z * x ⬝ᵥ x
  rw [c] at a b
  obtain rfl | rfl := hσ
  --> ⊢ -1 * x ⬝ᵥ A *ᵥ x + (… - (2 * y - y ^ 2) * -1 * x ⬝ᵥ Pᵀ *ᵥ P *ᵥ A *ᵥ Pᵀ *ᵥ P *ᵥ x - …) ≤ z * x ⬝ᵥ x
  · linear_combination (norm := (apply le_of_eq; field_simp; ring)) a.1+b
  --> ⊢ 1 * x ⬝ᵥ A *ᵥ x + (… - (2 * y - y ^ 2) * 1 * x ⬝ᵥ Pᵀ *ᵥ P *ᵥ A *ᵥ Pᵀ *ᵥ P *ᵥ x - …) ≤ z * x ⬝ᵥ x
  · linear_combination (norm := (apply le_of_eq; field_simp; ring)) a.2+b

lemma Chan.nonempty {c} (h : Chan c A) (hl : Low c) : Nonempty S := by
  obtain ⟨-, v, h⟩ := h
  --> v : ℕ → S → ℝ
  --> h : ∀ k < count c, Fit c (fun x => v x ⬝ᵥ A *ᵥ v k) (fun x => v x ⬝ᵥ v k) (nsq (A *ᵥ v k)) k
  have n := ((h 0 hl.1).ritz.norm hl.1).resolve_right fun ⟨u, a, b⟩ => b.not_gt (h u a).pos.1
  --> n : 1 - num c 0 ≤ v 0 ⬝ᵥ v 0
  by_contra! c; simp at n; /-> hl : Low c✝;  h : ∀ k < count c✝, Fit c✝ (fun x => v x ⬝ᵥ A *ᵥ v k) (fun x => v x ⬝ᵥ v k) (nsq (A *ᵥ v k)) k;  c : IsEmpty S;  n : 1 ≤ num c✝ 0  ⊢ False -/ linarith [(h 0 hl.1).1]

lemma gap_trace {c} (h : Chan c A) (hl : Low c) {z b t : ℝ} (φ : S → ℝ) (g : ∀ x, -(z*nsq x) ≤ x ⬝ᵥ A *ᵥ x ∧ x ⬝ᵥ A *ᵥ x ≤ z*nsq x + (φ ⬝ᵥ x)^2)
    (ht : fro A ≤ t*z^2) (hz : z < num c 2) (hb : theta c 0 ≤ b) (k : rho c 0^2*(1+|2*theta c 0-b-z| * num c 1) ≤ (b-theta c 0)*(theta c 0-z)*(1-num c 0))
    {a} (e : Even a) (ha : 4 ≤ a) : (A^a).trace ≤ b^a + t*z^a := by
  have := h.nonempty hl
  --> this : Nonempty S
  obtain ⟨hA, v, h⟩ := h
  --> hA : Aᵀ = A;  v : ℕ → S → ℝ
  --> h : ∀ k < count c, Fit c (fun x => v x ⬝ᵥ A *ᵥ v k) (fun x => v x ⬝ᵥ v k) (nsq (A *ᵥ v k)) k
  obtain ⟨u, l, o, p, tr, q⟩ := symm_diag hA
  --> u : S → S → ℝ;  l : S → ℝ;  o : ∀ (i j : S), u i ⬝ᵥ u j = if i = j then 1 else 0
  --> p : ∀ (i : S), A *ᵥ u i = l i • u i;  tr : ∀ (m : ℕ), (A ^ m).trace = ∑ i, l i ^ m
  --> q : ∀ (m : ℕ) (x : S → ℝ), x ⬝ᵥ A ^ m *ᵥ x = ∑ i, (u i ⬝ᵥ x) ^ 2 * l i ^ m
  have n := ((h 0 hl.1).ritz.norm hl.1).resolve_right fun ⟨u, a, b⟩ => b.not_gt (h u a).pos.1
  --> n : 1 - num c 0 ≤ v 0 ⬝ᵥ v 0
  obtain ⟨⟨-, γ, κ⟩, -, cr, re⟩ := h 0 hl.1
  --> cr : ∀ u < count c, |v u ⬝ᵥ A *ᵥ v 0 - theta c 0 * v u ⬝ᵥ v 0| ≤ num c 1 * rho c 0 * rho c u
  --> re : nsq (A *ᵥ v 0) - 2 * theta c 0 * v 0 ⬝ᵥ A *ᵥ v 0 + theta c 0 ^ 2 * v 0 ⬝ᵥ v 0 ≤ rho c 0 ^ 2
  --> γ : num c 0 < 1;  κ : 0 ≤ num c 1
  specialize cr 0 hl.1
  --> cr : |v 0 ⬝ᵥ A *ᵥ v 0 - theta c 0 * v 0 ⬝ᵥ v 0| ≤ num c 1 * rho c 0 * rho c 0
  obtain ⟨i, hi⟩ := Finite.exists_max l
  --> i : S;  hi : ∀ (x : S), l x ≤ l i
  have lo (k) : -z ≤ l k ∧ l k ≤ z + (φ ⬝ᵥ u k)^2 := by simpa [nsq_eq, p, o] using g (u k)
  have up (k) (e : k ≠ i) : l k ≤ z := not_lt.1 fun c => by
    --> hl : Low c✝;  hz : z < num c✝ 2;  hb : theta c✝ 0 ≤ b
    --> k✝ : rho c✝ 0 ^ 2 * (1 + |2 * theta c✝ 0 - b - z| * num c✝ 1) ≤ (b - theta c✝ 0) * (theta c✝ 0 - z) * (1 - num c✝ 0)
    --> h : ∀ k < count c✝, Fit c✝ (fun x => v x ⬝ᵥ A *ᵥ v k) (fun x => v x ⬝ᵥ v k) (nsq (A *ᵥ v k)) k
    --> n : 1 - num c✝ 0 ≤ v 0 ⬝ᵥ v 0
    --> cr : |v 0 ⬝ᵥ A *ᵥ v 0 - theta c✝ 0 * v 0 ⬝ᵥ v 0| ≤ num c✝ 1 * rho c✝ 0 * rho c✝ 0
    --> re : nsq (A *ᵥ v 0) - 2 * theta c✝ 0 * v 0 ⬝ᵥ A *ᵥ v 0 + theta c✝ 0 ^ 2 * v 0 ⬝ᵥ v 0 ≤ rho c✝ 0 ^ 2
    --> γ : num c✝ 0 < 1;  κ : 0 ≤ num c✝ 1;  k : S;  e : k ≠ i;  c : z < l k  ⊢ False
    have := (g ((φ ⬝ᵥ u k) • u i - (φ ⬝ᵥ u i) • u k)).2
    --> this : ((φ ⬝ᵥ u k) • u i - (φ ⬝ᵥ u i) • u k) ⬝ᵥ A *ᵥ ((φ ⬝ᵥ u k) • u i - (φ ⬝ᵥ u i) • u k) ≤ z * nsq ((φ ⬝ᵥ u k) • u i - (φ ⬝ᵥ u i) • u k) + (φ ⬝ᵥ ((φ ⬝ᵥ u k) • u i - (φ ⬝ᵥ u i) • u k)) ^ 2
    simp [nsq_eq, mulVec_sub, mulVec_smul, p, o, e, e.symm] at this
    --> this : φ ⬝ᵥ u k * (l i * φ ⬝ᵥ u k) + φ ⬝ᵥ u i * (l k * φ ⬝ᵥ u i) ≤ z * (φ ⬝ᵥ u k * φ ⬝ᵥ u k + φ ⬝ᵥ u i * φ ⬝ᵥ u i) + (φ ⬝ᵥ u k * φ ⬝ᵥ u i - φ ⬝ᵥ u i * φ ⬝ᵥ u k) ^ 2
    nlinarith only [this, hi k, c, lo k]
  have te := temple_sum (w := (u · ⬝ᵥ v 0)) i fun k e => ⟨up k e, hi k⟩
  --> te : l i * (∑ k, (u k ⬝ᵥ v 0) ^ 2 * l k ^ 1 - z * ∑ k, (u k ⬝ᵥ v 0) ^ 2 * l k ^ 0) ≤ ∑ k, (u k ⬝ᵥ v 0) ^ 2 * l k ^ 2 - z * ∑ k, (u k ⬝ᵥ v 0) ^ 2 * l k ^ 1
  rw [← q, ← q, ← q, sq, ← mulVec_mulVec, symm_dot hA, ← nsq_eq, pow_zero, pow_one, one_mulVec] at te
  --> te : l i * (v 0 ⬝ᵥ A *ᵥ v 0 - z * v 0 ⬝ᵥ v 0) ≤ nsq (A *ᵥ v 0) - z * v 0 ⬝ᵥ A *ᵥ v 0
  have t0 : 0 ≤ theta c 0 - num c 2 := nonneg_of_mul_nonneg_left (hl.2.2.trans' (by positivity)) (by linarith)
  have top : l i ≤ b := by
    refine le_of_mul_le_mul_right (te.trans ?_) (by nlinarith only [abs_le.1 cr, hl.2.2, n, t0, hz, γ])
    --> ⊢ nsq (A *ᵥ v 0) - z * v 0 ⬝ᵥ A *ᵥ v 0 ≤ b * (v 0 ⬝ᵥ A *ᵥ v 0 - z * v 0 ⬝ᵥ v 0)
    have := mul_le_mul_of_nonneg_left cr (abs_nonneg (2*theta c 0-b-z))
    --> this : |2 * theta c 0 - b - z| * |v 0 ⬝ᵥ A *ᵥ v 0 - theta c 0 * v 0 ⬝ᵥ v 0| ≤ |2 * theta c 0 - b - z| * (num c 1 * rho c 0 * rho c 0)
    grw [← abs_mul, ← le_abs_self] at this
    --> this : (2 * theta c 0 - b - z) * (v 0 ⬝ᵥ A *ᵥ v 0 - theta c 0 * v 0 ⬝ᵥ v 0) ≤ …
    grw [n] at k; linarith; /-> ⊢ 0 ≤ (b - theta c 0) * (theta c 0 - z) -/ nlinarith only [hb, t0, hz]
  obtain ⟨k, rfl⟩ : ∃ k, a = 2+2*k := ⟨a/2-1, by grind only [Nat.even_iff]⟩
  --> ⊢ (A ^ (2 + 2 * k)).trace ≤ b ^ (2 + 2 * k) + t * z ^ (2 + 2 * k)
  grw [tr, ← add_sum_erase _ _ (mem_univ i), ← e.pow_abs, abs_le.2 ⟨by linarith [lo i], top⟩, pow_add z, ← mul_assoc, pow_mul, ← ht,
    show fro A = (A*Aᵀ).trace by einsum [fro, trace, Matrix.diag, mul_apply, transpose_apply], hA, ← sq, tr, sum_mul, ← sum_le_sum_of_subset_of_nonneg (erase_subset i univ)]
  --> ⊢ b ^ (2 + 2 * k) + ∑ x ∈ univ.erase i, l x ^ (2 + 2 * k) ≤ b ^ (2 + 2 * k) + ∑ i ∈ univ.erase i, l i ^ 2 * (z ^ 2) ^ k
  · gcongr with j hj; /-> j : S;  hj : j ∈ univ.erase i  ⊢ l j ^ (2 + 2 * k) ≤ l j ^ 2 * (z ^ 2) ^ k -/ grw [pow_add, pow_mul, ← sq_le_sq' (lo j).1 (up j (ne_of_mem_erase hj))]
  --> ⊢ ∀ i_1 ∈ univ, i_1 ∉ univ.erase i → 0 ≤ l i_1 ^ 2 * (z ^ 2) ^ k
  · intros; /-> a✝¹ : i✝ ∈ univ;  a✝ : i✝ ∉ univ.erase i  ⊢ 0 ≤ l i✝ ^ 2 * (z ^ 2) ^ k -/ positivity
end Numerics

end
end

section -- A.Large


/-! One approximate eigenvector for each channel of a large MPS. -/
noncomputable section
namespace Numerics.Tool
open Finset Matrix
set_option maxHeartbeats 1000000

lemma sym_max (f : ℕ → ℕ → ℝ) (h : ∀ i j, f i j = f j i) (i j) : f i j = f (max i j) (min i j) := by rcases le_total i j with g | g <;> simp [g, h j]
lemma sq64 {z y} (h : Ball z y) : y^2 ≤ square z 64/35184372088832/35184372088832 := by grw [← h.square]; push_cast; /-> ⊢ y ^ 2 ≤ (y * 2 ^ 51 / 64) ^ 2 / 35184372088832 / 35184372088832 -/ linarith
lemma sq_bounds {z y} (h : Ball z y) : ((mag z-rad z : ℕ) : ℝ)^2 ≤ (y*2^51)^2 ∧ (y*2^51)^2 ≤ ((mag z+rad z : ℕ) : ℝ)^2 := by
  have := abs_le.1 ((abs_abs_sub_abs_le ..).trans h)
  --> this : -err z ≤ |y| - |mid z| ∧ |y| - |mid z| ≤ err z
  rw [← sq_abs (y*_), abs_mul, abs_pow, abs_two]; unfold err at this
  --> this : -(↑(rad z) / 2251799813685248) ≤ |y| - |mid z| ∧ |y| - |mid z| ≤ ↑(rad z) / 2251799813685248
  --> ⊢ ↑(mag z - rad z) ^ 2 ≤ (|y| * 2 ^ 51) ^ 2 ∧ (|y| * 2 ^ 51) ^ 2 ≤ ↑(mag z + rad z) ^ 2
  constructor <;> gcongr <;> rcases le_total (mag z) (rad z) with g | g <;> simp [g, mag_eq] <;> linarith

lemma single_spec {c q n g dg H dh r B C v e} (h : single c g dg H dh r = 1) (hc : count c = 1) (hB : Symm B) (hC : Symm C) (he : ap3 q n B C v = e)
    (a : |ip3 q n v v - g| ≤ dg) (b : |ip3 q n v e - H| ≤ dh) (d : ip3 q n e e - 2*ip3 q n v e + ip3 q n v v ≤ r) : Chan c (A3 q n B C) := by
  refine chan3 hB hC _ _ (fun _ => he) fun k hk => ?_
  --> k : ℕ;  hk : k < count c  ⊢ Fit c (fun u => ip3 q n v e) (fun u => ip3 q n v v) (ip3 q n e e) k
  obtain rfl : k = 0 := by omega
  --> ⊢ Fit c (fun u => ip3 q n v e) (fun u => ip3 q n v v) (ip3 q n e e) 0
  facts [single, ritz] h
  --> h : |H - theta c 0 * g| + dh + |theta c 0| * dg ≤ num c 1 * rho c 0 ^ 2 ∧ 0 < rho c 0 ∧ num c 0 < 1 ∧ 0 ≤ num c 1 ∧ (|g - 1| + dg) * rho c 0 ≤ num c 0 * rho c 0 ∧ r + 2 * |1 - theta c 0| * (|H - theta c 0 * g| + dh + |theta c 0| * dg) - (1 - theta c 0) ^ 2 * (g - dg) ≤ rho c 0 ^ 2
  obtain ⟨h1, h2, h3, h4, h5, h6⟩ := h
  --> h1 : |H - theta c 0 * g| + dh + |theta c 0| * dg ≤ num c 1 * rho c 0 ^ 2;  h2 : 0 < rho c 0
  --> h3 : num c 0 < 1;  h4 : 0 ≤ num c 1;  h5 : (|g - 1| + dg) * rho c 0 ≤ num c 0 * rho c 0
  --> h6 : r + 2 * |1 - theta c 0| * (|H - theta c 0 * g| + dh + |theta c 0| * dg) - (1 - theta c 0) ^ 2 * (g - dg) ≤ rho c 0 ^ 2
  have : |ip3 q n v e - theta c 0*ip3 q n v v| ≤ |H - theta c 0*g| + dh + |theta c 0| * dg := by grw [← a, ← b, ← abs_mul, ← abs_add_le, ← abs_sub]; apply le_of_eq; /-> ⊢ … = |H - theta c 0 * g + (ip3 q n v e - H) - theta c 0 * (ip3 q n v v - g)| -/ ring_nf
  refine ⟨⟨h2, h3, h4⟩, ?_, by simp [hc]; linarith, ?_⟩
  --> ⊢ ∑ u ∈ range (count c), |ip3 q n v v - if u = 0 then 1 else 0| * rho c u ≤ num c 0 * rho c 0
  · simp [hc]; /-> ⊢ |ip3 q n v v - 1| * rho c 0 ≤ num c 0 * rho c 0 -/ grw [← h5, ← a, add_comm, ← abs_sub_le]
  --> ⊢ ip3 q n e e - 2 * theta c 0 * ip3 q n v e + theta c 0 ^ 2 * ip3 q n v v ≤ rho c 0 ^ 2
  · grw [← h6, ← this, ← d, mul_assoc 2 |_|, ← abs_mul, ← le_abs_self, ← a, ← neg_le_abs]; /-> ⊢ … ≤ ip3 q n e e - 2 * ip3 q n v e + ip3 q n v v + 2 * ((1 - theta c 0) * (ip3 q n v e - theta c 0 * ip3 q n v v)) - (1 - theta c 0) ^ 2 * (g - -(ip3 q n v v - g)) -/ linarith

lemma ip3_sub {q n v e r} (h : ip3 q n (e-v) (e-v) ≤ r) : ip3 q n e e - 2*ip3 q n v e + ip3 q n v v ∈ Set.Icc 0 r := by
  convert Set.mem_Icc.2 ⟨show 0 ≤ ip3 q n (e-v) (e-v) by simp only [ip3, ← sq]; positivity, h⟩ using 1; /-> ⊢ ip3 q n e e - 2 * ip3 q n v e + ip3 q n v v = ip3 q n (e - v) (e - v) -/ einsum [ip3, ← sum_sub_distrib, Pi.sub_apply]

variable [Arg 0] [Ok] [Arg 1]
def Scaled := ∀ i < n, ∀ u < 4, 0 < mid (sc i) ∧ |cv u i| ≤ 1
lemma big_balls (g : Scaled) : (∀ i < n, 0 < cc i) ∧ (∀ u i, u < 4 → i < n → Ball (cb u i) (cv u i) ∧ |cv u i| ≤ 1) ∧ (∀ i < n, Ball (cb 3 i) (cv 3 i)) ∧
    ∀ i < n, Ball (sc i) (mid (sc i)) ∧ |mid (sc i)| ≤ 1 := by
  simp only [cb, cc]
  --> ⊢ (∀ i < n, 0 < mid (sc i) ^ 2) ∧ (∀ (u i : ℕ), u < 4 → i < n → Ball (ball (cv u i)) (cv u i) ∧ |cv u i| ≤ 1) ∧ (∀ i < n, Ball (ball (cv 3 i)) (cv 3 i)) ∧ …
  exact ⟨fun i h => sq_pos_of_pos (g i h 0 four_pos).1, fun u i a b => Ball.ball (g i b u a).2, fun i h => ball_small (g i h 3 (by simp)).2,
    fun i h => ⟨.self _, by simpa [cv, cc] using (g i h 0 four_pos).2⟩⟩

def Xv (i j) := cc i*(cc j*Fr i j)
def Gr (a b) := ∑ i ∈ range n, cc i*Fr a i*(cc i*Fr b i)
def Zr (i j) := ∑ a ∈ range n, Nr i a*cc a*Nr j a
def Bs (s i j) := wq s (lab i)*Zr i j*wq s (lab j)
def Ur (i a) := cc i*Fr a i/cc a
def UGr (s i a) := ∑ b ∈ blk n lab s, Ur i b*Gr a b
def Dl (a b) := Gr a b - if a = b then cc a^2 else 0
def e2 (s i j) := ∑ a ∈ range n, Bs s i a*Bs s j a
def v2 (s i j) := ∑ a ∈ blk n lab s, cc i*Fr a i*(cc j*Fr a j)
def Xr (s i j) := if i < n ∧ j < n then e2 s i j - ∑ a ∈ blk n lab s, (Psi Xv i a - 1/2*UGr s i a)*Ur j a - ∑ a ∈ blk n lab s, Ur i a*(Psi Xv j a - 1/2*UGr s j a) else 0

variable [Arg 2] (ht : ty = 2) (hj : jb = 1) (hv : Scaled) (hm : 0 < m)
include ht hj hv hm
lemma Zm_spec (i j) (_ : i < n) (_ : j < n) : Ball (Zm i j) (m^2*Zr i j) := by
  have := (big_balls hv).2.2.2
  --> this : ∀ i < n, Ball (sc i) (mid (sc i)) ∧ |mid (sc i)| ≤ 1
  rw [sym_max Zr (by intros; einsum [Zr])]; ball []; /-> ⊢ ∑ t ∈ range n, mid (sc t) * (↑m * Nr (max i j) t) * (mid (sc t) * (↑m * Nr (min i j) t)) = ↑m ^ 2 * Zr (max i j) (min i j) -/ einsum [Zr, cc]

lemma large_balls : (∀ i j, i < n → j < n → Ball (Z i j) (Zr i j)) ∧ (∀ i j, i < n → j < n → Ball (M i j) (Psi Xv i j)) ∧ (∀ i a, i < n → a < n → Ball (U i a) (Ur i a)) ∧
    (∀ i a, i < n → a < n → big = 9 → Ball (UG i a) (UGr (lab a) i a)) := by
  have ⟨_, _, _, _⟩ := big_balls hv
  --> left✝² : ∀ i < n, 0 < cc i
  --> left✝¹ : ∀ (u i : ℕ), u < 4 → i < n → Ball (cb u i) (cv u i) ∧ |cv u i| ≤ 1
  --> left✝ : ∀ i < n, Ball (cb 3 i) (cv 3 i)
  --> right✝ : ∀ i < n, Ball (sc i) (mid (sc i)) ∧ |mid (sc i)| ≤ 1
  have := Zm_spec ht hj hv hm
  --> this : ∀ (i j : ℕ), i < n → j < n → Ball (Zm i j) (↑m ^ 2 * Zr i j)
  have z (i j) (_ : i < n) (_ : j < n) : Ball (Z i j) (Zr i j) := by ball []; /-> ⊢ cv 2 i * (↑m ^ 2 * Zr i j) = Zr i j -/ simp [cv, hj, hm.ne']
  have u (i j) (_ : i < n) (_ : j < n) : Ball (U i j) (Ur i j) := by ball []; simp [cv, inv, hj, Ur, Fr_comm]; /-> ⊢ (↑(nat (o + 6 + 1) j) + 1) * ((↑(nat (o + 6 + 1) j) + 1)⁻¹ * (cc j)⁻¹ * (cc i * Fr i j)) = cc i * Fr i j / cc j -/ field_simp
  have g (a) (ha : a < n) (hb : big = 9) : Row S6n S6R (gr a) x fun b => if b < cnt (lab a) then Gr a (mem (lab a) b) else mid (grf 0 a b) := gr_row hb ha fun b _ => by
    --> a : ℕ;  ha : a < n;  hb : big = 9;  b : ℕ;  x✝ : b < x
    --> ⊢ Ball (S5 (rh a) (rh (mem (lab a) b)) n) (if b < cnt (lab a) then Gr a (mem (lab a) b) else mid (grf 0 a b))
    split
    --> h✝ : b < cnt (lab a)  ⊢ Ball (S5 (rh a) (rh (mem (lab a) b)) n) (Gr a (mem (lab a) b))
    · ball []; /-> ⊢ ∑ t ∈ range n, cv 0 t * Fr a t * (cv 0 t * Fr (mem (lab a) b) t) = Gr a (mem (lab a) b) -/ simp [Gr, cv]
    --> h✝ : ¬b < cnt (lab a)  ⊢ Ball (S5 (rh a) (rh (mem (lab a) b)) n) (mid (grf 0 a b))
    · rw [grf]; /-> ⊢ Ball (S5 (rh a) (rh (mem (lab a) b)) n) (mid (S5 (rh a) (rh (mem (lab a) b)) n)) -/ exact .self _
  refine ⟨z, ?_, u, ?_⟩ <;> intros
  --> i✝ j✝ : ℕ;  a✝¹ : i✝ < n;  a✝ : j✝ < n  ⊢ Ball (M i✝ j✝) (Psi Xv i✝ j✝)
  · rw [sym_max (Psi Xv) (by intros; einsym [Psi, Xv])]; ball []; split
    --> h✝ : I (lab (max i✝ j✝)) (lab (min i✝ j✝)) = 0  ⊢ 0 = Psi Xv (max i✝ j✝) (min i✝ j✝)
    · simp [Psi, wq_zero _ ‹_›, ht]
    --> h✝ : ¬I (lab (max i✝ j✝)) (lab (min i✝ j✝)) = 0
    --> ⊢ wq (lab (max i✝ j✝)) (lab (min i✝ j✝)) * ∑ t ∈ range n, mid (sc t) * Zr (max i✝ j✝) t * (mid (sc t) * Nr (min i✝ j✝) t) = Psi Xv (max i✝ j✝) (min i✝ j✝)
    · einsym [Psi, Xv, Zr, cc]
  --> i✝ a✝³ : ℕ;  a✝² : i✝ < n;  a✝¹ : a✝³ < n;  a✝ : big = 9  ⊢ Ball (UG i✝ a✝³) (UGr (lab a✝³) i✝ a✝³)
  · ball []; /-> ⊢ (∑ t ∈ range x, (if t < cnt (lab a✝³) then Ur i✝ (mem (lab a✝³) t) else 0) * if t < cnt (lab a✝³) then Gr a✝³ (mem (lab a✝³) t) else mid (grf 0 a✝³ t)) = UGr (lab a✝³) i✝ a✝³ -/ blocks [UGr, Gr, cv]

lemma ds_spec (s) (hs : s < q) : ∑ a ∈ blk n lab s, ∑ b ∈ blk n lab s, Dl a b^2 ≤ ds s := by
  have ⟨_, _, _, _⟩ := big_balls hv
  --> left✝² : ∀ i < n, 0 < cc i
  --> left✝¹ : ∀ (u i : ℕ), u < 4 → i < n → Ball (cb u i) (cv u i) ∧ |cv u i| ≤ 1
  --> left✝ : ∀ i < n, Ball (cb 3 i) (cv 3 i)
  --> right✝ : ∀ i < n, Ball (sc i) (mid (sc i)) ∧ |mid (sc i)| ≤ 1
  blocks [ds]; gcongr 2 with a ha b hb
  --> a : ℕ;  ha : a ∈ blk n lab s;  b : ℕ;  hb : b ∈ blk n lab s  ⊢ Dl a b ^ 2 ≤ dist (E0 a (pos b)) 0 ^ 2
  have ⟨_, e⟩ := mem_blk.1 ha
  --> left✝ : a < n;  e : lab a = s
  have ⟨_, g⟩ := lay.of_blk hb
  --> left✝ : pos b < cnt s;  g : mem s (pos b) = b
  have := mem_blk.1 hb
  --> this : b < n ∧ lab b = s
  have : Ball (E0 a (pos b)) (Dl a b) := by ball [e, g]; /-> ⊢ (∑ t ∈ range n, cv 0 t * Fr a t * (cv 0 t * Fr b t) - if b = a then cv 3 a else 0) = Dl a b -/ simp [Dl, Gr, cv, hj, eq_comm]
  grw [← this.dist]; /-> ⊢ Dl a b ^ 2 ≤ |Dl a b - 0| ^ 2 -/ simp

lemma ks_spec (a) (ha : a < n) : ∑ i ∈ range n, (Psi Xv i a - Xv i a)^2 ≤ ks a := by
  have := (big_balls hv).2.1
  --> this : ∀ (u i : ℕ), u < 4 → i < n → Ball (cb u i) (cv u i) ∧ |cv u i| ≤ 1
  have := (large_balls ht hj hv hm).2.1
  --> this : ∀ (i j : ℕ), i < n → j < n → Ball (M i j) (Psi Xv i j)
  simp only [ks, Nat.cast_sum, sum_div]; gcongr with i hi
  --> i : ℕ;  hi : i ∈ range n
  --> ⊢ (Psi Xv i a - Xv i a) ^ 2 ≤ ↑(square (sub (M i a) (mul (cb 0 a) (Rh i a))) 64) / 35184372088832 / 35184372088832
  rw [Finset.mem_range] at hi; apply sq64; ball []; /-> hi : i < n  ⊢ Psi Xv i a - cv 0 a * (cv 0 i * Fr a i) = Psi Xv i a - Xv i a -/ einsym [Xv, cv, if_true]

lemma es_spec (hb : big = 9) (hh : 0 < h) (s) (hs : s < q) (D : Fin n → Fin n → ℝ) (e : ∀ i j : Fin n, Xr s i j = D i ⬝ᵥ D j) : √(∑ i ∈ range n, ∑ j ∈ range n, Xr s i j^2) ≤ es s := by
  obtain ⟨D, e⟩ : ∃ D : ℕ → Fin n → ℝ, ∀ i j, Xr s i j = D i ⬝ᵥ D j :=
    ⟨fun i => if h : i < n then D ⟨i, h⟩ else 0, fun i j => by dsimp only; /-> i j : ℕ  ⊢ Xr s i j = (if h : i < n then D ⟨i, h⟩ else 0) ⬝ᵥ if h : j < n then D ⟨j, h⟩ else 0 -/ split_ifs with a b b <;> simp [← e, Xr, a, b]⟩
  have l : n ≤ nb*(2*h) := by have := Nat.lt_div_mul_add (a := n-1) (b := 2*h); rw [nb, add_mul]; /-> this : 0 < 2 * h → n - 1 < (n - 1) / (2 * h) * (2 * h) + 2 * h  ⊢ n ≤ (n - 1) / (2 * h) * (2 * h) + 1 * (2 * h) -/ omega
  refine le_trans (by simp only [e]; gcongr 1; exact (sum_le_sum_of_subset_of_nonneg (range_mono l) (by intros; positivity)).trans (by gcongr)) ((block_bound D nb (2*h)).trans ?_)
  --> ⊢ ∑ a ∈ range nb, √(∑ i ∈ range (2 * h), ∑ j ∈ range (2 * h), (D (a * (2 * h) + i) ⬝ᵥ D (a * (2 * h) + j)) ^ 2) ≤ es s
  simp only [← e, es, Nat.cast_sum, sum_div]; gcongr with a ha i hi j hj'
  --> a : ℕ;  ha : a ∈ range nb;  i : ℕ;  hi : i ∈ range (2 * h);  j : ℕ;  hj' : j ∈ range (2 * h)
  --> ⊢ Xr s (a * (2 * h) + i) (a * (2 * h) + j) ^ 2 ≤ ↑(square (Xs s (a * h + fa h i j) (fb h i j)) 64) / 35184372088832 / 35184372088832
  rw [Finset.mem_range] at ha hi hj'; apply sq64
  --> ha : a < nb;  hi : i < 2 * h;  hj' : j < 2 * h
  --> ⊢ Ball (Xs s (a * h + fa h i j) (fb h i j)) (Xr s (a * (2 * h) + i) (a * (2 * h) + j))
  have ⟨_, _, _, _⟩ := large_balls ht hj hv hm
  --> left✝² : ∀ (i j : ℕ), i < n → j < n → Ball (Z i j) (Zr i j)
  --> left✝¹ : ∀ (i j : ℕ), i < n → j < n → Ball (M i j) (Psi Xv i j)
  --> left✝ : ∀ (i a : ℕ), i < n → a < n → Ball (U i a) (Ur i a)
  --> right✝ : ∀ (i a : ℕ), i < n → a < n → big = 9 → Ball (UG i a) (UGr (lab a) i a)
  have : Ball 5764607523034234880 (1/2) ∧ |(1/2 : ℝ)| ≤ 1 := ⟨(Ball.self _).eq (by norm_num [mid]), by norm_num⟩
  rw [sym_max (fun i j => Xr s (a*(2*h)+i) (a*(2*h)+j)) fun i j => by simp only [Xr, and_comm, sub_sub]; /-> hi : i✝ < 2 * h;  hj' : j✝ < 2 * h  ⊢ (long) -/ congr 2 <;> einsum [e2]]
  --> ⊢ Ball (Xs s (a * h + fa h i j) (fb h i j)) (Xr s (a * (2 * h) + max i j) (a * (2 * h) + min i j))
  ball []
  generalize _+max i j = u, _+min i j = v
  --> u v : ℕ  ⊢ (long)
  refine ite_congr rfl (fun g => ?_) fun _ => rfl
  --> g : u < n ∧ v < n  ⊢ (long)
  blocks [g, true_and]; congr 2
  --> ⊢ wq s (lab u) * (wq s (lab v) * ∑ i ∈ range q, wq s i ^ 2 * ∑ i ∈ blk n lab i, Zr u i * Zr v i) = e2 s u v
  rw [e2, ← lay.fiber fun _ a => Bs s u a*Bs s v a]; /-> ⊢ … = ∑ s_1 ∈ range q, ∑ i ∈ blk n lab s_1, Bs s u i * Bs s v i -/ einsum [Bs]

lemma T7_spec (hb : big = 9) (hh : 0 < h) : ip3 q n (e2-v2) (e2-v2) ≤ T7 := by
  let k (a) := max (ks a) ((∑ i ∈ range n, square (sub (M i a) (UG i a)) 64 : ℕ)/35184372088832/35184372088832)
  rw [T7, ← lay.fiber fun s a => 4*k a*(1+√(es s)/cc a+√(ds s)/cc a^2), ← sum_add_distrib]
  --> ⊢ ip3 q n (e2 - v2) (e2 - v2) ≤ ∑ x ∈ range q, (es x ^ 2 + ∑ i ∈ blk n lab x, 4 * k i * (1 + √(es x) / cc i + √(ds x) / cc i ^ 2))
  refine sum_le_sum fun s hs => ?_
  --> s : ℕ;  hs : s ∈ range q
  --> ⊢ ∑ i ∈ range n, ∑ j ∈ range n, (e2 - v2) s i j * (e2 - v2) s i j ≤ es s ^ 2 + ∑ i ∈ blk n lab s, 4 * k i * (1 + √(es s) / cc i + √(ds s) / cc i ^ 2)
  rw [Finset.mem_range] at hs
  --> hs : s < q
  have l (a : blk n lab s) := mem_blk.1 a.2
  --> l : ∀ (a : ↥(blk n lab s)), ↑a < n ∧ lab ↑a = s
  have p (a) := (big_balls hv).1 _ (l a).1
  --> p : ∀ (a : ↥(blk n lab s)), 0 < cc ↑a
  have u : (of fun (i : Fin n) (a : blk n lab s) => Ur i a)*diagonal (fun a : blk n lab s => cc a) = of fun (i : Fin n) (a : blk n lab s) => cc i*Fr a i := by ext; /-> i✝ : Fin n;  j✝ : ↥(blk n lab s)  ⊢ ((of fun i a => Ur ↑i ↑a) * diagonal fun a => cc ↑a) i✝ j✝ = of (fun i a => cc ↑i * Fr ↑a ↑i) i✝ j✝ -/ simp [Ur, (p _).ne']
  have S (f : ℕ → ℝ) := (sum_coe_sort (blk n lab s) f).symm
  --> S : ∀ (f : ℕ → ℝ), ∑ i ∈ blk n lab s, f i = ∑ i, f ↑i
  rw [S]
  --> ⊢ … ≤ es s ^ 2 + ∑ i, 4 * k ↑i * (1 + √(es s) / cc ↑i + √(ds s) / cc ↑i ^ 2)
  refine (big_res (S := Fin n) (T := blk n lab s) (B := of fun i j : Fin n => Bs s i j) (X := of (Xr s · ·)) (U := of (Ur · ·)) (M := of (Psi Xv · ·)) (G := of (Gr · ·)) p ?_ ?_ ?_ ?_
    (fun D e => by simpa only [sum_range, fro, of_apply] using es_spec ht hj hv hm hb hh s hs D (congrFun₂ e)) ((ds_spec ht hj hv hm s hs).trans_eq' ?_)
    (fun a => le_max_of_le_left ((ks_spec ht hj hv hm a (l a).1).trans_eq' ?_)) fun a => le_max_of_le_right ?_).trans_eq' ?_
  --> ⊢ (of fun i j => Bs s ↑i ↑j)ᵀ = of fun i j => Bs s ↑i ↑j
  all_goals
    try rw [u]
    try ext i j
    simp only [fro, nsq, ip3, sum_range, S, ↓mul_diagonal, mul_apply, transpose_apply, of_apply, Matrix.sub_apply, Matrix.smul_apply, smul_eq_mul, Pi.sub_apply, Gr, Xr, e2, v2,
      Fin.is_lt, and_self, if_true, Dl, diagonal_pow, diagonal_apply, Pi.pow_apply, Subtype.ext_iff, Nat.cast_sum, sum_div]
  --> i j : Fin n  ⊢ Bs s ↑j ↑i = Bs s ↑i ↑j
  · einsum [Bs, Zr]
  --> i : Fin n;  j : ↥(blk n lab s)  ⊢ Psi Xv ↑i ↑j = ∑ j_1, Bs s ↑i ↑j_1 * (cc ↑j_1 * Fr ↑j ↑j_1)
  · einsym [Bs, Zr, Psi, Xv, sum_range, l, Nr]
  --> i j : Fin n  ⊢ (long)
  · einsum [UGr, S, Gr, sum_range]
  --> a : ↥(blk n lab s)
  --> ⊢ ∑ i, (Psi Xv ↑i ↑a - Xv ↑i ↑a) ^ 2 = ∑ x, (Psi Xv ↑x ↑a - cc ↑x * Fr ↑a ↑x * cc ↑a) ^ 2
  · einsym [Xv]
  --> a : ↥(blk n lab s)
  --> ⊢ ∑ x, (Psi Xv ↑x ↑a - ∑ j, Ur ↑x ↑j * ∑ i, cc ↑i * Fr ↑a ↑i * (cc ↑i * Fr ↑j ↑i)) ^ 2 ≤ ∑ i, ↑(square (sub (M ↑i ↑a) (UG ↑i ↑a)) 64) / 35184372088832 / 35184372088832
  · have ⟨_, _, _, _⟩ := large_balls ht hj hv hm
    --> left✝² : ∀ (i j : ℕ), i < n → j < n → Ball (Z i j) (Zr i j)
    --> left✝¹ : ∀ (i j : ℕ), i < n → j < n → Ball (M i j) (Psi Xv i j)
    --> left✝ : ∀ (i a : ℕ), i < n → a < n → Ball (U i a) (Ur i a)
    --> right✝ : ∀ (i a : ℕ), i < n → a < n → big = 9 → Ball (UG i a) (UGr (lab a) i a)
    have := l a
    --> this : ↑a < n ∧ lab ↑a = s
    gcongr with i; apply sq64; ball []; /-> i : Fin n;  a✝ : i ∈ univ  ⊢ Psi Xv ↑i ↑a - UGr (lab ↑a) ↑i ↑a = Psi Xv ↑i ↑a - ∑ j, Ur ↑i ↑j * ∑ i, cc ↑i * Fr ↑a ↑i * (cc ↑i * Fr ↑j ↑i) -/ simp only [this, UGr, S, Gr, sum_range]
  --> ⊢ ∑ x, ∑ x_1, (∑ j, Bs s ↑x ↑j * Bs s ↑x_1 ↑j - ∑ j, cc ↑x * Fr ↑j ↑x * (cc ↑x_1 * Fr ↑j ↑x_1)) ^ 2 = ∑ i, ∑ i_1, (∑ i_2, Bs s ↑i ↑i_2 * Bs s ↑i_1 ↑i_2 - ∑ i_2, cc ↑i * Fr ↑i_2 ↑i * (cc ↑i_1 * Fr ↑i_2 ↑i_1)) * (∑ i_2, Bs s ↑i ↑i_2 * Bs s ↑i_1 ↑i_2 - ∑ i_2, cc ↑i * Fr ↑i_2 ↑i * (cc ↑i_1 * Fr ↑i_2 ↑i_1))
  · simp only [sq]

lemma large_spec (g : large = 1) (c0 : count (4*t) = 1) (c1 : count (4*t+1) = 1) : Chan (4*t) (Em 0) ∧ Chan (4*t+1) (Em 1) ∧ Chan (4*t+2) (Em 2) := by
  facts [large] g
  --> g : 0 < h ∧ 0 < m ∧ single (4 * t) T0 0 T1 0 T5 = 1 ∧ single (4 * t + 1) T1 0 ((Tl + Tu) / 2) ((Tu - Tl) / 2) T6 = 1 ∧ (big = 0 ∨ big = 9 ∧ single (4 * t + 2) (2 * T1 - T0 + T5 / 2) (T5 / 2) (Tl + Tu - T1 + T6 / 2) (Tu - Tl + T6 / 2) T7 = 1)
  obtain ⟨hh, -, g0, g1, g2⟩ := g
  --> hh : 0 < h;  g0 : single (4 * t) T0 0 T1 0 T5 = 1
  --> g1 : single (4 * t + 1) T1 0 ((Tl + Tu) / 2) ((Tu - Tl) / 2) T6 = 1
  --> g2 : big = 0 ∨ big = 9 ∧ single (4 * t + 2) (2 * T1 - T0 + T5 / 2) (T5 / 2) (Tl + Tu - T1 + T6 / 2) (Tu - Tl + T6 / 2) T7 = 1
  let v0 := diagv fun a b => if a = b then cc a^2 else 0
  have a0 : ap3 q n (Bm 0) (Bm 0) v0 = diagv Gr := by ext; blocks [ap3, Bm, v0, diagv, sum_ite_eq]; /-> x✝² x✝¹ x✝ : ℕ  ⊢ (if lab x✝ = x✝² then if lab x✝¹ = x✝² then ∑ i ∈ range n, Fr x✝¹ i * Fr x✝ i * cc i ^ 2 else 0 else 0) = if lab x✝¹ = x✝² then if lab x✝ = x✝² then Gr x✝¹ x✝ else 0 else 0 -/ split_ifs <;> einsum [Gr]
  have a2 : ap3 q n (Bm 1) (Bm 2) v2 = e2 := by ext s i j; blocks [ap3, Bm]; rw [e2, ← lay.fiber fun _ a => Bs s i a*Bs s j a]; /-> s i j : ℕ  ⊢ ∑ i_1 ∈ range q, ∑ i_2 ∈ range n, ∑ i_3 ∈ range n, wq s i_1 * wq s (lab i) * wq i_1 (lab i_2) * Nr i i_2 * (wq s i_1 * wq s (lab j) * wq i_1 (lab i_3) * Nr j i_3) * v2 i_1 i_2 i_3 = ∑ s_1 ∈ range q, ∑ i_1 ∈ blk n lab s_1, Bs s i i_1 * Bs s j i_1 -/ einsym [v2, Bs, Zr, Nr]
  have t0 : ip3 q n v0 v0 = T0 := by blocks [ip3, v0, diagv, sum_ite_eq]; /-> ⊢ ∑ i ∈ range n, cc i ^ 2 * cc i ^ 2 = T0 -/ einsum [T0]
  have t1 : T1 = ∑ a ∈ range n, ∑ j ∈ range n, Xv a j^2 := by simp only [T1, mul_pow, mag_eq, sq_abs]; /-> ⊢ (∑ i ∈ range n, cc i ^ 2 * ∑ i_1 ∈ range n, cc i_1 ^ 2 * (mid (F i i_1) ^ 2 * (2 ^ 51) ^ 2)) / 2251799813685248 / 2251799813685248 = … -/ einsum [Xv, Fr]
  have t2 : ip3 q n v0 (diagv Gr) = T1 := by blocks [ip3, v0, diagv, sum_ite_eq]; /-> ⊢ ∑ i ∈ range n, cc i ^ 2 * Gr i i = T1 -/ einsum [t1, Gr, Xv]
  have t3 : ip3 q n (rowv Xv) (rowv Xv) = T1 := by blocks [ip3, rowv, t1, sq]
  have t4 : Tl ≤ ip3 q n (rowv Xv) (rowv (Psi Xv)) ∧ ip3 q n (rowv Xv) (rowv (Psi Xv)) ≤ Tu := by
    rw [show ip3 _ _ _ _ = (∑ a ∈ range n, cc a*∑ j ∈ range n, cc j*(m^2*Zr a j*2^51)^2)/2251799813685248/2251799813685248/(m^4 : ℕ) from
      eq_div_of_mul_eq (by positivity) (by blocks [ip3, rowv]; einsym [Psi, Xv, Zr, Nat.cast_pow]), Tl, Tu]
    constructor <;> gcongr 7 with a ha j hj' <;> first | rw [cc]; positivity | simp only [sq_bounds (Zm_spec ht hj hv hm a j (Finset.mem_range.1 ha) (Finset.mem_range.1 hj'))]
  have t5 : ip3 q n v2 v2 = ip3 q n (diagv Gr) (diagv Gr) := by blocks [ip3, diagv]; rw [← lay.fiber fun s a => ∑ b ∈ blk n lab s, Gr a b*Gr a b]; /-> ⊢ ∑ s ∈ range q, ∑ i ∈ range n, ∑ j ∈ range n, v2 s i j * v2 s i j = ∑ s ∈ range q, ∑ i ∈ blk n lab s, ∑ b ∈ blk n lab s, Gr i b * Gr i b -/ einsum [v2, Gr]
  have t6 : ip3 q n v2 e2 = ip3 q n (rowv (Psi Xv)) (rowv (Psi Xv)) := by
    have p (a b) : Psi Xv a b = ∑ i ∈ range n, cc i*Fr a i*Bs (lab a) i b := by einsym [Psi, Xv, Bs, Zr]
    blocks [ip3, rowv]; rw [← lay.fiber fun _ a => ∑ b ∈ range n, Psi Xv a b*Psi Xv a b]; /-> ⊢ ∑ s ∈ range q, ∑ i ∈ range n, ∑ j ∈ range n, v2 s i j * e2 s i j = ∑ s ∈ range q, ∑ i ∈ blk n lab s, ∑ b ∈ range n, Psi Xv i b * Psi Xv i b -/ einsum [p, v2, e2]
  have ⟨_, r0⟩ := @ip3_sub q n v0 (diagv Gr) T5 <| by
    --> ⊢ ip3 q n (diagv Gr - v0) (diagv Gr - v0) ≤ T5
    refine (sum_le_sum fun s h => ds_spec ht hj hv hm s (Finset.mem_range.1 h)).trans_eq' ?_; /-> ⊢ ∑ i ∈ range q, ∑ a ∈ blk n lab i, ∑ b ∈ blk n lab i, Dl a b ^ 2 = ip3 q n (diagv Gr - v0) (diagv Gr - v0) -/ blocks [ip3, v0, diagv, Pi.sub_apply, ite_sub_ite, sub_zero, Dl, sq]
  --> left✝ : 0 ≤ ip3 q n (diagv Gr) (diagv Gr) - 2 * ip3 q n v0 (diagv Gr) + ip3 q n v0 v0
  --> r0 : ip3 q n (diagv Gr) (diagv Gr) - 2 * ip3 q n v0 (diagv Gr) + ip3 q n v0 v0 ≤ T5
  have ⟨_, r1⟩ := @ip3_sub q n (rowv Xv) (rowv (Psi Xv)) T6 <| by
    --> ⊢ ip3 q n (rowv (Psi Xv) - rowv Xv) (rowv (Psi Xv) - rowv Xv) ≤ T6
    blocks [ip3, rowv, Pi.sub_apply, ite_sub_ite, sub_zero]; rw [sum_comm]; /-> ⊢ ∑ y ∈ range n, ∑ x ∈ range n, (Psi Xv x y - Xv x y) * (Psi Xv x y - Xv x y) ≤ T6 -/ exact sum_le_sum fun s h => by simpa only [sq] using ks_spec ht hj hv hm s (Finset.mem_range.1 h)
  --> left✝ : 0 ≤ ip3 q n (rowv (Psi Xv)) (rowv (Psi Xv)) - 2 * ip3 q n (rowv Xv) (rowv (Psi Xv)) + ip3 q n (rowv Xv) (rowv Xv)
  --> r1 : ip3 q n (rowv (Psi Xv)) (rowv (Psi Xv)) - 2 * ip3 q n (rowv Xv) (rowv (Psi Xv)) + ip3 q n (rowv Xv) (rowv Xv) ≤ T6
  refine ⟨single_spec g0 c0 Bm_symm Bm_symm a0 (by simp [t0]) (by simp [t2]) r0, single_spec g1 c1 Bm_symm Bm_symm (ap_rowv _) (by simp [t3]) (abs_le.2 (by constructor <;> linarith)) r1, ?_⟩
  --> ⊢ Chan (4 * t + 2) (Em 2)
  have b : big = 9*count (4*t+2) := by simp [big, kd, c, ht, hj]
  obtain g | ⟨hb, g⟩ := g2
  --> g : big = 0
  · exact ⟨A3_symm Bm_symm Bm_symm, 0, by omega⟩
  --> hb : big = 9
  --> g : single (4 * t + 2) (2 * T1 - T0 + T5 / 2) (T5 / 2) (Tl + Tu - T1 + T6 / 2) (Tu - Tl + T6 / 2) T7 = 1
  · refine single_spec g (by omega) Bm_symm Bm_symm a2 ?_ ?_ (ip3_sub (T7_spec ht hj hv hm hb hh)).2 <;> rw [abs_le] <;> constructor <;> linarith
end Numerics.Tool

end
end

section -- A.Gap

/-! The spectral gap of the first channel of a large MPS. -/
noncomputable section
namespace Numerics.Tool
open Finset Matrix
set_option maxHeartbeats 1000000
variable [Arg 0] [Ok] [Arg 1] [Arg 2] (ht : ty = 2) (hj : jb = 0) (hv : Scaled) (g : gap = 1)
include ht hj hv g

def tilt (i) := if pos i = 0 then 1 else cf 5
lemma gap_tilt (hq : 0 < q) (v) : |v ⬝ᵥ Em 0 *ᵥ v| ≤ e'*nsq (fun x => v x/(tilt x.2.1*tilt x.2.2)) ∧ 0 ≤ e' := by
  facts [gap, dom] g
  obtain ⟨g5, g6, g4, -, g, -⟩ := g
  --> g5 : 1 ≤ cf 5;  g6 : 0 < cf 6;  g4 : 0 < cf 4
  --> g : ∀ s < q, 0 < cnt s ∧ 0 ≤ cf 7 ∧ ∑ a ∈ range (cnt s), ∑ b ∈ range (cnt s), dist (S8 (dm (mem s a)) (dm (mem s b)) x) 0 ^ 2 ≤ cf 7 ^ 4
  have g7 := (g 0 (by omega)).2.1
  --> g7 : 0 ≤ cf 7
  have e0 : 0 ≤ e' := by unfold e'; /-> ⊢ 0 ≤ cf 6 ^ 2 * (1 + cf 7 / cf 4) -/ positivity
  have ⟨p, _, _, _⟩ := big_balls hv
  --> p : ∀ i < n, 0 < cc i;  left✝¹ : ∀ (u i : ℕ), u < 4 → i < n → Ball (cb u i) (cv u i) ∧ |cv u i| ≤ 1
  --> left✝ : ∀ i < n, Ball (cb 3 i) (cv 3 i)
  --> right✝ : ∀ i < n, Ball (sc i) (mid (sc i)) ∧ |mid (sc i)| ≤ 1
  obtain ⟨R, hR⟩ : ∃ R : ℕ → ℕ → ℝ, ∀ i j, R i j = ∑ b ∈ range x, Vr 0 i b*Vr 0 j b + if j = i then cf 4 else 0 := ⟨_, by intros; /-> i✝ j✝ : ℕ  ⊢ ?m.229 i✝ j✝ = ∑ b ∈ range x, Vr 0 i✝ b * Vr 0 j✝ b + if j✝ = i✝ then cf 4 else 0 -/ rfl⟩
  let Q (s) (R : ℕ → ℕ → ℝ) (y : ℕ → ℝ) := ∑ i ∈ blk n lab s, ∑ j ∈ blk n lab s, cc i*y i*(cc j*y j)*R i j
  have q0 (s y) : cf 4*∑ i ∈ blk n lab s, (cc i*y i)^2 ≤ Q s R y := by
    simp only [Q, hR, mul_add, sum_add_distrib]
    --> ⊢ … ≤ ∑ x ∈ blk n lab s, ∑ x_1 ∈ blk n lab s, cc x * y x * (cc x_1 * y x_1) * ∑ b ∈ range Tool.x, Vr 0 x b * Vr 0 x_1 b + ∑ x ∈ blk n lab s, ∑ x_1 ∈ blk n lab s, cc x * y x * (cc x_1 * y x_1) * if x_1 = x then cf 4 else 0
    apply le_add_of_nonneg_of_le (le_of_le_of_eq (b := ∑ b ∈ range x, (∑ i ∈ blk n lab s, cc i*y i*Vr 0 i b)^2) (by positivity) (by einsum []))
    --> ⊢ cf 4 * ∑ i ∈ blk n lab s, (cc i * y i) ^ 2 ≤ ∑ x ∈ blk n lab s, ∑ x_1 ∈ blk n lab s, cc x * y x * (cc x_1 * y x_1) * if x_1 = x then cf 4 else 0
    apply le_of_eq; blocks [sum_ite_eq']; /-> ⊢ cf 4 * ∑ i ∈ blk n lab s, (cc i * y i) ^ 2 = ∑ i ∈ blk n lab s, cc i * y i * (cc i * y i) * cf 4 -/ einsum []
  let P (i j) := tilt i^2/cf 6/cc i*(tilt j^2/cf 6/cc j)*Phi Fr (fun a b => if b < cnt (lab a) then cc a*cc (mem (lab a) b)*R a (mem (lab a) b) else mid (xaf 0 a b)) i j
  have b (i b) (_ : i < n) (_ : b < cnt (lab i)) : Ball (E0 i b) (R i (mem (lab i) b)) := by ball []; simp [hR, cv, hj]; /-> ⊢ (∑ t ∈ range x, Vr 0 i t * Vr 0 (mem (lab i) b) t - if mem (lab i) b = i then -cf 4 else 0) = ∑ t ∈ range x, Vr 0 i t * Vr 0 (mem (lab i) b) t + if mem (lab i) b = i then cf 4 else 0 -/ split <;> simp
  have := EX_spec hj 0 Fr (fun a b => if b < cnt (lab a) then cc a*cc (mem (lab a) b)*R a (mem (lab a) b) else mid (xaf 0 a b)) (by blocks []) (by intros; ball []; /-> i✝ j✝ : ℕ;  a✝¹ : i✝ < n;  a✝ : j✝ < n  ⊢ Fr i✝ j✝ = Fr i✝ j✝ -/ rfl)
    fun i hi => xa_row hj hi fun b _ => by
      --> i : ℕ;  hi : i < n;  b : ℕ;  x✝ : b < x
      --> ⊢ Ball (if ty = 2 then mul (cb 0 i) (mul (cb 0 (mem (lab i) b)) (E0 i b)) else V k i b) (if b < cnt (lab i) then cc i * cc (mem (lab i) b) * R i (mem (lab i) b) else mid (xaf 0 i b))
      by_cases e : b < cnt (lab i)
      --> e : b < cnt (lab i)
      · ball []; /-> ⊢ cv 0 i * (cv 0 (mem (lab i) b) * R i (mem (lab i) b)) = if b < cnt (lab i) then … else mid (xaf 0 i b) -/ simp [e, cv, mul_assoc]
      --> e : ¬b < cnt (lab i)
      · rw [if_neg e, xaf]; /-> ⊢ Ball … (mid (if ty = 2 then mul (cb 0 i) (mul (cb 0 (mem (lab i) b)) (E0 i b)) else V k i b)) -/ exact .self _
  --> this : ∀ (i b : ℕ), i < n → Ball (EX 0 i b) (if b < cnt (lab i) then Phi Fr (fun a b => if b < cnt (lab a) then cc a * cc (mem (lab a) b) * R a (mem (lab a) b) else mid (xaf 0 a b)) i (mem (lab i) b) else 0)
  have b (i) (hi : i < n) : Row S8n S8R (dm i) x fun b => if b < cnt (lab i) then (P-R) i (mem (lab i) b) else 0 := by
    ball []; intros; blocks [cv, inv, hj, Nat.reduceEqDiff, ← tilt.eq_1, P, Pi.sub_apply]; congr 2; /-> a✝ : t✝ < x  ⊢ (long) -/ field_simp
  have d (s) (hs : s < q) (y) : Q s (P-R) y ≤ _ := quad_le4 g7 ((g s hs).2.2.trans' <| by
    --> s : ℕ;  hs : s < q;  y : ℕ → ℝ
    --> ⊢ ∑ i ∈ blk n lab s, ∑ j ∈ blk n lab s, (∑ k ∈ blk n lab s, (P - R) i k * (P - R) j k) ^ 2 ≤ ∑ a ∈ range (cnt s), ∑ b ∈ range (cnt s), dist (S8 (dm (mem s a)) (dm (mem s b)) x) 0 ^ 2
    blocks []; gcongr 2 with i hi j hj
    --> i : ℕ;  hi : i ∈ blk n lab s;  j : ℕ;  hj : j ∈ blk n lab s
    --> ⊢ (∑ k ∈ blk n lab s, (P - R) i k * (P - R) j k) ^ 2 ≤ dist (S8 (dm i) (dm j) x) 0 ^ 2
    rw [mem_blk] at hi hj
    --> hi : i < n ∧ lab i = s;  hj : j < n ∧ lab j = s
    grw [← (S8_dot (b i hi.1) (b j hj.1)).dist]; blocks [hi, hj, sub_zero, sq_abs, le_refl]) _
  --> d : ∀ s < q, ∀ (y : ℕ → ℝ), Q s (P - R) y ≤ cf 7 * ∑ i ∈ blk n lab s, (cc i * y i) ^ 2
  have y0 (s y) : 0 ≤ Q s R y := (q0 s y).trans' (by positivity)
  refine ⟨eig_quad (A3_symm Bm_symm Bm_symm) _ (fun _ => by unfold tilt; positivity) (fun l => collatz tilt (Q · R) e0 y0 (fun s hs y => ?_) fun s i hi => ?_) v, e0⟩
  --> l : ℝ;  s : ℕ;  hs : s < q;  y : ℕ → ℝ
  --> ⊢ (∑ u ∈ range q, Q u R fun a => ∑ i ∈ range n, tilt i ^ 2 * y i * Bm (0 - 1) s u i a) ≤ e' * Q s R y
  · trans cf 6^2*(Q s (P-R) y + Q s R y)
    --> ⊢ … ≤ cf 6 ^ 2 * (Q s (P - R) y + Q s R y)
    · apply le_of_eq
      --> ⊢ (∑ u ∈ range q, Q u R fun a => ∑ i ∈ range n, tilt i ^ 2 * y i * Bm (0 - 1) s u i a) = cf 6 ^ 2 * (Q s (P - R) y + Q s R y)
      simp only [Q, ← sum_add_distrib, ← mul_add, Pi.sub_apply, sub_add_cancel]
      --> ⊢ ∑ i ∈ range q, ∑ i_1 ∈ blk n lab i, ∑ i_2 ∈ blk n lab i, (cc i_1 * ∑ i_3 ∈ range n, tilt i_3 ^ 2 * y i_3 * Bm (0 - 1) s i i_3 i_1) * (cc i_2 * ∑ i_3 ∈ range n, tilt i_3 ^ 2 * y i_3 * Bm (0 - 1) s i i_3 i_2) * R i_1 i_2 = cf 6 ^ 2 * ∑ i ∈ blk n lab s, ∑ i_1 ∈ blk n lab s, cc i * y i * (cc i_1 * y i_1) * P i i_1
      blocks [Bm, P, Phi]; simp only [mul_sum, sum_mul]
      refine front3 fun i hi => front2 fun j hj => ?_
      --> i : ℕ;  hi : i ∈ blk n lab s;  j : ℕ;  hj : j ∈ blk n lab s
      --> ⊢ ∑ a ∈ range n, ∑ b ∈ blk n lab (lab a), cc a * (tilt i ^ 2 * y i * Fr i a) * (cc b * (tilt j ^ 2 * y j * Fr j b)) * R a b = ∑ i_1 ∈ range n, ∑ i_2 ∈ blk n lab (lab i_1), cf 6 ^ 2 * (cc i * y i * (cc j * y j) * (tilt i ^ 2 / cf 6 / cc i * (tilt j ^ 2 / cf 6 / cc j) * (Fr i i_1 * Fr j i_2 * (cc i_1 * cc i_2 * R i_1 i_2))))
      have := p i (mem_blk.1 hi).1; have := p j (mem_blk.1 hj).1
      --> this✝ : 0 < cc i;  this : 0 < cc j
      reorder field_simp
    --> ⊢ cf 6 ^ 2 * (Q s (P - R) y + Q s R y) ≤ e' * Q s R y
    · grw [d s hs, (le_div_iff₀' g4).2 (q0 s y), e']; apply le_of_eq; /-> ⊢ cf 6 ^ 2 * (cf 7 * (Q s R y / cf 4) + Q s R y) = cf 6 ^ 2 * (1 + cf 7 / cf 4) * Q s R y -/ ring
  --> l : ℝ;  s i : ℕ;  hi : i < n
  --> ⊢ (∀ (u a : ℕ), Bm (0 - 1) s u i a = 0) ∨ ∃ c ≥ 0, ∀ (y : ℕ → ℝ), y i ^ 2 ≤ c * Q s R y
  · by_cases e : lab i = s
    --> e : lab i = s
    · refine .inr ⟨1/cf 4/cc i^2, by positivity, fun y => ?_⟩
      --> y : ℕ → ℝ  ⊢ y i ^ 2 ≤ 1 / cf 4 / cc i ^ 2 * Q s R y
      have := p i hi
      --> this : 0 < cc i
      grw [← q0, ← single_le_sum (fun _ _ => sq_nonneg _) (mem_blk.2 ⟨hi, e⟩)]; apply le_of_eq; /-> ⊢ y i ^ 2 = 1 / cf 4 / cc i ^ 2 * (cf 4 * (cc i * y i) ^ 2) -/ field_simp
    --> e : ¬lab i = s
    · simp [Bm, e]

lemma gap_spec (h : Chan c (Em 0)) (hl : Low c) (a) (e : Even a) (ha : 4 ≤ a) : (Em 0^a).trace ≤ cf 1^a + cf 2*cf 3^a := by
  have hq : 0 < q := (h.nonempty hl).some.1.pos
  have tl := gap_tilt ht hj hv g hq
  --> tl : ∀ (v : Fin q × Fin n × Fin n → ℝ), (|v ⬝ᵥ Em 0 *ᵥ v| ≤ e' * nsq fun x => v x / (tilt ↑x.2.1 * tilt ↑x.2.2)) ∧ 0 ≤ e'
  facts [gap, forall₂_and] g
  obtain ⟨g5, -, -, gd, ⟨gc, -⟩, g, g2, g3, g1, g0⟩ := g
  --> g5 : 1 ≤ cf 5;  gd : 0 < dl;  gc : ∀ x < q, 0 < cnt x
  --> g : ∀ g < 2, ∑ s ∈ range q, ∑ u ∈ range q, C g (cf (8 + g)) s u ^ 2 ≤ 1e-3 ^ 2
  --> g2 : ∑ s ∈ range q, ∑ u ∈ range q, (∑ a ∈ range (cnt s), above (S6 (fq u (mem s a)) (fq u (mem s a)) x)) ^ 2 ≤ cf 2 * cf 3 ^ 2
  --> g3 : cf 3 < num c 2;  g1 : theta c 0 ≤ cf 1
  --> g0 : rho c 0 ^ 2 * (1 + |2 * theta c 0 - cf 1 - cf 3| * num c 1) ≤ (cf 1 - theta c 0) * (theta c 0 - cf 3) * (1 - num c 0)
  let p (s : Fin q) : Fin q × Fin n × Fin n := (s, ⟨mem s 0, by side⟩, ⟨mem s 0, by side⟩)
  have ip : p.Injective := fun _ _ h => congr($h.1)
  obtain ⟨P, hP⟩ : ∃ P : Matrix (Fin q) _ ℝ, ∀ s x, P s x = if p s = x then 1 else 0 := ⟨fun _ _ => _, fun _ _ => rfl⟩
  --> P : Matrix (Fin q) (Fin q × Fin n × Fin n) ℝ
  --> hP : ∀ (s : Fin q) (x : Fin q × Fin n × Fin n), P s x = if p s = x then 1 else 0
  have pp (X : Matrix _ _ ℝ) : P*X*Pᵀ = X.submatrix p p := by ext; /-> i✝ j✝ : Fin q  ⊢ (P * X * Pᵀ) i✝ j✝ = X.submatrix p p i✝ j✝ -/ simp [mul_apply, hP]
  have w (v) : |v ⬝ᵥ Em 0 *ᵥ v| ≤ e'/cf 5^2*nsq v + (e'-e'/cf 5^2)*nsq (P *ᵥ v) := by
    obtain ⟨a, b⟩ := tl fun x => if lab x.2.1 = x.1 ∧ lab x.2.2 = x.1 then v x else 0
    --> e : Even a✝;  ha : 4 ≤ a✝
    --> a : |(fun x => if lab ↑x.2.1 = ↑x.1 ∧ lab ↑x.2.2 = ↑x.1 then v x else 0) ⬝ᵥ Em 0 *ᵥ fun x => if lab ↑x.2.1 = ↑x.1 ∧ lab ↑x.2.2 = ↑x.1 then v x else 0| ≤ e' * nsq fun x => (if lab ↑x.2.1 = ↑x.1 ∧ lab ↑x.2.2 = ↑x.1 then v x else 0) / (tilt ↑x.2.1 * tilt ↑x.2.2)
    --> b : 0 ≤ e'
    refine (a.trans_eq' (congrArg _ ?_)).trans ?_
    --> ⊢ ((fun x => if lab ↑x.2.1 = ↑x.1 ∧ lab ↑x.2.2 = ↑x.1 then v x else 0) ⬝ᵥ Em 0 *ᵥ fun x => if lab ↑x.2.1 = ↑x.1 ∧ lab ↑x.2.2 = ↑x.1 then v x else 0) = v ⬝ᵥ Em 0 *ᵥ v
    · simp only [dotProduct, mulVec, mul_sum, Em, A3, Bm, Nat.reduceSub, Nat.reduceLT, if_false]; reorder grind only
    --> ⊢ (e' * nsq fun x => (if lab ↑x.2.1 = ↑x.1 ∧ lab ↑x.2.2 = ↑x.1 then v x else 0) / (tilt ↑x.2.1 * tilt ↑x.2.2)) ≤ …
    rw [show nsq (P *ᵥ v) = ∑ x, if x ∈ image p univ then v x^2 else 0 by rw [sum_ite_mem, univ_inter, sum_image ip.injOn]; /-> ⊢ nsq (P *ᵥ v) = ∑ x, v (p x) ^ 2 -/ simp [nsq, mulVec, dotProduct, hP]]
    --> ⊢ … ≤ e' / cf 5 ^ 2 * nsq v + (e' - e' / cf 5 ^ 2) * ∑ x, if x ∈ image p univ then v x ^ 2 else 0
    simp only [nsq, mul_sum, ← sum_add_distrib]; gcongr 1 with x
    --> e : Even a✝¹;  ha : 4 ≤ a✝¹;  x : Fin q × Fin n × Fin n;  a✝ : x ∈ univ
    --> ⊢ e' * (… / (tilt ↑x.2.1 * tilt ↑x.2.2)) ^ 2 ≤ e' / cf 5 ^ 2 * v x ^ 2 + (e' - e' / cf 5 ^ 2) * …
    split_ifs with a i i
    --> e : Even a✝²;  ha : 4 ≤ a✝²;  a : lab ↑x.2.1 = ↑x.1 ∧ lab ↑x.2.2 = ↑x.1;  i : x ∈ image p univ
    --> ⊢ e' * (v x / (tilt ↑x.2.1 * tilt ↑x.2.2)) ^ 2 ≤ e' / cf 5 ^ 2 * v x ^ 2 + (e' - e' / cf 5 ^ 2) * v x ^ 2
    · obtain ⟨s, -, rfl⟩ := mem_image.1 i; simp (disch := side) only [tilt, p, lay.lab_mem, if_true]; /-> s : Fin q;  a✝ : p s ∈ univ;  a : lab ↑(p s).2.1 = ↑(p s).1 ∧ lab ↑(p s).2.2 = ↑(p s).1;  i : p s ∈ image p univ  ⊢ e' * (v (s, ⟨mem (↑s) 0, ⋯⟩, ⟨mem (↑s) 0, ⋯⟩) / (1 * 1)) ^ 2 ≤ e' / cf 5 ^ 2 * v (s, ⟨mem (↑s) 0, ⋯⟩, ⟨mem (↑s) 0, ⋯⟩) ^ 2 + (e' - e' / cf 5 ^ 2) * v (s, ⟨mem (↑s) 0, ⋯⟩, ⟨mem (↑s) 0, ⋯⟩) ^ 2 -/ linarith
    --> e : Even a✝²;  ha : 4 ≤ a✝²;  a : lab ↑x.2.1 = ↑x.1 ∧ lab ↑x.2.2 = ↑x.1;  i : x ∉ image p univ
    --> ⊢ e' * (v x / (tilt ↑x.2.1 * tilt ↑x.2.2)) ^ 2 ≤ e' / cf 5 ^ 2 * v x ^ 2 + (e' - e' / cf 5 ^ 2) * 0
    · have : cf 5 ≤ tilt x.2.1*tilt x.2.2 := by
        have := And.intro (lay.a _ x.2.1.2) (lay.a _ x.2.2.2)
        --> this : (lab ↑x.2.1 < q ∧ pos ↑x.2.1 < cnt (lab ↑x.2.1) ∧ mem (lab ↑x.2.1) (pos ↑x.2.1) = ↑x.2.1) ∧ lab ↑x.2.2 < q ∧ pos ↑x.2.2 < cnt (lab ↑x.2.2) ∧ mem (lab ↑x.2.2) (pos ↑x.2.2) = ↑x.2.2
        unfold tilt; split_ifs with u v <;> try nlinarith only [g5]
        --> a✝¹ : |(fun x => if lab ↑x.2.1 = ↑x.1 ∧ lab ↑x.2.2 = ↑x.1 then v✝ x else 0) ⬝ᵥ Em 0 *ᵥ fun x => if lab ↑x.2.1 = ↑x.1 ∧ lab ↑x.2.2 = ↑x.1 then v✝ x else 0| ≤ e' * nsq fun x => (if lab ↑x.2.1 = ↑x.1 ∧ lab ↑x.2.2 = ↑x.1 then v✝ x else 0) / (tilt ↑x.2.1 * tilt ↑x.2.2)
        --> u : pos ↑x.2.1 = 0;  v : pos ↑x.2.2 = 0  ⊢ cf 5 ≤ 1 * 1
        rw [u, v, a.1, a.2] at this; /-> this : (↑x.1 < q ∧ 0 < cnt ↑x.1 ∧ mem (↑x.1) 0 = ↑x.2.1) ∧ ↑x.1 < q ∧ 0 < cnt ↑x.1 ∧ mem (↑x.1) 0 = ↑x.2.2 -/ exact (i (mem_image.2 ⟨x.1, mem_univ _, by ext <;> simp only [p] <;> omega⟩)).elim
      grw [div_pow, ← this]; apply le_of_eq; /-> ⊢ e' * (v x ^ 2 / cf 5 ^ 2) = e' / cf 5 ^ 2 * v x ^ 2 + (e' - e' / cf 5 ^ 2) * 0 -/ ring
    --> e : Even a✝²;  ha : 4 ≤ a✝²;  a : ¬(lab ↑x.2.1 = ↑x.1 ∧ lab ↑x.2.2 = ↑x.1);  i : x ∈ image p univ
    --> ⊢ e' * (0 / (tilt ↑x.2.1 * tilt ↑x.2.2)) ^ 2 ≤ e' / cf 5 ^ 2 * v x ^ 2 + (e' - e' / cf 5 ^ 2) * v x ^ 2
    · obtain ⟨s, -, rfl⟩ := mem_image.1 i; /-> s : Fin q;  a✝ : p s ∈ univ;  a : ¬(lab ↑(p s).2.1 = ↑(p s).1 ∧ lab ↑(p s).2.2 = ↑(p s).1);  i : p s ∈ image p univ  ⊢ e' * (0 / (tilt ↑(p s).2.1 * tilt ↑(p s).2.2)) ^ 2 ≤ e' / cf 5 ^ 2 * v (p s) ^ 2 + (e' - e' / cf 5 ^ 2) * v (p s) ^ 2 -/ simp (disch := side) [p, lay.lab_mem] at a
    --> e : Even a✝²;  ha : 4 ≤ a✝²;  a : ¬(lab ↑x.2.1 = ↑x.1 ∧ lab ↑x.2.2 = ↑x.1);  i : x ∉ image p univ
    --> ⊢ e' * (0 / (tilt ↑x.2.1 * tilt ↑x.2.2)) ^ 2 ≤ e' / cf 5 ^ 2 * v x ^ 2 + (e' - e' / cf 5 ^ 2) * 0
    · simp; /-> ⊢ 0 ≤ e' / cf 5 ^ 2 * v x ^ 2 -/ positivity
  have fb (u i j) (_ : u < q) (_ : i < n) (_ : j < n) : Ball (S6 (fq u i) (fq u j) x) (∑ b ∈ blk n lab u, Fr i b*Fr j b) := by
    ball [Nat.mod_eq_of_lt]; /-> ⊢ (∑ t ∈ range x, (if t < cnt u then Fr i (mem u t) else 0) * if t < cnt u then Fr j (mem u t) else 0) = ∑ b ∈ blk n lab u, Fr i b * Fr j b -/ blocks []
  have k (σ) (hσ : σ < 2) (v) : sign σ*(v ⬝ᵥ Em 0 *ᵥ v) ≤ cf 3*nsq v + σ*((fun s : Fin q => cf (10+s)) ⬝ᵥ P *ᵥ v)^2 := by
    grw [← deflate (σ := sign σ) (A3_symm Bm_symm Bm_symm) (by simpa [submatrix_one _ ip] using pp 1) (by interval_cases σ <;> norm_num [sign]) gd w (cf (8+σ))]
    rw [A3_symm Bm_symm Bm_symm, pp, pp, ← dl, add_assoc, Em, le_add_iff_nonneg_right]
    --> ⊢ 0 ≤ P *ᵥ v ⬝ᵥ (((2 * cf (8 + σ) - cf (8 + σ) ^ 2 - 1) * e' + cf 3) • 1 - ((2 * cf (8 + σ) - cf (8 + σ) ^ 2) * sign σ) • (A3 q n (Bm (0 - 1)) (Bm 0)).submatrix p p - (cf (8 + σ) ^ 2 / dl) • ((A3 q n (Bm (0 - 1)) (Bm 0) * A3 q n (Bm (0 - 1)) (Bm 0)).submatrix p p - ((A3 q n (Bm (0 - 1)) (Bm 0)).submatrix p p)ᵀ * (A3 q n (Bm (0 - 1)) (Bm 0)).submatrix p p)) *ᵥ P *ᵥ v + …
    specialize g σ hσ
    --> g : ∑ s ∈ range q, ∑ u ∈ range q, C σ (cf (8 + σ)) s u ^ 2 ≤ 1e-3 ^ 2
    generalize cf (8+σ) = y, P *ᵥ v = v at g
    --> y : ℝ;  v : Fin q → ℝ;  g : ∑ s ∈ range q, ∑ u ∈ range q, C σ y s u ^ 2 ≤ 1e-3 ^ 2
    --> ⊢ 0 ≤ v ⬝ᵥ (((2 * y - y ^ 2 - 1) * e' + cf 3) • 1 - ((2 * y - y ^ 2) * sign σ) • … - (y ^ 2 / dl) • …) *ᵥ v + ↑σ * ((fun s => cf (10 + ↑s)) ⬝ᵥ v) ^ 2
    generalize hX : _ - (y^2/dl) • (_ : Matrix _ _ ℝ) = X
    --> X : Matrix (Fin q) (Fin q) ℝ
    --> hX : ((2 * y - y ^ 2 - 1) * e' + cf 3) • 1 - ((2 * y - y ^ 2) * sign σ) • (A3 q n (Bm (0 - 1)) (Bm 0)).submatrix p p - (y ^ 2 / dl) • ((A3 q n (Bm (0 - 1)) (Bm 0) * A3 q n (Bm (0 - 1)) (Bm 0)).submatrix p p - ((A3 q n (Bm (0 - 1)) (Bm 0)).submatrix p p)ᵀ * (A3 q n (Bm (0 - 1)) (Bm 0)).submatrix p p) = X
    --> ⊢ 0 ≤ v ⬝ᵥ X *ᵥ v + ↑σ * ((fun s => cf (10 + ↑s)) ⬝ᵥ v) ^ 2
    simp only [sum_range] at g
    --> g : ∑ i, ∑ i_1, C σ y ↑i ↑i_1 ^ 2 ≤ 1e-3 ^ 2
    have := quad_le (s := univ) (A := fun s u => -(X s u - (if s = u then 0.001 else 0) + σ*cf (10+s)*cf (10+u) - ∑ a ∈ range q, L σ a s*L σ a u)) (by norm_num) (g.trans' ?_) v
    --> this : ∑ i, ∑ j, v i * v j * -((X i j - if i = j then 1e-3 else 0) + ↑σ * cf (10 + ↑i) * cf (10 + ↑j) - ∑ a ∈ range q, L σ a ↑i * L σ a ↑j) ≤ 1e-3 * ∑ i, v i ^ 2
    · simp only [mul_neg, mul_add, mul_sub, sum_neg_distrib, sum_add_distrib, sum_sub_distrib, neg_sub, sub_le_iff_le_add] at this
      --> this : ∑ x, ∑ x_1, v x * v x_1 * ∑ a ∈ range q, L σ a ↑x * L σ a ↑x_1 ≤ 1e-3 * ∑ i, v i ^ 2 + ((∑ x, ∑ x_1, v x * v x_1 * X x x_1 - ∑ x, ∑ x_1, v x * v x_1 * if x = x_1 then 1e-3 else 0) + ∑ x, ∑ x_1, v x * v x_1 * (↑σ * cf (10 + ↑x) * cf (10 + ↑x_1)))
      convert this.trans' (le_of_le_of_eq (a := 0) (b := ∑ a ∈ range q, (∑ s, v s*L σ a s)^2) (by positivity) (by einsum [])) using 1
      --> ⊢ … = 1e-3 * ∑ i, v i ^ 2 + ((∑ x, ∑ x_1, v x * v x_1 * X x x_1 - ∑ x, ∑ x_1, v x * v x_1 * if x = x_1 then 1e-3 else 0) + ∑ x, ∑ x_1, v x * v x_1 * (↑σ * cf (10 + ↑x) * cf (10 + ↑x_1)))
      simp only [mul_ite, mul_zero, Fintype.sum_ite_eq, ← sum_mul, ← sq, mul_comm (0.001 : ℝ), ← add_assoc, add_sub_cancel]
      --> ⊢ … = ∑ x, ∑ x_1, v x * v x_1 * X x x_1 + …
      congr 1 <;> einsum [dotProduct, mulVec]
    --> ⊢ ∑ i, ∑ j, (-((X i j - if i = j then 1e-3 else 0) + ↑σ * cf (10 + ↑i) * cf (10 + ↑j) - ∑ a ∈ range q, L σ a ↑i * L σ a ↑j)) ^ 2 ≤ ∑ i, ∑ i_1, C σ y ↑i ↑i_1 ^ 2
    gcongr 2 with s _ u
    --> s : Fin q;  a✝¹ : s ∈ univ;  u : Fin q;  a✝ : u ∈ univ
    --> ⊢ (-((X s u - if s = u then 1e-3 else 0) + ↑σ * cf (10 + ↑s) * cf (10 + ↑u) - ∑ a ∈ range q, L σ a ↑s * L σ a ↑u)) ^ 2 ≤ C σ y ↑s ↑u ^ 2
    rw [← sq_abs, abs_neg]; gcongr
    --> ⊢ |… - ∑ a ∈ range q, L σ a ↑s * L σ a ↑u| ≤ C σ y ↑s ↑u
    have b (a) (ha : a < q) : |(∑ b ∈ blk n lab a, Fr (mem s 0) b*Fr (mem u 0) b)^2 - mid (B s u a)^2| ≤ dist (B s u a) 0^2 - mid (B s u a)^2 := by
      have := fb a _ _ ha (p s).2.1.2 (p u).2.1.2
      --> this : Ball (S6 (fq a ↑(p s).2.1) (fq a ↑(p u).2.1) x) (∑ b ∈ blk n lab a, Fr (↑(p s).2.1) b * Fr (↑(p u).2.1) b)
      rw [← B] at this; simp only [sq, Numerics.dist, sub_zero]; /-> this : Ball (B (↑s) (↑u) a) (∑ b ∈ blk n lab a, Fr (↑(p s).2.1) b * Fr (↑(p u).2.1) b)  ⊢ |… * ∑ b ∈ blk n lab a, Fr (mem (↑s) 0) b * Fr (mem (↑u) 0) b - mid (B (↑s) (↑u) a) * mid (B (↑s) (↑u) a)| ≤ (|mid (B (↑s) (↑u) a)| + err (B (↑s) (↑u) a)) * (|mid (B (↑s) (↑u) a)| + err (B (↑s) (↑u) a)) - mid (B (↑s) (↑u) a) * mid (B (↑s) (↑u) a) -/ linarith only [mul_near this this, sq_abs (mid (B s u a))]
    grw [C, ← sum_near b, ← abs_of_nonneg (a := y^2/dl*|_|) (by positivity), abs_mul, abs_abs, ← abs_mul, ← abs_sub]
    --> ⊢ … ≤ |(if ↑s = ↑u then (2 * y - y ^ 2 - 1) * e' + cf 3 - 1e-3 else 0) - (2 * y - y ^ 2) * sign σ * A ↑s ↑u + ↑σ * cf (10 + ↑s) * cf (10 + ↑u) - ∑ a ∈ range q, (y ^ 2 / dl * (mid (B (↑s) (↑u) a) ^ 2 - A a ↑s * A a ↑u) + L σ a ↑s * L σ a ↑u) - y ^ 2 / dl * (∑ t ∈ range q, (∑ b ∈ blk n lab t, Fr (mem (↑s) 0) b * Fr (mem (↑u) 0) b) ^ 2 - ∑ t ∈ range q, mid (B (↑s) (↑u) t) ^ 2)|
    have e (s u) : A3 q n (Bm (0-1)) (Bm 0) (p s) (p u) = A s u := by simp (disch := side) [A3, Bm, A, p, lay.lab_mem, sq, Fr]
    have : (Em 0*Em 0) (p s) (p u) = ∑ a ∈ range q, (∑ b ∈ range n, Bm 0 s a (mem s 0) b*Bm 0 u a (mem u 0) b)^2 := by
      einsum [Em, mul_apply, A3, sum_range, Fintype.sum_prod_type, Bm_symm u, p]
    simp (disch := side) only [Em, Bm, lay.lab_mem, Nat.reduceLT, if_true, if_false, ite_zero_mul_ite_zero, and_self, sum_blk _ lab] at this
    --> this : (A3 q n (Bm (0 - 1)) (Bm 0) * A3 q n (Bm (0 - 1)) (Bm 0)) (p s) (p u) = ∑ i ∈ range q, (∑ i ∈ blk n lab i, Fr (mem (↑s) 0) i * Fr (mem (↑u) 0) i) ^ 2
    refine le_of_eq (congrArg _ ?_)
    simp only [← hX, Matrix.sub_apply, Matrix.smul_apply, submatrix_apply, this]
    --> ⊢ (((2 * y - y ^ 2 - 1) * e' + cf 3) • 1 s u - ((2 * y - y ^ 2) * sign σ) • A3 q n (Bm (0 - 1)) (Bm 0) (p s) (p u) - (y ^ 2 / dl) • (∑ i ∈ range q, (∑ i ∈ blk n lab i, Fr (mem (↑s) 0) i * Fr (mem (↑u) 0) i) ^ 2 - (((A3 q n (Bm (0 - 1)) (Bm 0)).submatrix p p)ᵀ * (A3 q n (Bm (0 - 1)) (Bm 0)).submatrix p p) s u) - if s = u then 1e-3 else 0) + ↑σ * cf (10 + ↑s) * cf (10 + ↑u) - ∑ a ∈ range q, L σ a ↑s * L σ a ↑u = …
    simp only [mul_apply, transpose_apply, submatrix_apply, e, sum_range, one_apply, Fin.val_inj, sum_add_distrib, ← mul_sum, sum_sub_distrib, smul_eq_mul]; split <;> ring
  refine gap_trace h hl ((fun s : Fin q => cf (10+s)) ᵥ* P) (fun v => ?_) (g2.trans' ?_) g3 g1 g0 e ha
  --> v : Fin q × Fin n × Fin n → ℝ
  --> ⊢ -(cf 3 * nsq v) ≤ v ⬝ᵥ Em 0 *ᵥ v ∧ v ⬝ᵥ Em 0 *ᵥ v ≤ cf 3 * nsq v + ((fun s => cf (10 + ↑s)) ᵥ* P ⬝ᵥ v) ^ 2
  · have := And.intro (k 0 two_pos v) (k 1 one_lt_two v)
    --> this : sign 0 * v ⬝ᵥ Em 0 *ᵥ v ≤ cf 3 * nsq v + ↑0 * ((fun s => cf (10 + ↑s)) ⬝ᵥ P *ᵥ v) ^ 2 ∧ sign 1 * v ⬝ᵥ Em 0 *ᵥ v ≤ cf 3 * nsq v + ↑1 * ((fun s => cf (10 + ↑s)) ⬝ᵥ P *ᵥ v) ^ 2
    norm_num [sign] at this; /-> this : -(v ⬝ᵥ Em 0 *ᵥ v) ≤ cf 3 * nsq v ∧ v ⬝ᵥ Em 0 *ᵥ v ≤ cf 3 * nsq v + ((fun s => cf (10 + ↑s)) ⬝ᵥ P *ᵥ v) ^ 2 -/ rwa [← dotProduct_mulVec, neg_le]
  --> ⊢ fro (Em 0) ≤ ∑ s ∈ range q, ∑ u ∈ range q, (∑ a ∈ range (cnt s), above (S6 (fq u (mem s a)) (fq u (mem s a)) x)) ^ 2
  trans ∑ s ∈ range q, ∑ u ∈ range q, (∑ i ∈ range n, ∑ j ∈ range n, Bm 0 s u i j*Bm 0 s u i j)^2
  --> ⊢ fro (Em 0) ≤ ∑ s ∈ range q, ∑ u ∈ range q, (∑ i ∈ range n, ∑ j ∈ range n, Bm 0 s u i j * Bm 0 s u i j) ^ 2
  · apply le_of_eq; /-> ⊢ fro (Em 0) = ∑ s ∈ range q, ∑ u ∈ range q, (∑ i ∈ range n, ∑ j ∈ range n, Bm 0 s u i j * Bm 0 s u i j) ^ 2 -/ einsum [fro, Em, A3, sum_range, Fintype.sum_prod_type]
  --> ⊢ ∑ s ∈ range q, ∑ u ∈ range q, (∑ i ∈ range n, ∑ j ∈ range n, Bm 0 s u i j * Bm 0 s u i j) ^ 2 ≤ …
  blocks [Bm]; gcongr 4 with s hs u hu i hi
  --> s : ℕ;  hs : s ∈ range q;  u : ℕ;  hu : u ∈ range q
  --> ⊢ 0 ≤ ∑ i ∈ blk n lab s, ∑ i_1 ∈ blk n lab u, Fr i i_1 * Fr i i_1
  · simp only [← sq]; /-> ⊢ 0 ≤ ∑ i ∈ blk n lab s, ∑ i_1 ∈ blk n lab u, Fr i i_1 ^ 2 -/ positivity
  --> s : ℕ;  hs : s ∈ range q;  u : ℕ;  hu : u ∈ range q;  i : ℕ;  hi : i ∈ blk n lab s
  --> ⊢ ∑ i_1 ∈ blk n lab u, Fr i i_1 * Fr i i_1 ≤ above (S6 (fq u i) (fq u i) x)
  · exact (fb u i i (Finset.mem_range.1 hu) (mem_blk.1 hi).1 (mem_blk.1 hi).1).above
end Numerics.Tool

end
end

section -- A.Small2

/-! The last channel of a small MPS, and the trace job. -/
noncomputable section
namespace Numerics.Tool
open Finset
set_option maxHeartbeats 400000
variable [Arg 0] [Ok] [Arg 1]

lemma R_ball {i j} : Ball (R i j) (mid (R i j)) := .self _
lemma small2 (ht : ty = 0) (h : job = 1) (hj : jb = 2) {pos1} (L : Lay n1 q z lab1 pos1 cnt1 mem1) : Chan c (Em 2) := by
  let σ (k) : ℝ := if sg k = 0 then 1 else -1
  let P (k) (X Y : ℕ → ℕ → ℝ) (s i j) := ∑ a ∈ blk n1 lab1 s, (X a i*Y a j + Y a i*(σ k*X a j))
  let Z (X : ℕ → ℕ → ℝ) (a i) := ∑ j ∈ range n, wq (lab1 a) (lab j)*X a j*Nr i j
  let X (a i) := mid (R a i)
  obtain ⟨v, hv⟩ : ∃ v : Ker, ∀ k, v k = P k X (Vr k) := ⟨_, fun _ => rfl⟩
  obtain ⟨y, hy⟩ : ∃ y : Ker, ∀ k s i j, y k s i j = wq s (lab i)*(wq s (lab j)*∑ u ∈ range q, wq s u^2*P k (Z X) (Z (Vr k)) u i j) := ⟨_, by intros; /-> k✝ s✝ i✝ j✝ : ℕ  ⊢ ?m.190 k✝ s✝ i✝ j✝ = wq s✝ (lab i✝) * (wq s✝ (lab j✝) * ∑ u ∈ range q, wq s✝ u ^ 2 * P k✝ (Z X) (Z (Vr k✝)) u i✝ j✝) -/ rfl⟩
  have sP (k X Y s i j) : σ k*P k X Y s j i = P k X Y s i j := by simp only [P, σ]; /-> ⊢ (if sg k = 0 then 1 else -1) * ∑ i_1 ∈ blk n1 lab1 s, (X i_1 j * Y i_1 i + Y i_1 j * ((if sg k = 0 then 1 else -1) * X i_1 i)) = ∑ i_1 ∈ blk n1 lab1 s, (X i_1 i * Y i_1 j + Y i_1 i * ((if sg k = 0 then 1 else -1) * X i_1 j)) -/ split <;> einsum []
  have sy (k s i j) : σ k*y k s j i = y k s i j := by einsum [hy, ← sP k _ _ _ i j]
  have ip (k u y) (h : ∀ s i j, σ k*y s j i = y s i j) : ip3 q n (v u) y = (1+σ u*σ k)*∑ a ∈ range n1, ∑ j ∈ range n, Vr u a j*∑ i ∈ range n, X a i*y (lab1 a) i j := by
    rw [← L.fiber fun s a => ∑ j ∈ range n, Vr u a j*∑ i ∈ range n, X a i*y s i j]
    --> ⊢ ip3 q n (v u) y = (1 + σ u * σ k) * ∑ s ∈ range q, ∑ i ∈ blk n1 lab1 s, ∑ j ∈ range n, Vr u i j * ∑ i_1 ∈ range n, X i i_1 * y s i_1 j
    simp only [ip3, hv, P, sum_add_distrib, add_mul]; congr 1
    --> ⊢ ∑ x ∈ range q, ∑ x_1 ∈ range n, ∑ x_2 ∈ range n, (∑ x ∈ blk n1 lab1 x, X x x_1 * Vr u x x_2) * y x x_1 x_2 = 1 * …
    · einsum []
    --> ⊢ ∑ x ∈ range q, ∑ x_1 ∈ range n, ∑ x_2 ∈ range n, (∑ x ∈ blk n1 lab1 x, Vr u x x_1 * (σ u * X x x_2)) * y x x_1 x_2 = σ u * σ k * …
    · conv_lhs => enter [2, s, 2, i, 2, j]; rw [← h]
      --> ⊢ ∑ s ∈ range q, ∑ i ∈ range n, ∑ j ∈ range n, (∑ x ∈ blk n1 lab1 s, Vr u x i * (σ u * X x j)) * (σ k * y s j i) = …
      einsum []
  refine chan3 Bm_symm Bm_symm v y (fun k => by ext; blocks [ap3, Bm]; einsum [hy, hv, P, Z]) (job_few h (by omega) fun _ hk g => ?_)
  --> x✝ : Arg 2;  hk : k < K;  g : few = 1
  --> ⊢ Fit c (fun u => ip3 q n (v u) (y k)) (fun u => ip3 q n (v u) (v k)) (ip3 q n (y k) (y k)) k
  have l1 := @L.lab_lt
  --> l1 : ∀ {i : ℕ}, i < n1 → lab1 i < q
  have l2 := @L.mem_lt
  --> l2 : ∀ {s i : ℕ}, s < q → i < cnt1 s → mem1 s i < n1
  have S (s) (hs : s < q) (f : ℕ → ℝ) : ∑ t ∈ range (2*z), (if t/2 < cnt1 s then f t else 0) = ∑ a ∈ blk n1 lab1 s, (f (pos1 a*2+0) + f (pos1 a*2+1)) := by
    rw [mul_comm]; blocks [↓sum_blocks, sum_blocks, block_div, L.sum hs]; /-> ⊢ ∑ i ∈ blk n1 lab1 s, ∑ x ∈ range 2, f (pos1 i * 2 + x) = … -/ simp [sum_range_succ]
  have b (s i j) (hs : s < q) (hi : i < n) (hj : j < n) : Ball (S6 (pa s i) (pb s j) (2*z)) (P k (Z X) (Z (Vr k)) s i j) := by
    ball []; blocks [S s hs, block_div, block_mod, L.of_blk, Nat.reduceEqDiff, P, Z, X, σ]
  have b (s j) (hs : s < q) (hj : j < n) : Row S8n S8R (ev s j) n (y k s · j) := by
    ball []; intro i hi; rw [← hy, ite_eq_right_iff.2 (show _ ∨ _ → _ by rintro (h | h) <;> simp [hy, wq_zero _ h, ht])]
    --> i : ℕ;  hi : i < n
    --> ⊢ (if (if i < j then sg k else 0) = 0 then 1 else -1) * y k s (max i j) (min i j) = y k s i j
    obtain h | h := lt_or_ge i j
    --> h : i < j
    · simp [h, h.le, ← sy k s i j, σ]
    --> h : j ≤ i
    · simp [h, h.not_gt]
  refine few_spec g hk (by side) (fun s a j => ∑ i ∈ range n, X a i*(if s = 0 then y else v) k (lab1 a) i j) (fun s hs => ?_) (fun u => ?_) ?_
  --> s : ℕ;  hs : s < 2
  --> ⊢ Row S9n S9R (df (if kd ≠ 4 then s * nf else q + 1 - s)) (nr * nc) fun a => ∑ i ∈ range n, X (a / nc) i * (if s = 0 then y else v) k (lab1 (a / nc)) i (a % nc)
  · interval_cases s <;> ball [mul_one] <;> simp (disch := side) only [kind_case] <;> intro t ht
    --> hs : 0 < 2;  t : ℕ;  ht : t < n1 * n
    --> ⊢ ∑ t_1 ∈ range n, mid (R (t / n) t_1) * y k (lab1 (t / n)) t_1 (t % n) = ∑ i ∈ range n, X (t / n) i * (if True then y else v) k (lab1 (t / n)) i (t % n)
    · rfl
    --> hs : 1 < 2;  t : ℕ;  ht : t < n1 * n  ⊢ (long)
    simp only [show (if sg k = 0 then 1 else -1) = σ k from rfl]
    blocks [S _ (l1 (quot_lt ht)), block_div, block_mod, L.of_blk, Nat.reduceEqDiff]; /-> ⊢ ∑ i ∈ blk n1 lab1 (lab1 (t / n)), ((∑ i_1 ∈ range n, mid (R (t / n) i_1) * mid (R i i_1)) * Vr k i (t % n) + (∑ i_1 ∈ range n, mid (R (t / n) i_1) * Vr k i i_1) * (σ k * mid (R i (t % n)))) = ∑ i ∈ range n, X (t / n) i * v k (lab1 (t / n)) i (t % n) -/ einsum [hv, P, X]
  --> u : ℕ
  --> ⊢ have P := fun s => f u * ∑ i ∈ range nr, ∑ j ∈ range nc, Vr u i j * ∑ i_1 ∈ range n, X i i_1 * (if s = 0 then y else v) k (lab1 i) i_1 j; ip3 q n (v u) (y k) = P 0 ∧ ip3 q n (v u) (v k) = P 1
  · have : f u = 1+σ u*σ k := by simp [f, σ, sg, kd, ht, hj]; /-> ⊢ (if (if u < kp then 0 else 1) = if k < kp then 0 else 1 then 2 else 0) = 1 + if k < kp then if u < kp then 1 else -1 else -if u < kp then 1 else -1 -/ grind only
    simp (disch := side) only [kind_case, this]
    --> ⊢ ip3 q n (v u) (y k) = (1 + σ u * σ k) * ∑ i ∈ range n1, ∑ i_1 ∈ range n, Vr u i i_1 * ∑ i_2 ∈ range n, X i i_2 * (if True then y else v) k (lab1 i) i_2 i_1 ∧ ip3 q n (v u) (v k) = (1 + σ u * σ k) * ∑ i ∈ range n1, ∑ i_1 ∈ range n, Vr u i i_1 * ∑ i_2 ∈ range n, X i i_2 * (if 1 = 0 then y else v) k (lab1 i) i_2 i_1
    exact ⟨ip k u _ (sy k), ip k u _ (by simp [hv, sP])⟩
  --> ⊢ ip3 q n (y k) (y k) ≤ e
  · simp (disch := side) only [e, if_neg, if_pos, ip3]
    --> ⊢ ∑ s ∈ range q, ∑ i ∈ range n, ∑ j ∈ range n, y k s i j * y k s i j ≤ ∑ s ∈ range q, ∑ j ∈ range n, above (S8 (ev s j) (ev s j) n)
    gcongr 1 with s hs; rw [sum_comm]; gcongr with j hj
    --> s : ℕ;  hs : s ∈ range q;  j : ℕ;  hj : j ∈ range n
    --> ⊢ ∑ x ∈ range n, y k s x j * y k s x j ≤ above (S8 (ev s j) (ev s j) n)
    rw [mem_range] at hs hj; /-> hs : s < q;  hj : j < n -/ exact (S8_dot (b s j hs hj) (b s j hs hj)).above

lemma trace_job (h : job = 1) (hj : jb = 3) {B} (hB : Symm B) (b : ∀ s u a, s < q → u < q → a < xx → Row S5n S5R (fp (s*q+u) a) xx (B s u a))
    (hz : ∀ s a, a < xx → size s ≤ a → ∀ u i, B s u a i = 0) :
    num c 2 = 0 ∧ (A3 q xx B B^4).trace ≤ num c 1^4 := by
  facts [job, hj, if_true, tot, sum_blocks] h
  --> h : (num c 2 = 0 ∧ (ty = 0 ∨ m = 4)) ∧ ∑ i ∈ range q, ∑ j ∈ range q, vec ≤ num c 1 ^ 4
  refine ⟨h.1.1, ?_⟩
  --> ⊢ (A3 q xx B B ^ 4).trace ≤ num c 1 ^ 4
  grw [trace_four hB, ← h.2]; gcongr with s hs t ht
  --> s : ℕ;  hs : s ∈ range q;  t : ℕ;  ht : t ∈ range q
  --> ⊢ ∑ u ∈ range q, ∑ v ∈ range q, (∑ a ∈ range xx, ∑ b ∈ range xx, (∑ i ∈ range xx, B s u a i * B t u b i) * ∑ i ∈ range xx, B s v a i * B t v b i) ^ 2 ≤ vec
  generalize e : Arg.mk _ = i
  --> i : Arg 2;  e : { val := s * q + t } = i
  have e : k = s*q+t := e ▸ rfl
  rw [mem_range] at hs ht
  --> hs : s < q;  ht : t < q
  let P (u y) := ∑ i ∈ range xx, B s u (y/size t) i*B t u (y%size t) i
  have l (s) (h : s < q) : range (size s) ⊆ range xx := by unfold size xx; /-> ⊢ range (if ty = 1 then zb * za else cnt s) ⊆ range (if ty = 1 then zb * za else x) -/ split <;> simp [lay.b s h]
  have d (y) (h : y < size s*size t) : y/size t < xx := mem_range.1 (l s hs (mem_range.2 (quot_lt h)))
  have d (y) (h : y < size s*size t) : y%size t < xx := mem_range.1 (l t ht (mem_range.2 (rem_lt h)))
  have r (u) (hu : u < q) : Row S6n S6R (ta u) tl (P u) := by ball [tl, e]; /-> ⊢ ∀ t_1 < tl, ∑ t_2 ∈ range xx, B s u (t_1 / size t) t_2 * B t u (t_1 % size t) t_2 = P u t_1 -/ simp [P]
  have p (u v) : ∑ y ∈ range tl, P u y*P v y = ∑ a ∈ range xx, ∑ b ∈ range xx, (∑ i ∈ range xx, B s u a i*B t u b i)*∑ i ∈ range xx, B s v a i*B t v b i := by
    blocks [tl, e, hj, ht, block_div, block_mod, sum_blocks, P]
    --> ⊢ ∑ i ∈ range (size s), ∑ i_1 ∈ range (size t), (∑ i_2 ∈ range xx, B s u i i_2 * B t u i_1 i_2) * ∑ i_2 ∈ range xx, B s v i i_2 * B t v i_1 i_2 = …
    rw [sum_subset (l s hs), sum_comm, sum_subset (l t ht), sum_comm] <;> simp +contextual [hz]
  have g (u) (hu : u < q) : ∑ y ∈ range tl, P u y^2 ≤ G' u/2^29 := by
    have := le_of_sq_le_sq (b := (G' u : ℝ)) (((S6_dot (r u hu) (r u hu)).square 4194304).trans (by simp only [G', square, mag, rad, Nat.cast_pow, le_refl])) (Nat.cast_nonneg _)
    --> this : (∑ t ∈ range tl, P u t * P u t) * 2 ^ 51 / ↑4194304 ≤ ↑(G' u)
    push_cast [sq] at this ⊢; /-> this : (∑ t ∈ range tl, P u t * P u t) * 2 ^ 51 / 4194304 ≤ ↑(G' u)  ⊢ ∑ i ∈ range tl, P u i * P u i ≤ ↑(G' u) / 2 ^ 29 -/ linarith
  simp only [vec, if_pos hj, trace, Nat.cast_sum, sum_div]; gcongr with u hu v hv
  --> u : ℕ;  hu : u ∈ range q;  v : ℕ;  hv : v ∈ range q
  --> ⊢ … ≤ ↑(if G' u * G' v < 9999 then G' u * G' v else square (S6 (ta u) (ta v) tl) 4194304) / 288230376151711744
  rw [mem_range] at hu hv; split
  --> hu : u < q;  hv : v < q;  h✝ : G' u * G' v < 9999  ⊢ … ≤ ↑(G' u * G' v) / 288230376151711744
  · grw [← p, sum_mul_sq_le_sq_mul_sq, g u hu, g v hv]; push_cast; /-> ⊢ ↑(G' u) / 2 ^ 29 * (↑(G' v) / 2 ^ 29) ≤ ↑(G' u) * ↑(G' v) / 288230376151711744 -/ linarith
  --> hu : u < q;  hv : v < q;  h✝ : ¬G' u * G' v < 9999
  --> ⊢ … ≤ ↑(square (S6 (ta u) (ta v) tl) 4194304) / 288230376151711744
  · grw [← p, ← (S6_dot (r u hu) (r v hv)).square]; push_cast; /-> ⊢ (∑ y ∈ range tl, P u y * P v y) ^ 2 ≤ ((∑ y ∈ range tl, P u y * P v y) * 2 ^ 51 / 4194304) ^ 2 / 288230376151711744 -/ linarith

lemma trace_small (ht : ty = 0) (h : job = 1) (hj : jb = 3) : num c 2 = 0 ∧ (Em 0^4).trace ≤ num c 1^4 := by
  convert trace_job h hj (B := fun s u a b => if a < cnt s then if b < cnt u then Fr (mem s a) (mem u b) else 0 else 0) (by intro _ _ _ _; /-> s✝ u✝ i✝ j✝ : ℕ  ⊢ (fun s u a b => if a < cnt s then if b < cnt u then Fr (mem s a) (mem u b) else 0 else 0) s✝ u✝ i✝ j✝ = (fun s u a b => if a < cnt s then if b < cnt u then Fr (mem s a) (mem u b) else 0 else 0) u✝ s✝ j✝ i✝ -/ simp only [Fr_comm, ← ite_and, and_comm])
    (by blocks []; intros; ball []; simp [ite_and]) (by simp [size, ht]; omega) using 2
  --> ⊢ (Em 0 ^ 4).trace = ((A3 q xx (fun s u a b => if a < cnt s then if b < cnt u then Fr (mem s a) (mem u b) else 0 else 0) fun s u a b => if a < cnt s then if b < cnt u then Fr (mem s a) (mem u b) else 0 else 0) ^ 4).trace
  rw [Em, trace_four Bm_symm, trace_four (by intro _ _ _ _; /-> s✝ u✝ i✝ j✝ : ℕ  ⊢ … s✝ u✝ i✝ j✝ = (fun s u a b => …) u✝ s✝ j✝ i✝ -/ simp only [Fr_comm, ← ite_and, and_comm])]
  iterate 4 refine range_congr rfl fun _ _ => ?_
  --> x✝⁷ : ℕ;  x✝⁶ : x✝⁷ < q;  x✝⁵ : ℕ;  x✝⁴ : x✝⁵ < q;  x✝³ : ℕ;  x✝² : x✝³ < q;  x✝¹ : ℕ;  x✝ : x✝¹ < q
  --> ⊢ (long)
  conv_lhs => tactic => blocks [Bm]; /-> ⊢ (∑ i ∈ blk n lab x✝⁷, ∑ x ∈ blk n lab x✝⁵, (∑ x_1 ∈ blk n lab x✝³, Fr i x_1 * Fr x x_1) * ∑ x_1 ∈ blk n lab x✝¹, Fr i x_1 * Fr x x_1) ^ 2 = ?m.361 -/ rfl
  symm
  blocks []
end Numerics.Tool

end
end

section -- A.Ring

/-! The traces of channels as partition functions, and the ring tool. -/
noncomputable section
namespace Numerics.Tool
open Finset

lemma digit_surj {b m} (f : Fin m → ℕ) (h : ∀ i, f i < b) : ∃ x < b^m, ∀ i : Fin m, digit b x i = f i :=
  ⟨_, (finFunctionFinEquiv fun i => ⟨_, h i⟩).2, fun i => by rw [← digit_eq, Equiv.symm_apply_apply]⟩
lemma digit_inj {b m x y} (hx : x < b^m) (hy : y < b^m) (h : ∀ i : Fin m, digit b x i = digit b y i) : x = y :=
  Fin.mk.inj (finFunctionFinEquiv.symm.injective (a₁ := ⟨x, hx⟩) (a₂ := ⟨y, hy⟩) (funext fun i => Fin.ext (h i)))

variable [Arg 0] [Ok]
def MI (q) : Model (Fin q) := ⟨fun _ => 1, (I · ·)⟩
lemma MI_good {q} (hc : 0 < cd) (h : (MI q).Le (NM cd)) : (MI q).Good (64*cd) := by
  obtain ⟨f, -, a, b, c⟩ := h
  --> f : Fin q → Fin (dim cd);  a : ∀ (x : Fin q), (MI q).mu x = (NM cd).mu (f x)
  --> b : ∀ (x y : Fin q), (MI q).K x y = (NM cd).K (f x) (f y)
  --> c : ∀ (t u : Fin (dim cd)), (NM cd).mu t * (NM cd).K t u ≠ 0 → ∃ x, f x = t
  obtain ⟨g1, g2, g3, ⟨x, g⟩, g4⟩ := NM_good hc
  --> g1 : ∀ (x : Fin (dim cd)), 0 ≤ (NM cd).mu x;  g2 : ∀ (x y : Fin (dim cd)), 0 ≤ (NM cd).K x y
  --> g3 : ∀ (x y : Fin (dim cd)), (NM cd).K x y = (NM cd).K y x
  --> g4 : ∀ (x y : Fin (dim cd)), (NM cd).mu x ≤ Real.exp (64 * ↑cd) ∧ (NM cd).K x y ≤ Real.exp (64 * ↑cd)
  --> x : Fin (dim cd);  g : 1 ≤ (NM cd).mu x ∧ 1 ≤ (NM cd).K x x
  obtain ⟨x, rfl⟩ := c x x (by nlinarith)
  --> x : Fin q;  g : 1 ≤ (NM cd).mu (f x) ∧ 1 ≤ (NM cd).K (f x) (f x)
  constructor <;> simp only [a, b] <;> first | tauto | intros; apply g4

lemma mps_mom (ht : ty ≠ 1) (hc : 0 < cd) (k : cd%8 < 7) (h : (MI q).Le (NM cd)) (m) (hm : 0 < m) :
    Mom (XX 0 (8*m) cd - m*num (4*t+3) 0).exp (XX 7 (8*m) cd - m*num (4*t+3) 0).exp fun j => (Em j^m).trace := by
  obtain ⟨ω, p, e, l⟩ : ∃ ω > 0, (num (4*t+3) 0).exp = ω^4 ∧ ω^2*lam = 1 := ⟨_, (num (4*t+3) 0/4).exp_pos, by simp [lam, ht, ← Real.exp_nat_mul, ← Real.exp_add]; /-> ⊢ num (4 * t + 3) 0 = 4 * (num (4 * t + 3) 0 / 4) ∧ 2 * (num (4 * t + 3) 0 / 4) + -num (4 * t + 3) 0 / 2 = 0 -/ constructor <;> ring⟩
  have i (s u) : I s u = (ω*wq s u)^2 := by rw [mul_pow, wq_sq, mul_left_comm, l]; /-> ⊢ ↑(I s u) = ↑(J s u) * 1 -/ simp [mps_case ht]
  let N : Model (Fin n) := ⟨1, fun i j => Fr i j/(ω*wq (lab i) (lab j))⟩
  let L (i : Fin n) : Fin q := ⟨_, lay.lab_lt i.2⟩
  let δ (j s i) := if 0 < j then ω*wq s (lab i) else if lab i = s then 1 else 0
  let χ (j) := if 0 < j then ω^4 else 1
  have a (j s i) : (MI q).leg N L j s i = δ j s i^2 := by simp [Model.leg, MI, N, L, δ, *, Fin.ext_iff, @eq_comm _ s.1]
  have b (j s u) (i k : Fin n) : χ j*Bm j s u i k = δ j s i*δ j u k*ω*wq s u*(MI q).legK N L j i k := by
    have : Fr i k = N.K i k*(ω*wq (lab i) (lab k)) := (div_mul_cancel_of_imp fun h => Fr_zero ht i.2 k.2 (by simpa [p.ne'] using h)).symm
    simp only [χ, Bm, δ, Model.legK, MI, L, Nr, *]; split_ifs <;> subst_vars <;> ring
  have c (j) : ((MI q).net N L j).Z m = (χ (j-1)*χ j)^m*(Em j^m).trace :=
    Z_embed _ _ (·) (fun x => δ (j-1) x.1 x.2.1*δ j x.1 x.2.2) _ hm Function.injective_id (fun t _ _ => ⟨t, rfl⟩) (fun x => by simp only [Model.net, a]; dsimp only [MI]; /-> j : ℕ;  x : Fin q × Fin n × Fin n  ⊢ 1 * (δ j ↑x.1 ↑x.2.2 ^ 2 * δ (j - 1) ↑x.1 ↑x.2.1 ^ 2) = δ (j - 1) ↑x.1 ↑x.2.1 * δ j ↑x.1 ↑x.2.2 * (δ (j - 1) ↑x.1 ↑x.2.1 * δ j ↑x.1 ↑x.2.2) -/ ring)
      fun x y => by rw [Em, A3, mul_mul_mul_comm, b, b]; simp only [Model.net, MI, i]; /-> j : ℕ;  x y : Fin q × Fin n × Fin n  ⊢ (long) -/ ring
  obtain ⟨h0, h1, h2, h3⟩ := XX_mom hm hc k (MI_good hc h) (h.ring m).Z.symm N L
  --> h0 : 0 ≤ ((MI q).net N L 0).Z m
  --> h1 : ∀ j ≤ 2, ((MI q).net N L j).Z m ≤ ((MI q).net N L 0).Z m * Real.exp (XX 0 (8 * m) cd) ^ j
  --> h2 : ((MI q).net N L 1).Z m ^ 2 ≤ ((MI q).net N L 0).Z m * ((MI q).net N L 2).Z m
  --> h3 : Real.exp (XX 0 (8 * m) cd) * (((MI q).net N L 1).Z m - Real.exp (XX 7 (8 * m) cd) * ((MI q).net N L 0).Z m) ≤ ((MI q).net N L 2).Z m - Real.exp (XX 7 (8 * m) cd) * ((MI q).net N L 1).Z m
  simp only [Real.exp_sub, Real.exp_nat_mul, e]
  --> ⊢ Mom (Real.exp (XX 0 (8 * m) cd) / (ω ^ 4) ^ m) (Real.exp (XX 7 (8 * m) cd) / (ω ^ 4) ^ m) fun j => (Em j ^ m).trace
  have p : 0 < (ω^4)^m := by positivity
  simp only [c, χ, mul_pow _ _ m, ite_pow, one_pow, Nat.reduceSub, Nat.reduceLT, if_true, if_false, one_mul] at h0 h1 h2 h3
  --> h0 : 0 ≤ (Em 0 ^ m).trace
  --> h1 : ∀ j ≤ 2, ((if 0 < j - 1 then (ω ^ 4) ^ m else 1) * if 0 < j then (ω ^ 4) ^ m else 1) * (Em j ^ m).trace ≤ (Em 0 ^ m).trace * Real.exp (XX 0 (8 * m) cd) ^ j
  --> h2 : ((ω ^ 4) ^ m * (Em 1 ^ m).trace) ^ 2 ≤ (Em 0 ^ m).trace * ((ω ^ 4) ^ m * (ω ^ 4) ^ m * (Em 2 ^ m).trace)
  --> h3 : Real.exp (XX 0 (8 * m) cd) * ((ω ^ 4) ^ m * (Em 1 ^ m).trace - Real.exp (XX 7 (8 * m) cd) * (Em 0 ^ m).trace) ≤ (ω ^ 4) ^ m * (ω ^ 4) ^ m * (Em 2 ^ m).trace - Real.exp (XX 7 (8 * m) cd) * ((ω ^ 4) ^ m * (Em 1 ^ m).trace)
  generalize (ω^4)^m = y at p h1 h2 h3
  --> y : ℝ;  p : 0 < y
  --> h1 : ∀ j ≤ 2, ((if 0 < j - 1 then y else 1) * if 0 < j then y else 1) * (Em j ^ m).trace ≤ …
  --> h2 : (y * (Em 1 ^ m).trace) ^ 2 ≤ (Em 0 ^ m).trace * (y * y * (Em 2 ^ m).trace)
  --> h3 : Real.exp (XX 0 (8 * m) cd) * (y * (Em 1 ^ m).trace - …) ≤ y * y * (Em 2 ^ m).trace - Real.exp (XX 7 (8 * m) cd) * (y * (Em 1 ^ m).trace)
  --> ⊢ Mom (Real.exp (XX 0 (8 * m) cd) / y) (Real.exp (XX 7 (8 * m) cd) / y) fun j => (Em j ^ m).trace
  refine ⟨h0, fun j h => ?_, le_of_mul_le_mul_left (by linarith) (mul_pos p p), by field_simp; /-> ⊢ Real.exp (XX 0 (8 * m) cd) * (y * (Em 1 ^ m).trace - Real.exp (XX 7 (8 * m) cd) * (Em 0 ^ m).trace) ≤ y * (y * (Em 2 ^ m).trace - (Em 1 ^ m).trace * Real.exp (XX 7 (8 * m) cd)) -/ linarith⟩
  --> j : ℕ;  h : j ≤ 2  ⊢ (Em j ^ m).trace ≤ (Em 0 ^ m).trace * (Real.exp (XX 0 (8 * m) cd) / y) ^ j
  specialize h1 j h; /-> h1 : ((if 0 < j - 1 then y else 1) * if 0 < j then y else 1) * (Em j ^ m).trace ≤ (Em 0 ^ m).trace * Real.exp (XX 0 (8 * m) cd) ^ j -/ interval_cases j <;> simp at h1 ⊢ <;> field_simp <;> linarith

def Dr (s a) := ∏ i ∈ range m, wq (loc (lab1 s) a i) (loc (lab1 s) a ((i+1)%m))
def Kr (k y a u b) := ∏ i ∈ range k, wq (loc y a i) (loc u b i)^2
def Br : Ker := fun s u a b => Dr s a*(Dr u b*Kr m (lab1 s) a (lab1 u) b)
lemma Br_symm : Symm Br := fun _ _ _ _ => by simp only [Br, Kr, wq_comm]; /-> ⊢ Dr x✝³ x✝¹ * (Dr x✝² x✝ * ∏ i ∈ range m, wq (loc (lab1 x✝³) x✝¹ i) (loc (lab1 x✝²) x✝ i) ^ 2) = Dr x✝² x✝ * (Dr x✝³ x✝¹ * ∏ i ∈ range m, wq (loc (lab1 x✝³) x✝¹ i) (loc (lab1 x✝²) x✝ i) ^ 2) -/ ring

variable (ht : ty = 1) (hr : ring = 1) (hq : 0 < q0)
include ht hr hq
lemma ring_sizes : zb*za = z^m ∧ yb*ya = n1^m ∧ (∀ a i, digit z a i < z) ∧ ∀ y a i, loc y a i < nw := by
  facts [ring, type_case.1 ht] hr
  have h := (hr.2.2.1 0 hq).1
  --> h : nat (o + 7) 0 < n1 * z * z
  simp only [za, zb, ya, yb, pow_sub_mul_pow _ hr.1, true_and, loc, type_case.1 ht]
  --> ⊢ (∀ (a i : ℕ), digit z a i < z) ∧ ∀ (y a i : ℕ), digit n1 y i * z + digit z a i < n1 * z
  have p (a i) : digit z a i < z := Nat.mod_lt _ (rem_lt h).pos
  exact ⟨p, fun _ _ _ => block_lt (Nat.mod_lt _ (quot_lt (quot_lt h)).pos) (p ..)⟩

lemma ring_trace (h : (MI q0).Le (NM cd)) {L} (hL : 0 < L) : Zc cd m L = ((num (4*t+3) 0/4).exp^(4*m))^L*(A3 q (zb*za) Br Br^L).trace := by
  obtain ⟨hz, hy, d, l⟩ := ring_sizes ht hr hq
  --> hz : zb * za = z ^ m;  hy : yb * ya = n1 ^ m;  d : ∀ (a i : ℕ), digit z a i < z
  --> l : ∀ (y a i : ℕ), loc y a i < nw
  facts [ring, hy] hr
  obtain ⟨-, -, h1, h2, h3, h4⟩ := hr
  --> h1 : ∀ s < q0, nat (o + 7) s < nw * z ∧ ∀ u < q0, I s u = J (nat (o + 7) s / z) (nat (o + 7) u / z) * J (two (nat (o + 7) s)) (two (nat (o + 7) u))
  --> h2 : ∀ e < nw * z, hits (o + 7) q0 e = 1 ∨ hits (o + 7) q0 e = 0 ∧ ∀ u < nw * z, J (e / z) (u / z) * J (two e) (two u) = 0
  --> h3 : ∀ s < q, lab1 s < n1 ^ m
  --> h4 : ∀ y < n1 ^ m, hits (o + 6) q y = 1 ∨ hits (o + 6) q y = 0 ∧ ∏ i ∈ range m, min 1 (∑ a ∈ range (z * z), J (digit n1 y i * z + a / z) (digit n1 y ((i + 1) % m) * z + a % z)) = 0
  have j (s u) : J s u = (num (4*t+3) 0/4).exp*wq s u^2 := by rw [wq_sq, mul_left_comm]; /-> ⊢ ↑(J s u) = ↑(J s u) * (Real.exp (num (4 * t + 3) 0 / 4) * lam) -/ simp [lam, ht, ← Real.exp_add, neg_div]
  rw [Zc, ← (h.ring m).Z, MI, ((hits_le (f := 1) (g := fun e u => J (e/z) (u/z)*J (two e) (two u)) h1 (by simp) h2).ring m).Z]
  --> ⊢ ({ mu := fun x => ↑(1 ↑x), K := fun x1 x2 => ↑(J (↑x1 / z) (↑x2 / z) * J (two ↑x1) (two ↑x2)) }.ring m).Z L = …
  refine Z_embed _ _ (fun x i => ⟨_, block_lt (l (lab1 x.1) x.2.1 i) (d x.2.2 i)⟩) (fun x => (num (4*t+3) 0/4).exp^m*Dr x.1 x.2.1*Dr x.1 x.2.2) _ hL ?_ (fun v _ g => ?_) ?_ ?_
  --> ⊢ Function.Injective fun x i => ⟨loc (lab1 ↑x.1) ↑x.2.1 ↑i * z + digit z ↑x.2.2 ↑i, ⋯⟩
  · intro ⟨s, a, b⟩ ⟨u, a', b'⟩ e
    --> s : Fin q;  a b : Fin (zb * za);  u : Fin q;  a' b' : Fin (zb * za)
    --> e : (fun x i => ⟨loc (lab1 ↑x.1) ↑x.2.1 ↑i * z + digit z ↑x.2.2 ↑i, ⋯⟩) (s, a, b) = (fun x i => ⟨loc (lab1 ↑x.1) ↑x.2.1 ↑i * z + digit z ↑x.2.2 ↑i, ⋯⟩) (u, a', b')
    --> ⊢ (s, a, b) = (u, a', b')
    have k (x y a b i) : x*z+digit z a i = y*z+digit z b i ↔ x = y ∧ digit z a i = digit z b i := ⟨fun h => by have := congr($h/z); simp only [block_div, d] at this; simpa [this] using h, by simp +contextual⟩
    simp only [funext_iff, Fin.mk.injEq, loc, k, forall_and] at e
    --> e : ((∀ (x : Fin m), digit n1 (lab1 ↑s) ↑x = digit n1 (lab1 ↑u) ↑x) ∧ ∀ (x : Fin m), digit z ↑a ↑x = digit z ↑a' ↑x) ∧ ∀ (x : Fin m), digit z ↑b ↑x = digit z ↑b' ↑x
    have k := digit_inj (h3 s s.2) (h3 u u.2) e.1.1
    --> k : lab1 ↑s = lab1 ↑u
    have := (h4 _ (h3 s s.2)).imp_right And.left
    --> this : hits (o + 6) q (lab1 ↑s) = 1 ∨ hits (o + 6) q (lab1 ↑s) = 0
    simp only [lab1] at k this
    --> k : nat (o + 6) ↑s = nat (o + 6) ↑u
    --> this : hits (o + 6) q (nat (o + 6) ↑s) = 1 ∨ hits (o + 6) q (nat (o + 6) ↑s) = 0
    refine Prod.ext (hits_inj (s := s) (by omega) k) ?_
    --> ⊢ (s, a, b).2 = (u, a', b').2
    ext; /-> ⊢ ↑(s, a, b).2.1 = ↑(u, a', b').2.1 -/ exacts [digit_inj (hz ▸ a.2) (hz ▸ a'.2) e.1.2, digit_inj (hz ▸ b.2) (hz ▸ b'.2) e.2]
  --> v x✝ : Fin m → Fin (nw * z)
  --> g : ({ mu := fun x => ↑(1 ↑x), K := fun x1 x2 => ↑(J (↑x1 / z) (↑x2 / z) * J (two ↑x1) (two ↑x2)) }.ring m).mu v * ({ mu := fun x => ↑(1 ↑x), K := fun x1 x2 => ↑(J (↑x1 / z) (↑x2 / z) * J (two ↑x1) (two ↑x2)) }.ring m).K v x✝ ≠ 0
  --> ⊢ ∃ x, (fun i => ⟨loc (lab1 ↑x.1) ↑x.2.1 ↑i * z + digit z ↑x.2.2 ↑i, ⋯⟩) = v
  · obtain ⟨y, hy, y1⟩ := digit_surj (fun i => v i/z/z) fun i => quot_lt ((quot_lt (v i).2).trans_eq (type_case.1 ht))
    --> y : ℕ;  hy : y < n1 ^ m;  y1 : ∀ (i : Fin m), digit n1 y ↑i = ↑(v i) / z / z
    have p (i) := rem_lt ((quot_lt (v i).2).trans_eq (type_case.1 ht))
    --> p : ∀ (i : Fin m), ↑(v i) / z % z < z
    obtain ⟨a, ha, a1⟩ := digit_surj _ p
    --> a : ℕ;  ha : a < z ^ m;  a1 : ∀ (i : Fin m), digit z a ↑i = ↑(v i) / z % z
    obtain ⟨b, hb, b1⟩ := digit_surj _ fun i => rem_lt (v i).2
    --> b : ℕ;  hb : b < z ^ m;  b1 : ∀ (i : Fin m), digit z b ↑i = ↑(v i) % z
    obtain e | ⟨-, e⟩ := h4 y hy
    --> e : hits (o + 6) q y = 1
    · obtain ⟨s, hs⟩ := hits_mem.1 (e.trans_ne one_ne_zero)
      --> s : Fin q;  hs : nat (o + 6) ↑s = y
      exact ⟨⟨s, ⟨a, hz ▸ ha⟩, b, hz ▸ hb⟩, by simp only [loc, lab1, hs, y1, a1, b1, Nat.div_add_mod']⟩
    --> e : ∏ i ∈ range m, min 1 (∑ a ∈ range (z * z), J (digit n1 y i * z + a / z) (digit n1 y ((i + 1) % m) * z + a % z)) = 0
    simp only [prod_range, ← finRotate_val, y1, prod_eq_zero_iff, min_eq_zero, one_ne_zero, false_or, sum_eq_zero_iff, mem_range] at e
    --> e : ∃ a ∈ univ, ∀ i < z * z, J (↑(v a) / z / z * z + i / z) (↑(v ((finRotate m) a)) / z / z * z + i % z) = 0
    obtain ⟨i, hi, e⟩ := e
    --> i : Fin m;  hi : i ∈ univ
    --> e : ∀ i_1 < z * z, J (↑(v i) / z / z * z + i_1 / z) (↑(v ((finRotate m) i)) / z / z * z + i_1 % z) = 0
    specialize e _ (block_lt (p i) (p (finRotate _ i)))
    --> e : J (↑(v i) / z / z * z + (↑(v i) / z % z * z + ↑(v ((finRotate m) i)) / z % z) / z) (↑(v ((finRotate m) i)) / z / z * z + (↑(v i) / z % z * z + ↑(v ((finRotate m) i)) / z % z) % z) = 0
    simp only [block_div, block_mod, p, Nat.div_add_mod'] at e
    --> e : J (↑(v i) / z) (↑(v ((finRotate m) i)) / z) = 0
    exact (g (mul_eq_zero_of_left (prod_eq_zero hi (by simp [-finRotate_apply, e])) _)).elim
  --> ⊢ ∀ (x : Fin q × Fin (zb * za) × Fin (zb * za)), (….mu fun i => ⟨loc (lab1 ↑x.1) ↑x.2.1 ↑i * z + digit z ↑x.2.2 ↑i, ⋯⟩) = Real.exp (num (4 * t + 3) 0 / 4) ^ m * Dr ↑x.1 ↑x.2.1 * Dr ↑x.1 ↑x.2.2 * (Real.exp (num (4 * t + 3) 0 / 4) ^ m * Dr ↑x.1 ↑x.2.1 * Dr ↑x.1 ↑x.2.2)
  all_goals
    simp only [Model.ring, A3, Br, Dr, Kr, two, loc, block_div, block_mod, d, Nat.cast_mul, j, prod_range, finRotate_val, prod_mul_distrib, prod_pow, Fin.prod_const, Pi.one_apply]
    intros; ring

lemma ring_balls : (∀ s a, Ball (D s a) (Dr s a) ∧ |Dr s a| ≤ 1) ∧ ∀ k ≤ 3, ∀ y a u b, Ball (kron k y a u b) (Kr k y a u b) := by
  have l := (ring_sizes ht hr hq).2.2.2
  --> l : ∀ (y a i : ℕ), loc y a i < nw
  facts [ring] hr
  have p {a : ℕ → ℕ} {g : ℕ → ℝ} (h : ∀ i, Ball (a i) (g i) ∧ |g i| ≤ 1) (k i) {v} (b : Ball v (∏ j ∈ range (min i k), g j)) :
      Ball (if i < k then mul (a i) v else v) (∏ j ∈ range (min (i+1) k), g j) := by
    split
    --> h✝ : i < k  ⊢ Ball (mul (a i) v) (∏ j ∈ range (min (i + 1) k), g j)
    · apply (Ball.mul (h i) b).eq; /-> ⊢ g i * ∏ j ∈ range (min i k), g j = ∏ j ∈ range (min (i + 1) k), g j -/ rw [min_eq_left, min_eq_left, prod_range_succ_comm] <;> omega
    --> h✝ : ¬i < k  ⊢ Ball v (∏ j ∈ range (min (i + 1) k), g j)
    · apply b.eq; congr 2; /-> ⊢ min i k = min (i + 1) k -/ omega
  refine ⟨fun s a => ⟨?_, ?_⟩, fun k h y a u b => ?_⟩
  --> s a : ℕ  ⊢ Ball (D s a) (Dr s a)
  · rw [D, Dr, ← congrArg range (min_eq_right hr.2.1)]; beta_reduce
    iterate 6 apply p (fun i => w_unit (l (lab1 s) a i) (l (lab1 s) a ((i+1)%m)))
    --> ⊢ Ball (4611686018427387904 + 2305843009213693952) (∏ j ∈ range (min 0 m), wq (loc (lab1 s) a j) (loc (lab1 s) a ((j + 1) % m)))
    exact Ball.one.eq (by simp)
  --> s a : ℕ  ⊢ |Dr s a| ≤ 1
  · rw [Dr, abs_prod]; /-> ⊢ ∏ x ∈ range m, |wq (loc (lab1 s) a x) (loc (lab1 s) a ((x + 1) % m))| ≤ 1 -/ exact prod_le_one (by simp) fun _ _ => (w_unit (l ..) (l ..)).2
  --> k : ℕ;  h : k ≤ 3;  y a u b : ℕ
  · rw [kron, Kr, ← congrArg range (min_eq_right h)]; beta_reduce
    iterate 3 apply p (fun i => W_unit (l y a i) (l u b i))
    --> ⊢ Ball (4611686018427387904 + 2305843009213693952) (∏ j ∈ range (min 0 k), wq (loc y a j) (loc u b j) ^ 2)
    exact Ball.one.eq (by simp)

variable [Arg 1] (h : job = 1)
include h
lemma ring_four (hj : jb = 3) (hm : m = 4) : (A3 q (zb*za) Br Br^4).trace ≤ num c 1^4 := by
  have l := (ring_sizes ht hr hq).2.2.2
  --> l : ∀ (y a i : ℕ), loc y a i < nw
  have ⟨d, k⟩ := ring_balls ht hr hq
  --> d : ∀ (s a : ℕ), Ball (D s a) (Dr s a) ∧ |Dr s a| ≤ 1
  --> k : ∀ k ≤ 3, ∀ (y a u b : ℕ), Ball (kron k y a u b) (Kr k y a u b)
  rw [show zb*za = xx by simp [xx, ht]]
  --> ⊢ (A3 q xx Br Br ^ 4).trace ≤ num c 1 ^ 4
  rw [type_case.1 ht] at l
  --> l : ∀ (y a i : ℕ), loc y a i < n1 * z
  refine (trace_job h hj Br_symm ?_ (by blocks []; omega)).2
  --> ⊢ ∀ (s u a : ℕ), s < q → u < q → a < xx → Row S5n S5R (fp (s * q + u) a) xx (Br s u a)
  blocks []; intros; ball []; simp [Br, Kr, hm, prod_range_succ_comm]; /-> s✝ u✝ a✝³ : ℕ;  a✝² : s✝ < q;  a✝¹ : u✝ < q;  a✝ : a✝³ < zb * za  ⊢ ∀ t < zb * za, zb * za ≤ a✝³ → Dr s✝ a✝³ = 0 ∨ Dr u✝ t = 0 ∨ wq (loc (lab1 s✝) a✝³ 3) (loc (lab1 u✝) t 3) = 0 ∨ wq (loc (lab1 s✝) a✝³ 2) (loc (lab1 u✝) t 2) = 0 ∨ wq (loc (lab1 s✝) a✝³ 1) (loc (lab1 u✝) t 1) = 0 ∨ wq (loc (lab1 s✝) a✝³ 0) (loc (lab1 u✝) t 0) = 0 -/ omega

lemma ring_chan (hj : jb = 0) : Chan c (A3 q (zb*za) Br Br) := by
  have ⟨d, k⟩ := ring_balls ht hr hq
  --> d : ∀ (s a : ℕ), Ball (D s a) (Dr s a) ∧ |Dr s a| ≤ 1
  --> k : ∀ k ≤ 3, ∀ (y a u b : ℕ), Ball (kron k y a u b) (Kr k y a u b)
  facts [ring] hr
  obtain ⟨m3, m6, -, -, l, -⟩ := hr
  --> m3 : 3 ≤ m;  m6 : m ≤ 6;  l : ∀ s < q, lab1 s < yb * ya
  obtain ⟨U, hU⟩ : ∃ U : ℕ → ℕ → ℝ, ∀ i a, Ball (U0 i a) (U i a) := ⟨_, fun _ _ => .self _⟩
  obtain ⟨Z, hZ⟩ : ∃ Z : ℕ → ℕ → ℕ → ℝ, ∀ s i a, Z s i a = ∑ b ∈ range (zb*za), Br s (lab i) a b*U i b := ⟨_, by intros; /-> s✝ i✝ a✝ : ℕ  ⊢ ?m.151 s✝ i✝ a✝ = ∑ b ∈ range (zb * za), Br s✝ (lab i✝) a✝ b * U i✝ b -/ rfl⟩
  let Y (s i a) := if lab i = s then U i a else 0
  let T (Y : ℕ → ℕ → ℕ → ℝ) (k s a b) := ∑ i ∈ range n, ∑ j ∈ blk n lab (lab i), Y s i a*Y s j b*Vr k i (pos j)
  let H (X Y : ℕ → ℕ → ℝ) (i j) := ∑ a ∈ range (zb*za), X i a*Y j a
  have ip (X Y u k) : ip3 q (zb*za) (T X u) (T Y k) = ∑ s ∈ range q, ∑ i ∈ range n, ∑ j ∈ blk n lab (lab i), Vr u i (pos j)*Phi (H (X s) (Y s)) (Vr k) i j := by
    trans ∑ s ∈ range q, ∑ i ∈ range n, ∑ j ∈ blk n lab (lab i), ∑ a ∈ range (zb*za), ∑ b ∈ range (zb*za), Vr u i (pos j)*X s i a*X s j b*T Y k s a b
    --> ⊢ ip3 q (zb * za) (T X u) (T Y k) = ∑ s ∈ range q, ∑ i ∈ range n, ∑ j ∈ blk n lab (lab i), ∑ a ∈ range (zb * za), ∑ b ∈ range (zb * za), Vr u i (pos j) * X s i a * X s j b * T Y k s a b
    · generalize T Y = v; /-> v : ℕ → ℕ → ℕ → ℕ → ℝ  ⊢ ip3 q (zb * za) (T X u) (v k) = ∑ s ∈ range q, ∑ i ∈ range n, ∑ j ∈ blk n lab (lab i), ∑ a ∈ range (zb * za), ∑ b ∈ range (zb * za), Vr u i (pos j) * X s i a * X s j b * v k s a b -/ einsum [ip3, T]
    --> ⊢ ∑ s ∈ range q, ∑ i ∈ range n, ∑ j ∈ blk n lab (lab i), ∑ a ∈ range (zb * za), ∑ b ∈ range (zb * za), Vr u i (pos j) * X s i a * X s j b * T Y k s a b = …
    · congr! 3; /-> a✝⁴ : i✝² < q;  a✝³ : i✝¹ < n;  a✝² : i✝ ∈ blk n lab (lab i✝¹);  a✝¹ : i✝ < n;  a✝ : lab i✝ = lab i✝¹  ⊢ ∑ a ∈ range (zb * za), ∑ b ∈ range (zb * za), Vr u i✝¹ (pos i✝) * X i✝² i✝¹ a * X i✝² i✝ b * T Y k i✝² a b = Vr u i✝¹ (pos i✝) * Phi (H (X i✝²) (Y i✝²)) (Vr k) i✝¹ i✝ -/ einsum [T, Phi, H]
  have iq (X u k) : ip3 q (zb*za) (T Y u) (T X k) = ∑ i ∈ range n, ∑ j ∈ blk n lab (lab i), Vr u i (pos j)*Phi (fun i => H U (X (lab i)) i) (Vr k) i j := by
    rw [ip]; /-> ⊢ ∑ s ∈ range q, ∑ i ∈ range n, ∑ j ∈ blk n lab (lab i), Vr u i (pos j) * Phi (H (Y s) (X s)) (Vr k) i j = … -/ blocks [Phi, H, Y]
  refine chan3 Br_symm Br_symm (T Y) (T Z) (fun k => by ext s a b; blocks [ap3, T, Y]; refine .trans ?_ (lay.fiber fun u i => ∑ j ∈ blk n lab u, Z s i a*Z s j b*Vr k i (pos j)); einsum [hZ]) (job_few h (by omega) fun _ hk g => ?_)
  --> x✝ : Arg 2;  hk : Tool.k < K;  g : few = 1
  --> ⊢ Fit c (fun u => ip3 q (zb * za) (T Y u) (T Z Tool.k)) (fun u => ip3 q (zb * za) (T Y u) (T Y Tool.k)) (ip3 q (zb * za) (T Z Tool.k) (T Z Tool.k)) Tool.k
  have z0 (s i) (hs : s < q) (hi : i < n) : Row S5n S5R (zu s i) (zb*za) (Z s i) := by
    have e (y a u b) : Kr m y a u b = Kr 3 (y%ya) (a%za) (u%ya) (b%za)*Kr (m-3) (y/ya) (a/za) (u/ya) (b/za) := by
      have e (b x i) (h : i ∈ range 3) : digit b (x%b^3) i = digit b x i := by
        simp only [digit, ← Nat.mod_mul_right_div_self, ← pow_succ, Nat.mod_mod_of_dvd _ (pow_dvd_pow b (mem_range.1 h))]
      nth_rw 1 [← Nat.add_sub_of_le m3]
      --> ⊢ Kr (3 + (m - 3)) y a u b = …
      simp +contextual only [Kr, loc, prod_range_add, ya, za, e]; simp only [digit, pow_add, Nat.div_div_eq_div_mul]
    ball []; intros; rw [hZ, sum_blocks]; /-> a✝ : t✝ < zb * za  ⊢ Dr s t✝ * ∑ t ∈ range zb, (∑ t_1 ∈ range za, Dr (lab i) (t * za + t_1) * U i (t * za + t_1) * Kr 3 (lab1 s % ya) (t✝ % za) (lab1 (lab i) % ya) t_1) * Kr (m - 3) (lab1 s / ya) (t✝ / za) (lab1 (lab i) / ya) t = ∑ i_1 ∈ range zb, ∑ j ∈ range za, Br s (lab i) t✝ (i_1 * za + j) * U i (i_1 * za + j) -/ einsum [Br, e, block_div, block_mod]
  have z1 (i) (hi : i < n) : Row S5n S5R (zu q i) (zb*za) (U i) := by clear z0; ball []; /-> ⊢ ∀ t < zb * za, U i t = U i t -/ simp
  clear d k
  have e (s H) (hs : s < q+2) (hF) := EX_spec hj s H (Vr k) (by blocks [hs]) hF (by intros; ball []; simp)
  --> e : ∀ (s : ℕ) (H : ℕ → ℕ → ℝ), s < q + 2 → (∀ (i j : ℕ), i < n → j < n → Ball (Ff s i j) (H i j)) → ∀ (i b : ℕ), i < n → Ball (EX s i b) (if b < cnt (lab i) then Phi H (Vr k) i (mem (lab i) b) else 0)
  have sy (X i j) : H X X (max i j) (min i j) = H X X i j := by rcases le_total i j with h | h <;> simp [h, H, mul_comm]
  have b (s) (hs : s < q) := e s (H (Z s) (Z s)) (by omega) (by intros; ball []; /-> s : ℕ;  hs : s < q;  i✝ j✝ : ℕ;  a✝¹ : i✝ < n;  a✝ : j✝ < n  ⊢ ∑ t ∈ range (zb * za), Z s (max i✝ j✝) t * Z s (min i✝ j✝) t = H (Z s) (Z s) i✝ j✝ -/ apply sy)
  --> b : ∀ s < q, ∀ (i b : ℕ), i < n → Ball (EX s i b) (if b < cnt (lab i) then Phi (H (Z s) (Z s)) (Vr k) i (mem (lab i) b) else 0)
  have b1 := e q (fun i => H U (Y (lab i)) i) (by omega) fun i j _ _ => by
    --> hk : k < K;  i j : ℕ;  x✝¹ : i < n;  x✝ : j < n  ⊢ Ball (Ff q i j) (H U (Y (lab i)) i j)
    ball [lt_irrefl, false_or, min_le_max, true_and]; /-> ⊢ (if lab (max i j) = lab (min i j) then ∑ t ∈ range (zb * za), U (max i j) t * U (min i j) t else 0) = H U (Y (lab i)) i j -/ rcases le_total i j with h | h <;> simp [h, H, Y, mul_comm, eq_comm]
  --> b1 : ∀ (i b : ℕ), i < n → Ball (EX q i b) (if b < cnt (lab i) then Phi (fun i => H U (Y (lab i)) i) (Vr k) i (mem (lab i) b) else 0)
  have b2 := e (q+1) (fun i => H U (Z (lab i)) i) (by omega) (by intros; ball []; /-> i✝ j✝ : ℕ;  a✝¹ : i✝ < n;  a✝ : j✝ < n  ⊢ ∑ t ∈ range (zb * za), U i✝ t * Z (lab i✝) j✝ t = H U (Z (lab i✝)) i✝ j✝ -/ rfl)
  --> b2 : ∀ (i b : ℕ), i < n → Ball (EX (q + 1) i b) (if b < cnt (lab i) then Phi (fun i => H U (Z (lab i)) i) (Vr k) i (mem (lab i) b) else 0)
  clear e
  refine few_spec g hk (by side) (fun s i b => if b < cnt (lab i) then Phi (fun i => H U ((if s = 0 then Z else Y) (lab i)) i) (Vr k) i (mem (lab i) b) else 0) (fun s hs => ?_) (fun u => ?_) ?_
  --> s : ℕ;  hs : s < 2
  --> ⊢ Row S9n S9R (df (if kd ≠ 4 then s * nf else q + 1 - s)) (nr * nc) fun a => if a % nc < cnt (lab (a / nc)) then Phi (fun i => H U ((if s = 0 then Z else Y) (lab i)) i) (Vr k) (a / nc) (mem (lab (a / nc)) (a % nc)) else 0
  · interval_cases s <;> ball [Nat.sub_zero, Nat.add_sub_cancel] <;> simp [nc, hj]
  --> u : ℕ
  --> ⊢ have P := fun s => f u * ∑ i ∈ range nr, ∑ j ∈ range nc, Vr u i j * if j < cnt (lab i) then Phi (fun i => H U ((if s = 0 then Z else Y) (lab i)) i) (Vr k) i (mem (lab i) j) else 0; ip3 q (zb * za) (T Y u) (T Z k) = P 0 ∧ ip3 q (zb * za) (T Y u) (T Y k) = P 1
  · blocks [iq]; simp [f, kd, ht, hj]
  --> ⊢ ip3 q (zb * za) (T Z k) (T Z k) ≤ e
  · simp (disch := side) only [e, if_pos, ip]; gcongr with s hs
    --> s : ℕ;  hs : s ∈ range q
    --> ⊢ ∑ i ∈ range n, ∑ j ∈ blk n lab (lab i), Vr k i (pos j) * Phi (H (Z s) (Z s)) (Vr k) i j ≤ above (S9 (vf k) (df s) Tool.l)
    rw [mem_range] at hs; apply Ball.above; ball [show Row S9n S0R = Row S0n S0R from rfl, Tool.l]; /-> hs : s < q  ⊢ (∑ t ∈ range (n * x), Vr k (t / x) (t % x) * if t % x < cnt (lab (t / x)) then Phi (H (Z s) (Z s)) (Vr k) (t / x) (mem (lab (t / x)) (t % x)) else 0) = … -/ blocks [↓sum_blocks, block_div, block_mod]
end Numerics.Tool

end
end

section -- A.Tool


/-! A tool that passes meets its specification. -/
namespace Numerics.Tool
set_option maxHeartbeats 400000

lemma big_job [Arg 0] [Ok] [Arg 1] (ht : ty = 2) (hj : jb ≠ 3) (h : job = 1) : ∃ _ : Arg 2, Scaled ∧ (if jb = 0 then gap else large) = 1 := by
  let a : Arg 2 := ⟨0⟩
  have := (job_spec h hj).2 (job_spec h hj).1.1
  --> this : vec = 0
  facts [vec, hj, ht, lt_irrefl, if_false, Nat.cast_eq_zero, ite_eq_left_iff, one_ne_zero, imp_false, not_not] this
  --> this : (∀ i < n, ∀ u < 4, 0 < mid (sc i) ∧ |cv u i| ≤ 1) ∧ (if jb = 0 then gap else large) = 1
  exact ⟨a, this⟩

lemma passes_spec [Arg 0] (h : passes = 1) : ToolSpec t := by
  facts [passes, layout] h
  obtain ⟨c0, c7, ev, h1, h2, ⟨l1, l2⟩, sm, j0, h⟩ := h
  --> c0 : 0 < cd;  c7 : cd % 8 < 7;  ev : ty = 1 ∨ n = 2 * hn;  h1 : ∀ s < q0, nat (o + 1) s < dim cd
  --> h2 : ∀ y < dim cd, hits (o + 1) q0 y = site cd y
  --> l1 : ∀ i < n, nat (o + 2) i < q ∧ nat (o + 2 + 1) i < nat (o + 2 + 3) (nat (o + 2) i) ∧ nat (o + 2 + 2) (nat (o + 2) i * x + nat (o + 2 + 1) i) = i
  --> l2 : ∀ s < q, nat (o + 2 + 3) s ≤ x ∧ ∀ b < nat (o + 2 + 3) s, nat (o + 2 + 2) (s * x + b) < n ∧ nat (o + 2) (nat (o + 2 + 2) (s * x + b)) = s ∧ nat (o + 2 + 1) (nat (o + 2 + 2) (s * x + b)) = b
  --> sm : ∀ s < nw, ∀ u < nw, ↑(J s u) * lam ≤ 1;  j0 : job = 1
  have : Ok := ⟨⟨by simpa only [lab, pos, cnt, mem] using l1, by simpa only [lab, pos, cnt, mem] using l2⟩, ev, sm⟩
  have l (j a b) : link j a b ≤ 1 := by unfold link; /-> ⊢ (if j > 0 then 1 - a * b else if a = b then 1 else 0) ≤ 1 -/ split_ifs <;> omega
  have le : (MI q0).Le (NM cd) := hits_le (fun s h => ⟨h1 s h, fun u _ => I.eq_1 s u⟩)
    (fun y => by rw [site]; split; exacts [Finset.prod_le_one' (by simp), mul_le_one' (l ..) (l ..)]) fun y h => .inl (h2 y h)
  have l0 := (@job_spec _ _ ⟨0⟩ j0 (by simp [jb, Arg.val])).1
  --> l0 : Low c
  by_cases t1 : ty = 1
  --> t1 : ty = 1
  · rw [if_neg (by omega), if_pos t1] at h
    --> h : ring = 1 ∧ (m ≠ 4 ∨ job = 1)
    have hq := (MI_good c0 le).one.choose.pos
    --> hq : 0 < q0
    have hm : 0 < m := by facts [ring] h; exact h.1.1.trans' (by simp)
    refine ⟨_, _, fun _ => _, @ring_chan _ _ t1 h.1 hq ⟨0⟩ j0 rfl, l0, (if_pos t1).mpr ⟨hm, fun L hL => ?_, fun e => @ring_four _ _ t1 h.1 hq ⟨3⟩ (h.2.neg_resolve_left e) rfl e⟩⟩
    --> L : ℕ;  hL : 0 < L
    --> ⊢ ((fun x => A3 q (zb * za) Br Br) 0 ^ L).trace = Real.exp (XX (8 * L) (8 * nat (16 * t) 2) (nat (16 * t) 1) - ↑(nat (16 * t) 2 * L) * num (4 * t + 3) 0)
    rw [← o, ← m, ← cd, Real.exp_sub, (XX_eq hm c0 c7).2.2 L hL, ring_trace t1 h.1 hq le hL, mul_div_right_comm]
    --> ⊢ … = (Real.exp (num (4 * t + 3) 0 / 4) ^ (4 * m)) ^ L / Real.exp (↑(m * L) * num (4 * t + 3) 0) * (A3 q (zb * za) Br Br ^ L).trace
    simp only [← Real.exp_nat_mul, ← Real.exp_sub]; push_cast; ring_nf; /-> ⊢ (A3 q (zb * za) Br Br ^ L).trace = Real.exp 0 * (A3 q (zb * za) Br Br ^ L).trace -/ simp
  --> t1 : ¬ty = 1
  rw [if_neg t1] at h
  suffices Chan (4*t) (Em 0) ∧ Chan (4*t+1) (Em 1) ∧ Chan (4*t+2) (Em 2) ∧ @job _ ⟨1⟩ = 1 ∧ ∀ a, Even a → 4 ≤ a → (Em 0^a).trace ≤ cf 1^a + cf 2*cf 3^a by
    --> this : Chan (4 * t) (Em 0) ∧ Chan (4 * t + 1) (Em 1) ∧ Chan (4 * t + 2) (Em 2) ∧ job = 1 ∧ ∀ (a : ℕ), Even a → 4 ≤ a → (Em 0 ^ a).trace ≤ cf 1 ^ a + cf 2 * cf 3 ^ a
    obtain ⟨a, b, c, d, e⟩ := this
    --> this : Ok;  a : Chan (4 * t) (Em 0);  b : Chan (4 * t + 1) (Em 1);  c : Chan (4 * t + 2) (Em 2)
    --> d : job = 1;  e : ∀ (a : ℕ), Even a → 4 ≤ a → (Em 0 ^ a).trace ≤ cf 1 ^ a + cf 2 * cf 3 ^ a
    exact ⟨_, _, Em, a, l0, (if_neg t1).mpr ⟨b, c, (@job_spec _ _ ⟨1⟩ d (by simp [jb, Arg.val])).1, by simpa only [cf] using e, mps_mom t1 c0 c7 ((mps_case t1).2.1 ▸ le)⟩⟩
  --> ⊢ Chan (4 * t) (Em 0) ∧ Chan (4 * t + 1) (Em 1) ∧ Chan (4 * t + 2) (Em 2) ∧ job = 1 ∧ ∀ (a : ℕ), Even a → 4 ≤ a → (Em 0 ^ a).trace ≤ cf 1 ^ a + cf 2 * cf 3 ^ a
  split_ifs at h with t0
  --> t0 : ty = 0
  --> h : job = 1 ∧ job = 1 ∧ (count (4 * t + 2) = 0 ∨ ((∀ i < n1, nat (o + 6) i < q ∧ nat (o + 6 + 1) i < nat (o + 6 + 3) (nat (o + 6) i) ∧ nat (o + 6 + 2) (nat (o + 6) i * z + nat (o + 6 + 1) i) = i) ∧ ∀ s < q, nat (o + 6 + 3) s ≤ z ∧ ∀ b < nat (o + 6 + 3) s, nat (o + 6 + 2) (s * z + b) < n1 ∧ nat (o + 6) (nat (o + 6 + 2) (s * z + b)) = s ∧ nat (o + 6 + 1) (nat (o + 6 + 2) (s * z + b)) = b) ∧ job = 1)
  · obtain ⟨j1, j3, h⟩ := h
    --> j1 j3 : job = 1;  h : count (4 * t + 2) = 0 ∨ …
    have a := @small0 _ _ ⟨0⟩ t0 j0 rfl
    --> a : Chan c (Em 0)
    refine ⟨a, @small1 _ _ ⟨1⟩ t0 j1 rfl, ?_, j1, fun a e ha => ?_⟩
    --> ⊢ Chan (4 * t + 2) (Em 2)
    · obtain h | ⟨⟨l1, l2⟩, h⟩ := h
      --> h : count (4 * t + 2) = 0
      · exact ⟨A3_symm Bm_symm Bm_symm, 0, by simp [h]⟩
      --> h : job = 1
      --> l1 : ∀ i < n1, nat (o + 6) i < q ∧ nat (o + 6 + 1) i < nat (o + 6 + 3) (nat (o + 6) i) ∧ nat (o + 6 + 2) (nat (o + 6) i * z + nat (o + 6 + 1) i) = i
      --> l2 : ∀ s < q, nat (o + 6 + 3) s ≤ z ∧ ∀ b < nat (o + 6 + 3) s, nat (o + 6 + 2) (s * z + b) < n1 ∧ nat (o + 6) (nat (o + 6 + 2) (s * z + b)) = s ∧ nat (o + 6 + 1) (nat (o + 6 + 2) (s * z + b)) = b
      · exact @small2 _ _ ⟨2⟩ t0 h rfl (nat (o+7)) ⟨by simpa only [lab1, cnt1, mem1] using l1, by simpa only [lab1, cnt1, mem1] using l2⟩
    --> a : ℕ;  e : Even a;  ha : 4 ≤ a
    · obtain ⟨u, v⟩ : num (4*t+3) 2 = 0 ∧ _ ≤ num (4*t+3) 1^4 := @trace_small _ _ ⟨3⟩ t0 j3 rfl
      --> u : num (4 * t + 3) 2 = 0;  v : (Em 0 ^ 4).trace ≤ num (4 * t + 3) 1 ^ 4
      simpa [cf, u] using trace_even ‹Chan _ _›.1 v e ha
  --> t0 : ¬ty = 0;  h : ty = 2 ∧ count (4 * t) = 1 ∧ count (4 * t + 1) = 1 ∧ job = 1
  obtain ⟨t2, k0, k1, j1⟩ := h
  --> t2 : ty = 2;  k0 : count (4 * t) = 1;  k1 : count (4 * t + 1) = 1;  j1 : job = 1
  obtain ⟨i, s, g⟩ := @big_job _ _ ⟨1⟩ t2 (by simp [jb, Arg.val]) j1
  --> i : Arg 2;  s : Scaled;  g : (if jb = 0 then gap else large) = 1
  obtain ⟨j, u, v⟩ := @big_job _ _ ⟨0⟩ t2 (by simp [jb, Arg.val]) j0
  --> j : Arg 2;  u : Scaled;  v : (if jb = 0 then gap else large) = 1
  simp only [jb, Arg.val, one_ne_zero, if_true, if_false] at g v
  --> g : large = 1;  v : gap = 1
  obtain ⟨a, b, c⟩ := @large_spec _ _ ⟨1⟩ i t2 rfl s (by facts [large] g; exact g.2.1) g k0 k1
  --> a : Chan (4 * t) (Em 0);  b : Chan (4 * t + 1) (Em 1);  c : Chan (4 * t + 2) (Em 2)
  exact ⟨a, b, c, j1, @gap_spec _ _ ⟨0⟩ j t2 rfl u v a l0⟩

theorem tool_spec {t} (h : tool t = 1) : ToolSpec t := @passes_spec ⟨t⟩ (by rwa [tool_eq] at h)
end Numerics.Tool

end

section -- A.Linear

/-! Functionals of X, and the linear and Temple rules of the certificate. -/
noncomputable section
namespace Numerics
open Finset
set_option maxHeartbeats 400000

def app (k) (f : ℕ → ℝ) := (∑ j ∈ range 3, coef k j*f (node k j))/den k
def YY (a b c) := app c fun z => app b fun y => app a (XX · y z)
def Holds (i) := sign (side i)*YY (fn i 0) (fn i 1) (fn i 2) ≤ val i
def Known (i) := ∀ s < 2, ∀ a b c, sign s*YY a b c ≤ known i s a b c

lemma signs : sign 0 = -1 ∧ sign 1 = 1 := by norm_num [sign]
lemma lt_two {n} : n < 2 ↔ n = 0 ∨ n = 1 := by omega
lemma side_lt (i) : side i < 2 := Nat.mod_lt _ two_pos
lemma den_pos (k) : 0 < den k := by unfold den unit ref; /-> ⊢ 0 < if k % 8 / 2 = 1 then if k / 65536 % 32 * 128 = 0 ∨ k / 65536 % 32 * 128 % 8 = 7 then 1 else k / 65536 % 32 * 128 / 8 else 1 -/ split_ifs <;> omega
lemma den_one {k} (h : k < 65536) : den k = 1 ∧ ref k = 0 := by simp [den, ref, Nat.div_eq_of_lt h, unit]
lemma YY_symm (a b c) : YY a b c = YY b a c ∧ YY a b c = YY a c b := by
  constructor <;> conv_lhs => rw [YY]
  --> ⊢ (app c fun z => app b fun y => app a fun x => XX x y z) = YY b a c
  on_goal 1 => conv in XX _ _ _ => rw [(XX_symm ..).1]
  on_goal 2 => conv in XX _ _ _ => rw [(XX_symm ..).2]
  --> ⊢ (app c fun z => app b fun y => app a fun x => XX y x z) = YY b a c
  all_goals einsum [YY, app]

lemma app_bound {k f} (C : ℝ) (h : ∀ x, |f x| ≤ C*((x : ℕ)+8)) : |app k f| ≤ C*1e9 := by
  have : 0 ≤ C := by simpa using (abs_nonneg _).trans (h 0)
  have u (c) : unit c ≤ c/8+1 := by unfold unit; /-> ⊢ (if c = 0 ∨ c % 8 = 7 then 1 else c / 8) ≤ c / 8 + 1 -/ split <;> omega
  have d : den k ≤ 999 := by unfold den unit ref; /-> ⊢ (if k % 8 / 2 = 1 then if k / 65536 % 32 * 128 = 0 ∨ k / 65536 % 32 * 128 % 8 = 7 then 1 else k / 65536 % 32 * 128 / 8 else 1) ≤ 999 -/ split_ifs <;> omega
  have w : weight k ≤ 3000 := by grw [weight, show k%2 ≤ 1 by omega, u, u]; /-> ⊢ k / 8 % 8192 / 8 + 1 + 1 * ((k / 8 % 8192 + 8) / 8 + 1) ≤ 3000 -/ omega
  have n (j) (_ : j < 3) : node k j ≤ 9000 := by unfold node ref; /-> ⊢ (if j < 2 ∨ k % 8 = 5 then k / 8 % 8192 + 8 * j else if k % 8 < 4 then k / 65536 % 32 * 128 else if k % 8 = 4 then 0 else 7) ≤ 9000 -/ split_ifs <;> omega
  have c (j) : |coef k j| ≤ 9999 := by
    unfold coef; split_ifs <;> simp only [abs_neg, Nat.abs_cast, abs_one] <;> norm_cast <;> try omega
    --> h✝² : ¬j = 0;  h✝¹ : k % 8 < 4;  h✝ : j = 1  ⊢ den k * (k % 2) ≤ 9999
    · grw [d]; /-> ⊢ 999 * (k % 2) ≤ 9999 -/ omega
    --> h✝² : ¬j = 0;  h✝¹ : k % 8 < 4;  h✝ : ¬j = 1  ⊢ k % 8 / 2 * weight k ≤ 9999
    · grw [w]; /-> ⊢ k % 8 / 2 * 3000 ≤ 9999 -/ omega
  grw [app, abs_div, Nat.abs_cast, ← Nat.one_le_cast.2 (den_pos k), abs_sum_le_sum_abs, sum_le_card_nsmul _ _ (9999*(C*9008)) fun j hj => ?_]
  --> ⊢ #(range 3) • (9999 * (C * 9008)) / 1 ≤ C * 1e9
  · simp; /-> ⊢ 3 * (9999 * (C * 9008)) ≤ C * 1e9 -/ linarith
  --> j : ℕ;  hj : j ∈ range 3  ⊢ |coef k j * f (node k j)| ≤ 9999 * (C * 9008)
  · grw [abs_mul, c, h, n j (mem_range.1 hj)]; /-> ⊢ 9999 * (C * (↑9000 + 8)) ≤ 9999 * (C * 9008) -/ norm_num

lemma known_spec {i} (h : ∀ j < NS, time j < time i → Holds j) : Known i := fun s hs a b c => by
  --> ⊢ sign s * YY a b c ≤ known i s a b c
  unfold known; generalize find _ _ _ _ _ = j; dsimp only; split_ifs with g
  --> j : ℕ
  --> g : j < NS ∧ time j < time i ∧ side j = s ∧ least (fn j 0) (fn j 1) (fn j 2) = least a b c ∧ most (fn j 0) (fn j 1) (fn j 2) = most a b c ∧ fn j 0 + fn j 1 + fn j 2 = a + b + c
  --> ⊢ sign s * YY a b c ≤ val j
  · refine (h j g.1 g.2.1).trans_eq' ?_
    --> ⊢ sign (side j) * YY (fn j 0) (fn j 1) (fn j 2) = sign s * YY a b c
    obtain ⟨-, -, rfl, g⟩ := g
    --> g : least (fn j 0) (fn j 1) (fn j 2) = least a b c ∧ most (fn j 0) (fn j 1) (fn j 2) = most a b c ∧ fn j 0 + fn j 1 + fn j 2 = a + b + c
    --> hs : side j < 2  ⊢ sign (side j) * YY (fn j 0) (fn j 1) (fn j 2) = sign (side j) * YY a b c
    generalize fn j 0 = x, fn j 1 = y, fn j 2 = z at g
    --> x y z : ℕ;  g : least x y z = least a b c ∧ most x y z = most a b c ∧ x + y + z = a + b + c
    --> ⊢ sign (side j) * YY x y z = sign (side j) * YY a b c
    have e (a b c) : YY a b c = YY (least a b c) (a+b+c-least a b c-most a b c) (most a b c) := by
      have (x y z) (h : least a b c = x ∧ most a b c = z ∧ a+b+c = x+y+z) : YY (least a b c) (a+b+c-least a b c-most a b c) (most a b c) = YY x y z := by congr 1 <;> omega
      have t := And.intro (YY_symm a b c) (And.intro (YY_symm b c a) (YY_symm c a b))
      --> t : (YY a b c = YY b a c ∧ YY a b c = YY a c b) ∧ (YY b c a = YY c b a ∧ YY b c a = YY b a c) ∧ YY c a b = YY a c b ∧ YY c a b = YY c b a
      obtain h | h | h | h | h | h : a ≤ b ∧ b ≤ c ∨ a ≤ c ∧ c ≤ b ∨ b ≤ a ∧ a ≤ c ∨ b ≤ c ∧ c ≤ a ∨ c ≤ a ∧ a ≤ b ∨ c ≤ b ∧ b ≤ a := by omega
      map_tacs [rw [this a b c]; rw [this a c b]; rw [this b a c]; rw [this b c a]; rw [this c a b]; rw [this c b a]]
      --> ⊢ least a b c = a ∧ most a b c = c ∧ a + b + c = a + b + c
      all_goals first | linarith only [t] | (clear g; unfold least most; omega)
    rw [e x, e a, g.1, g.2.1, g.2.2]
  --> j : ℕ
  --> g : ¬(j < NS ∧ time j < time i ∧ side j = s ∧ least (fn j 0) (fn j 1) (fn j 2) = least a b c ∧ most (fn j 0) (fn j 1) (fn j 2) = most a b c ∧ fn j 0 + fn j 1 + fn j 2 = a + b + c)
  --> ⊢ sign s * YY a b c ≤ 1000000000000000000000000000000
  · grw [le_abs_self (_*_), abs_mul, show |sign s| = 1 by interval_cases s <;> simp [signs], YY, app_bound 999e18 fun z => ?_]; /-> ⊢ 1 * (999e18 * 1e9) ≤ 1000000000000000000000000000000 -/ norm_num
    --> z : ℕ  ⊢ |app b fun y => app a fun x => XX x y z| ≤ 999e18 * (↑z + 8)
    refine (app_bound (999e9*(z+8)) fun y => (app_bound (999*(y+8)*(z+8)) fun x => ((XX_spec ..).2 _).trans ?_).trans ?_).trans ?_ <;> linarith

lemma app_eq {k} (x r) (h : k = 8*x+r ∧ x < 8192 ∧ r < 8) (f) : app k f = f x + if r < 4 then (r%2 : ℕ)*f (x+8) - (r/2*(unit x + r%2*unit (x+8)) : ℕ)*f 0 else
    f (if r = 5 then x+16 else if r = 4 then 0 else 7) - (1+r%2 : ℕ)*f (x+8) := by
  have : k%8 = r ∧ k/8%8192 = x ∧ k%2 = r%2 := by omega
  simp [app, sum_range_succ, coef, node, weight, den_one (show k < _ by omega), this]; split_ifs <;> first | omega | ring

lemma app_sheet {k} (h : k%8 < 2 ∧ k < 65536) (f) : app k f = f (k/8) + (k%2 : ℕ)*f (k/8+8) := by
  rw [app_eq (k/8) (k%2) (by omega), if_pos (by omega)]; /-> ⊢ f (k / 8) + (↑(k % 2 % 2) * f (k / 8 + 8) - ↑(k % 2 / 2 * (unit (k / 8) + k % 2 % 2 * unit (k / 8 + 8))) * f 0) = … -/ simp

lemma app_mono {k f g} {e : ℝ} (h : k%8 < 2 ∧ k < 65536) (l : ∀ j, j = 0 ∨ j = k%2 → e*f (k/8+8*j) ≤ g (k/8+8*j)) : e*app k f ≤ app k g := by
  obtain a | a := k.mod_two_eq_zero_or_one <;> simp [app_sheet h, a] at l ⊢ <;> linarith

lemma peps_spec {b c p} (hb : 0 < b) (hc : 0 < c ∧ c%8 < 1) (h : 0 < p ∧ p < 7) : let F x := XX x (8*b) c
    (∀ j ≤ 2, F (p+8*j) ≤ F p + j*F 0) ∧ 2*F (p+8) ≤ F p + F (p+16) ∧ ∀ e ≥ 0, (F p + (F 7 - F (p+8))).exp ≤ 1-e → e*(F p + (F 0 - F (p+8))) ≤ F p + (F (p+16) - 2*F (p+8)) := by
  intro F
  --> F : ℕ → ℝ
  --> ⊢ (∀ j ≤ 2, F (p + 8 * j) ≤ F p + ↑j * F 0) ∧ 2 * F (p + 8) ≤ F p + F (p + 16) ∧ ∀ e ≥ 0, Real.exp (F p + (F 7 - F (p + 8))) ≤ 1 - e → e * (F p + (F 0 - F (p + 8))) ≤ F p + (F (p + 16) - 2 * F (p + 8))
  obtain ⟨c, rfl⟩ : 8 ∣ c := by omega
  obtain ⟨-, l, s, t⟩ : Mom (F 0).exp (F 7).exp fun j => (F (p+8*j)).exp := by simpa only [add_comm p] using XX_peps hb (by omega) h.1 h.2
  simp only [← Real.exp_nat_mul, ← Real.exp_add, Real.exp_le_exp, Nat.reduceMul, add_zero] at l s t
  --> l : ∀ j ≤ 2, F (p + 8 * j) ≤ F p + ↑j * F 0;  s : ↑2 * F (p + 8) ≤ F p + F (p + 16)
  --> t : Real.exp (F 0) * (Real.exp (F (p + 8)) - Real.exp (F 7 + F p)) ≤ Real.exp (F (p + 16)) - Real.exp (F 7 + F (p + 8))
  refine ⟨l, s, fun e e0 g => ?_⟩
  --> e : ℝ;  e0 : e ≥ 0;  g : Real.exp (F p + (F 7 - F (p + 8))) ≤ 1 - e
  have u := l 1 one_le_two; simp at u
  --> u : F (p + 8) ≤ F p + F 0
  grw [le_sub_comm.1 g, ← Real.exp_le_exp]; swap; /-> ⊢ 0 ≤ F p + (F 0 - F (p + 8)) -/ linarith
  --> ⊢ Real.exp ((1 - Real.exp (F p + (F 7 - F (p + 8)))) * (F p + (F 0 - F (p + 8)))) ≤ Real.exp (F p + (F (p + 16) - 2 * F (p + 8)))
  refine ((convexOn_exp.2 (x := F p + (F 0 - F (p+8))) (y := 0) trivial trivial (e0.trans (le_sub_comm.1 g)) (Real.exp_nonneg _) (sub_add_cancel ..)).trans_eq' (by simp)).trans ?_
  --> ⊢ … • Real.exp (F p + (F 0 - F (p + 8))) + Real.exp (F p + (F 7 - F (p + 8))) • Real.exp 0 ≤ …
  simp [Real.exp_add, Real.exp_sub, two_mul] at t ⊢; field_simp; /-> t : Real.exp (F 0) * (Real.exp (F (p + 8)) - Real.exp (F 7) * Real.exp (F p)) ≤ Real.exp (F (p + 16)) - Real.exp (F 7) * Real.exp (F (p + 8))  ⊢ (Real.exp (F (p + 8)) - Real.exp (F p) * Real.exp (F 7)) * Real.exp (F 0) + Real.exp (F 7) * Real.exp (F (p + 8)) ≤ Real.exp (F (p + 16)) -/ linarith

lemma axm_spec {w a d b c} (h : axm w a d = 1) (hb : b%8 = 0) (hc : c%8 < 1 ∨ w < 2 ∧ c%8 < 7) : app a (XX · b c) ≤ app d (XX · b c) := by
  obtain ⟨b, rfl⟩ : 8 ∣ b := by omega
  --> ⊢ (app a fun x => XX x (8 * b) c) ≤ app d fun x => XX x (8 * b) c
  facts [axm] h
  --> h : a < 65536 ∧ d < 65536 ∧ (w > 0 ∧ (d % 128 = 2 ∧ d > 2 ∧ a % 64 = 2 ∧ (a = 2 ∨ d ≤ a) ∨ d = 2 ∧ a % 64 = 58) ∨ w > 1 ∧ (d % 8 = 2 ∧ 8 < d ∧ d < 56 ∧ a % 64 = d ∧ a < 192 ∨ a = 2 ∧ d % 8 = 5 ∧ 8 < d ∧ d < 56))
  obtain ⟨_, _, ⟨_, h | h⟩ | ⟨_, h | h⟩⟩ := h
  --> left✝² : a < 65536;  left✝¹ : d < 65536;  left✝ : w > 0
  --> h : d % 128 = 2 ∧ d > 2 ∧ a % 64 = 2 ∧ (a = 2 ∨ d ≤ a)
  · rw [app_eq (8*(a/64)) 2 (by omega), app_eq (8*(d/64)) 2 (by omega), show unit (8*(d/64)) = d/64 by rw [unit, if_neg] <;> omega]
    have := XX_mono (a := d/64) (d := a/64) (by omega) (by grind) (by omega) b c (by omega)
    --> this : XX (8 * (a / 64)) (8 * b) c - ↑(unit (8 * (a / 64))) * XX 0 (8 * b) c ≤ XX (8 * (d / 64)) (8 * b) c - ↑(d / 64) * XX 0 (8 * b) c
    --> ⊢ (long)
    simp; /-> ⊢ XX (8 * (a / 64)) (8 * b) c + -(↑(unit (8 * (a / 64))) * XX 0 (8 * b) c) + ↑(d / 64) * XX 0 (8 * b) c ≤ XX (8 * (d / 64)) (8 * b) c -/ linarith only [this]
  --> left✝² : a < 65536;  left✝¹ : d < 65536;  left✝ : w > 0;  h : d = 2 ∧ a % 64 = 58
  · rw [app_eq (8*(a/64)+7) 2 (by omega), app_eq 0 2 (by omega)]
    simpa [unit] using XX_lim (w := 7) (by omega) 0 (8*(a/64)+7) 0 1 (-1) 0 (fun b c x y z => by simp [XX_eq x y z, secv_spec]) b c (by omega)
  --> left✝² : a < 65536;  left✝¹ : d < 65536;  left✝ : w > 1
  --> h : d % 8 = 2 ∧ 8 < d ∧ d < 56 ∧ a % 64 = d ∧ a < 192
  · rw [app_eq (d/8+8*(a/64)) 2 (by omega), app_eq (d/8) 2 (by omega), show unit (d/8) = 0 by rw [unit, if_neg] <;> omega, show unit (d/8+8*(a/64)) = a/64 by rw [unit, if_neg] <;> omega]
    have := XX_lim one_pos (d/8) (d/8+8*(a/64)) 0 1 (-1) (a/64 : ℕ) (fun b c x y z => by linarith only [(peps_spec (p := d/8) x ⟨y, z⟩ (by omega)).1 (a/64) (by omega)]) b c (by omega)
    --> this : 0 ≤ 1 * XX (d / 8) (8 * b) c + -1 * XX (d / 8 + 8 * (a / 64)) (8 * b) c + ↑(a / 64) * XX 0 (8 * b) c
    --> ⊢ (long)
    simp; /-> ⊢ XX (d / 8 + 8 * (a / 64)) (8 * b) c ≤ XX (d / 8) (8 * b) c + ↑(a / 64) * XX 0 (8 * b) c -/ linarith only [this]
  --> left✝² : a < 65536;  left✝¹ : d < 65536;  left✝ : w > 1;  h : a = 2 ∧ d % 8 = 5 ∧ 8 < d ∧ d < 56
  · rw [app_eq 0 2 (by omega), app_eq (d/8) 5 (by omega)]
    have := XX_lim one_pos (d/8) (d/8+8) (d/8+16) 1 (-2) 1 (fun b c x y z => by linarith only [(peps_spec (p := d/8) x ⟨y, z⟩ (by omega)).2.1]) b c (by omega)
    --> this : 0 ≤ 1 * XX (d / 8) (8 * b) c + -2 * XX (d / 8 + 8) (8 * b) c + 1 * XX (d / 8 + 16) (8 * b) c
    --> ⊢ (long)
    simp [unit]; /-> ⊢ 0 ≤ XX (d / 8) (8 * b) c + (XX (d / 8 + 16) (8 * b) c - 2 * XX (d / 8 + 8) (8 * b) c) -/ linarith only [this]

lemma linear_spec (H : Facts) {i r g} (K : Known i) (hg : g < 4) (h : linear i r g = 1) : Holds i := by
  facts [linear, lt_two, mul_eq_one, plain, sheet] h
  obtain ⟨hr, e, s, w0, c, h⟩ := h
  --> hr : r < NR;  e : fn i 0 = rel 0 r g;  s : side i = rel 1 r g;  w0 : 0 < rel 2 r g * den (rel 0 r g)
  --> c : rel 3 r 0 = 0 ∨ ((fn i 1 % 64 = 0 ∨ fn i 1 % 64 = 1) ∧ fn i 1 < 65000) ∧ (fn i 2 % 64 = 0 ∨ fn i 2 % 64 = 1) ∧ fn i 2 < 65000 ∨ rel 3 r 0 = 1 ∧ (((fn i 1 % 64 = 0 ∨ fn i 1 % 64 = 1) ∧ fn i 1 < 65000) ∧ (fn i 2 % 8 = 0 ∨ fn i 2 % 8 = 1) ∧ fn i 2 % 64 < 56 ∧ fn i 2 < 65536 ∨ ((fn i 2 % 64 = 0 ∨ fn i 2 % 64 = 1) ∧ fn i 2 < 65000) ∧ (fn i 1 % 8 = 0 ∨ fn i 1 % 8 = 1) ∧ fn i 1 % 64 < 56 ∧ fn i 1 < 65536)
  --> h : (∑ x ∈ range 4, if x = g ∨ rel 2 r x * den (rel 0 r x) = 0 then 0 else ↑(rel 2 r x * den (rel 0 r x)) * hi i (1 - rel 1 r x) (rel 0 r x)) ≤ ↑(rel 2 r g * den (rel 0 r g)) * val i
  obtain ⟨a, b⟩ := H.2.2.1 r hr
  --> a : ∀ j < 8, rel 1 r j < 2 ∧ ∀ l < 3, (∑ u ∈ range 8, ∑ v ∈ range 3, if node (rel 0 r u) v = node (rel 0 r j) l then sign (rel 1 r u) * ↑(rel 2 r u) * coef (rel 0 r u) v else 0) = 0
  --> b : ∀ j < 2, rel 1 r (4 + 2 * j) = 0 ∧ rel 1 r (5 + 2 * j) = 1 ∧ rel 2 r (4 + 2 * j) = rel 2 r (5 + 2 * j) ∧ (rel 2 r (4 + 2 * j) = 0 ∨ axm (rel 3 r 0) (rel 0 r (4 + 2 * j)) (rel 0 r (5 + 2 * j)) = 1)
  let W (u) : ℝ := (rel 2 r u*den (rel 0 r u) : ℕ)
  let Y (u) := sign (rel 1 r u)*YY (rel 0 r u) (fn i 1) (fn i 2)
  have z : ∑ u ∈ range 8, W u*Y u = 0 := by
    obtain ⟨f, hf⟩ : ∃ f, ∀ k, YY k (fn i 1) (fn i 2) = app k f := ⟨_, fun k => (YY_symm ..).1.trans (YY_symm ..).2⟩
    let N (x : ℕ × ℕ) := node (rel 0 r x.1) x.2
    trans ∑ x ∈ range 8 ×ˢ range 3, sign (rel 1 r x.1)*rel 2 r x.1*coef (rel 0 r x.1) x.2*f (N x)
    --> ⊢ ∑ u ∈ range 8, W u * Y u = ∑ x ∈ range 8 ×ˢ range 3, sign (rel 1 r x.1) * ↑(rel 2 r x.1) * coef (rel 0 r x.1) x.2 * f (N x)
    · simp only [W, Y, N, hf, app, sum_product, sum_div, mul_sum, Nat.cast_mul]; /-> ⊢ ∑ x ∈ range 8, ∑ i ∈ range 3, ↑(rel 2 r x) * ↑(den (rel 0 r x)) * (sign (rel 1 r x) * (coef (rel 0 r x) i * f (node (rel 0 r x) i) / ↑(den (rel 0 r x)))) = ∑ x ∈ range 8, ∑ x_1 ∈ range 3, sign (rel 1 r x) * ↑(rel 2 r x) * coef (rel 0 r x) x_1 * f (node (rel 0 r x) x_1) -/ reorder field_simp [(den_pos _).ne']
    --> ⊢ ∑ x ∈ range 8 ×ˢ range 3, sign (rel 1 r x.1) * ↑(rel 2 r x.1) * coef (rel 0 r x.1) x.2 * f (N x) = 0
    rw [← sum_fiberwise_of_maps_to fun _ => mem_image_of_mem N]
    --> ⊢ ∑ j ∈ image N (range 8 ×ˢ range 3), ∑ i ∈ range 8 ×ˢ range 3 with N i = j, sign (rel 1 r i.1) * ↑(rel 2 r i.1) * coef (rel 0 r i.1) i.2 * f (N i) = 0
    refine sum_eq_zero (forall_mem_image.2 fun x hx => ?_)
    --> x : ℕ × ℕ;  hx : x ∈ range 8 ×ˢ range 3  ⊢ ∑ i ∈ range 8 ×ˢ range 3 with N i = N x, … = 0
    simp at hx
    --> hx : x.1 < 8 ∧ x.2 < 3
    refine .trans ?_ (mul_eq_zero_of_left ((a _ hx.1).2 _ hx.2) (f (N x)))
    --> ⊢ … = (∑ u ∈ range 8, ∑ v ∈ range 3, if node (rel 0 r u) v = node (rel 0 r x.1) x.2 then sign (rel 1 r u) * ↑(rel 2 r u) * coef (rel 0 r u) v else 0) * f (N x)
    simp +contextual only [sum_filter, sum_product, sum_mul, ite_mul, zero_mul, N]
  have p (j) (hj : j < 2) : 0 ≤ W (4+2*j)*Y (4+2*j) + W (5+2*j)*Y (5+2*j) := by
    obtain ⟨s, t, u, v | v⟩ := b j hj
    --> s : rel 1 r (4 + 2 * j) = 0;  t : rel 1 r (5 + 2 * j) = 1
    --> u : rel 2 r (4 + 2 * j) = rel 2 r (5 + 2 * j);  v : rel 2 r (4 + 2 * j) = 0
    · simp [W, ← u, v]
    --> s : rel 1 r (4 + 2 * j) = 0;  t : rel 1 r (5 + 2 * j) = 1
    --> u : rel 2 r (4 + 2 * j) = rel 2 r (5 + 2 * j)
    --> v : axm (rel 3 r 0) (rel 0 r (4 + 2 * j)) (rel 0 r (5 + 2 * j)) = 1
    have x : rel 0 r (4+2*j) < 65536 ∧ rel 0 r (5+2*j) < 65536 ∧ 0 < rel 3 r 0 := by facts [axm] v; omega
    have m (y z) (h : y%8 = 0 ∧ (z%8 < 1 ∨ rel 3 r 0 < 2 ∧ z%8 < 7) ∨ z%8 = 0 ∧ rel 3 r 0 < 2 ∧ y%8 < 7) := h.elim (fun h => axm_spec v h.1 h.2) fun h => by
      --> y z : ℕ
      --> h✝ : y % 8 = 0 ∧ (z % 8 < 1 ∨ rel 3 r 0 < 2 ∧ z % 8 < 7) ∨ z % 8 = 0 ∧ rel 3 r 0 < 2 ∧ y % 8 < 7
      --> h : z % 8 = 0 ∧ rel 3 r 0 < 2 ∧ y % 8 < 7
      --> ⊢ (app (rel 0 r (4 + 2 * j)) fun x => XX x y z) ≤ app (rel 0 r (5 + 2 * j)) fun x => XX x y z
      simpa only [(XX_symm _ z y).2] using axm_spec v h.1 (.inr h.2)
    --> m : ∀ (y z : ℕ), y % 8 = 0 ∧ (z % 8 < 1 ∨ rel 3 r 0 < 2 ∧ z % 8 < 7) ∨ z % 8 = 0 ∧ rel 3 r 0 < 2 ∧ y % 8 < 7 → (app (rel 0 r (4 + 2 * j)) fun x => XX x y z) ≤ app (rel 0 r (5 + 2 * j)) fun x => XX x y z
    have : 1*YY _ (fn i 1) (fn i 2) ≤ YY _ (fn i 1) (fn i 2) := app_mono (by omega) fun _ _ => app_mono (by omega) fun _ _ => (one_mul _).trans_le (m _ _ (by omega))
    --> this : 1 * YY (rel 0 r (4 + 2 * j)) (fn i 1) (fn i 2) ≤ YY (rel 0 r (5 + 2 * j)) (fn i 1) (fn i 2)
    simp [W, Y, s, t, u, signs, den_one x.1, den_one x.2.1]; /-> ⊢ ↑(rel 2 r (5 + 2 * j)) * YY (rel 0 r (4 + 2 * j)) (fn i 1) (fn i 2) ≤ ↑(rel 2 r (5 + 2 * j)) * YY (rel 0 r (5 + 2 * j)) (fn i 1) (fn i 2) -/ grw [← this, one_mul]
  rw [Holds, e, s]; refine le_of_mul_le_mul_left (h.trans' ?_) (Nat.cast_pos.2 w0)
  --> ⊢ ↑(rel 2 r g * den (rel 0 r g)) * (sign (rel 1 r g) * YY (rel 0 r g) (fn i 1) (fn i 2)) ≤ ∑ x ∈ range 4, if x = g ∨ rel 2 r x * den (rel 0 r x) = 0 then 0 else ↑(rel 2 r x * den (rel 0 r x)) * hi i (1 - rel 1 r x) (rel 0 r x)
  trans ∑ j ∈ range 4, ((if j = g then W j*Y j else 0) - W j*Y j)
  --> ⊢ … ≤ ∑ j ∈ range 4, ((if j = g then W j * Y j else 0) - W j * Y j)
  · have := And.intro (p 0 two_pos) (p 1 one_lt_two)
    --> this : 0 ≤ W (4 + 2 * 0) * Y (4 + 2 * 0) + W (5 + 2 * 0) * Y (5 + 2 * 0) ∧ 0 ≤ W (4 + 2 * 1) * Y (4 + 2 * 1) + W (5 + 2 * 1) * Y (5 + 2 * 1)
    rw [sum_sub_distrib, sum_ite_eq', if_pos (mem_range.2 hg), le_sub_self_iff]; simp [sum_range_succ] at z this ⊢; /-> z : W 0 * Y 0 + W 1 * Y 1 + W 2 * Y 2 + W 3 * Y 3 + W 4 * Y 4 + W 5 * Y 5 + W 6 * Y 6 + W 7 * Y 7 = 0;  this : 0 ≤ W 4 * Y 4 + W 5 * Y 5 ∧ 0 ≤ W 6 * Y 6 + W 7 * Y 7  ⊢ W 0 * Y 0 + W 1 * Y 1 + W 2 * Y 2 + W 3 * Y 3 ≤ 0 -/ linarith only [z, this]
  --> ⊢ ∑ j ∈ range 4, ((if j = g then W j * Y j else 0) - W j * Y j) ≤ …
  refine sum_le_sum fun j hj => ?_
  --> j : ℕ;  hj : j ∈ range 4
  --> ⊢ (if j = g then W j * Y j else 0) - W j * Y j ≤ if j = g ∨ rel 2 r j * den (rel 0 r j) = 0 then 0 else ↑(rel 2 r j * den (rel 0 r j)) * hi i (1 - rel 1 r j) (rel 0 r j)
  by_cases x : j = g; /-> x : j = g -/ simp [x]
  --> x : ¬j = g
  simp only [x, if_false, false_or]; split_ifs with y; simp only [W, y]; /-> y : rel 2 r j * den (rel 0 r j) = 0  ⊢ 0 - ↑0 * Y j ≤ 0 -/ simp
  --> y : ¬rel 2 r j * den (rel 0 r j) = 0
  --> ⊢ 0 - W j * Y j ≤ ↑(rel 2 r j * den (rel 0 r j)) * hi i (1 - rel 1 r j) (rel 0 r j)
  have := (a j (by grind only [mem_range])).1
  --> this : rel 1 r j < 2
  grw [hi, ← K _ (by omega)]; simp only [W, Y]; /-> ⊢ 0 - ↑(rel 2 r j * den (rel 0 r j)) * (sign (rel 1 r j) * YY (rel 0 r j) (fn i 1) (fn i 2)) ≤ ↑(rel 2 r j * den (rel 0 r j)) * (sign (1 - rel 1 r j) * YY (rel 0 r j) (fn i 1) (fn i 2)) -/ interval_cases rel 1 r j <;> simp [signs]

lemma temple_spec {i} (K : Known i) (h : temple i = 1) : Holds i := by
  facts [temple, lt_two, mul_eq_one, plain, hi] h
  replace K := K 1 one_lt_two
  --> K : ∀ (a b c : ℕ), sign 1 * YY a b c ≤ known i 1 a b c
  simp only [Holds, h.1, signs, one_mul] at K ⊢
  --> K : ∀ (a b c : ℕ), YY a b c ≤ known i 1 a b c  ⊢ YY (fn i 0) (fn i 1) (fn i 2) ≤ val i
  generalize fn i 0 = k, fn i 1 = b, fn i 2 = c at h
  --> k b c : ℕ  ⊢ YY k b c ≤ val i
  obtain ⟨-, _, _, _, _, _, _, e, h⟩ := h
  --> left✝⁵ : k % 8 = 4;  left✝⁴ : 8 < k;  left✝³ : k < 56
  --> left✝² : ((b % 64 = 0 ∨ b % 64 = 1) ∧ b < 65000) ∧ (c % 64 = 0 ∨ c % 64 = 1) ∧ c < 65000
  --> left✝¹ : 64 ≤ b;  left✝ : 64 ≤ c
  --> e : 0 < 1 - Real.exp (max (max (known i 1 (k + 2) (b / 64 * 64 + 64 * 0) (c / 64 * 64 + 64 * 0)) (known i 1 (k + 2) (b / 64 * 64 + 64 * 0) (c / 64 * 64 + 64 * (c % 2)))) (max (known i 1 (k + 2) (b / 64 * 64 + 64 * (b % 2)) (c / 64 * 64 + 64 * 0)) (known i 1 (k + 2) (b / 64 * 64 + 64 * (b % 2)) (c / 64 * 64 + 64 * (c % 2)))))
  --> h : known i 1 (k + 1) b c ≤ (1 - Real.exp (max (max (known i 1 (k + 2) (b / 64 * 64 + 64 * 0) (c / 64 * 64 + 64 * 0)) (known i 1 (k + 2) (b / 64 * 64 + 64 * 0) (c / 64 * 64 + 64 * (c % 2)))) (max (known i 1 (k + 2) (b / 64 * 64 + 64 * (b % 2)) (c / 64 * 64 + 64 * 0)) (known i 1 (k + 2) (b / 64 * 64 + 64 * (b % 2)) (c / 64 * 64 + 64 * (c % 2)))))) * val i
  refine le_of_mul_le_mul_left (((K ..).trans h).trans' (app_mono (by omega) fun y hy => app_mono (by omega) fun x hx => ?_)) e
  --> y : ℕ;  hy : y = 0 ∨ y = c % 2;  x : ℕ;  hx : x = 0 ∨ x = b % 2  ⊢ (long)
  rw [app_eq (k/8) 4 (by omega), app_eq (k/8) 5 (by omega), show b/8+8*x = 8*(b/64+x) by omega]
  refine (((peps_spec (p := k/8) (b := b/64+x) (c := c/8+8*y) (by omega) (by omega) (by omega)).2.2 _ e.le ?_).trans_eq (by simp)).trans_eq' (by simp)
  rw [sub_sub_cancel, Real.exp_le_exp]
  refine ((K (k+2) (b/64*64+64*x) (c/64*64+64*y)).trans_eq' ?_).trans (by rcases hx with rfl | rfl <;> rcases hy with rfl | rfl <;> simp only [le_max_iff, le_refl, true_or, or_true])
  --> ⊢ YY (k + 2) (b / 64 * 64 + 64 * x) (c / 64 * 64 + 64 * y) = (fun x_1 => XX x_1 (8 * (b / 64 + x)) (c / 8 + 8 * y)) (k / 8) + ((fun x_1 => XX x_1 (8 * (b / 64 + x)) (c / 8 + 8 * y)) 7 - (fun x_1 => XX x_1 (8 * (b / 64 + x)) (c / 8 + 8 * y)) (k / 8 + 8))
  rw [YY, app_eq (c/8+8*y) 0 (by omega), app_eq (8*(b/64+x)) 0 (by omega), app_eq (k/8) 6 (by omega)]; simp
end Numerics

end
end

section -- A.Moment

/-! The spectral rule: dual solutions of moment problems. -/
noncomputable section
namespace Numerics
open Finset
set_option maxHeartbeats 400000

lemma term_self (p k x) : term p k x x = p*x^k := by unfold term; /-> ⊢ (if p = 0 then 0 else if 0 < p ∧ 0 < k then p * x ^ (k - 1) * (x + ↑k * (x - x)) else p * x ^ k) = p * x ^ k -/ cases k <;> split_ifs <;> simp_all [pow_succ, mul_assoc]
lemma term_le {x y a b : ℝ} (hx : 0 ≤ x) (hy : 0 ≤ y) (ha : 0 ≤ a) (hb : 0 ≤ b) (e : a+b = 1) (p k) : a*term p k x x + b*term p k x y ≤ term p k (a*x+b*y) (a*x+b*y) := by
  have c := (convexOn_pow k).2 hx hy ha hb e
  --> c : (fun x => x ^ k) (a • x + b • y) ≤ a • (fun x => x ^ k) x + b • (fun x => x ^ k) y
  obtain rfl : a = 1-b := by linarith
  --> ⊢ (1 - b) * term p k x x + b * term p k x y ≤ term p k ((1 - b) * x + b * y) ((1 - b) * x + b * y)
  rw [term_self, term_self, term]; split_ifs with u v
  --> u : p = 0  ⊢ (1 - b) * (p * x ^ k) + b * 0 ≤ p * ((1 - b) * x + b * y) ^ k
  · simp [u]
  --> u : ¬p = 0;  v : 0 < p ∧ 0 < k
  --> ⊢ (1 - b) * (p * x ^ k) + b * (p * x ^ (k - 1) * (x + ↑k * (y - x))) ≤ p * ((1 - b) * x + b * y) ^ k
  · grw [show (1-b)*x+b*y = x+b*(y-x) by ring, ← mul_le_mul_of_nonneg_left (pow_add_mul_le_add_pow hx (by nlinarith) k) v.1.le, ← pow_sub_one_mul v.2.ne']; /-> ⊢ (1 - b) * (p * (x ^ (k - 1) * x)) + … ≤ p * (x ^ (k - 1) * x + ↑k * x ^ (k - 1) * (b * (y - x))) -/ linarith
  --> u : ¬p = 0;  v : ¬(0 < p ∧ 0 < k)
  --> ⊢ (1 - b) * (p * x ^ k) + b * (p * y ^ k) ≤ p * ((1 - b) * x + b * y) ^ k
  · obtain rfl | k := k.eq_zero_or_pos; /-> c : (fun x => x ^ 0) ((1 - b) • x + b • y) ≤ (1 - b) • (fun x => x ^ 0) x + b • (fun x => x ^ 0) y;  v : ¬(0 < p ∧ 0 < 0)  ⊢ (1 - b) * (p * x ^ 0) + b * (p * y ^ 0) ≤ p * ((1 - b) * x + b * y) ^ 0 -/ linarith
    --> c : (fun x => x ^ k✝) ((1 - b) • x + b • y) ≤ (1 - b) • (fun x => x ^ k✝) x + b • (fun x => x ^ k✝) y
    --> v : ¬(0 < p ∧ 0 < k✝);  k : k✝ > 0
    --> ⊢ (1 - b) * (p * x ^ k✝) + b * (p * y ^ k✝) ≤ p * ((1 - b) * x + b * y) ^ k✝
    simp [k] at v c; /-> c : ((1 - b) * x + b * y) ^ k✝ ≤ (1 - b) * x ^ k✝ + b * y ^ k✝;  v : p ≤ 0 -/ nlinarith

lemma positive_spec {o n s c K x y w} (h : positive o n s c K x y = 1) (hx : 0 ≤ x) (a : x ≤ w) (b : w ≤ y) : K < poly o n s c w w := by
  facts [positive] h
  --> h : K < poly o n s c x x ∧ cover 40 o n s c K x y = 1
  obtain ⟨g, h⟩ := h
  --> g : K < poly o n s c x x;  h : cover 40 o n s c K x y = 1
  generalize 40 = d at h
  --> d : ℕ;  h : cover d o n s c K x y = 1
  induction d generalizing x y w with rw [cover] at h
  --> h : (if 0 = 0 then 0 else if K < poly o n s c x y ∨ cover (0 - 1) o n s c K x ((x + y) / 2) = 1 ∧ cover (0 - 1) o n s c K ((x + y) / 2) y = 1 then 1 else 0) = 1
  | zero => simp at h
  | succ d ih =>
  --> ih : ∀ {x y w : ℝ}, 0 ≤ x → x ≤ w → w ≤ y → K < poly o n s c x x → cover d o n s c K x y = 1 → K < poly o n s c w w
  --> h : (if d + 1 = 0 then 0 else if K < poly o n s c x y ∨ cover (d + 1 - 1) o n s c K x ((x + y) / 2) = 1 ∧ cover (d + 1 - 1) o n s c K ((x + y) / 2) y = 1 then 1 else 0) = 1
  facts [d.succ_ne_zero, if_false, Nat.add_sub_cancel] h
  --> h : K < poly o n s c x y ∨ cover d o n s c K x ((x + y) / 2) = 1 ∧ cover d o n s c K ((x + y) / 2) y = 1
  obtain h | ⟨h, k⟩ := h
  --> h : K < poly o n s c x y
  · obtain ⟨u, v, hu, hv, e, rfl⟩ := Icc_subset_segment ⟨a, b⟩
    --> u v : ℝ;  hu : 0 ≤ u;  hv : 0 ≤ v;  e : u + v = 1;  a : x ≤ u • x + v • y;  b : u • x + v • y ≤ y
    --> ⊢ K < poly o n s c (u • x + v • y) (u • x + v • y)
    refine (convex_Ioi K g h hu hv e).trans_le ?_
    --> ⊢ u • poly o n s c x x + v • poly o n s c x y ≤ poly o n s c (u • x + v • y) (u • x + v • y)
    simp only [poly, smul_eq_mul, mul_sum, ← sum_add_distrib]; gcongr 1
    --> hx : 0 ≤ x✝;  g : K < poly o n s c x✝ x✝;  h : K < poly o n s c x✝ y;  a : x✝ ≤ u • x✝ + v • y
    --> b : u • x✝ + v • y ≤ y;  x : ℕ;  a✝ : x ∈ range n  ⊢ (long)
    have := term_le hx (hx.trans (a.trans b)) hu hv e
    --> this : ∀ (p : ℝ) (k : ℕ), u * term p k x✝ x✝ + v * term p k x✝ y ≤ term p k (u * x✝ + v * y) (u * x✝ + v * y)
    --> ⊢ (long)
    exact (add_le_add (this ..) (this ..)).trans_eq' (by ring)
  --> h : cover d o n s c K x ((x + y) / 2) = 1;  k : cover d o n s c K ((x + y) / 2) y = 1
  obtain l | l := le_total w ((x+y)/2)
  --> l : w ≤ (x + y) / 2
  exacts [ih hx a l g h, ih (by linarith) l b (ih hx (by linarith) le_rfl g h) k]

lemma sup_spec {a b y : ℝ} (h : a ≤ y ∧ y ≤ b) (p q) : p*y.exp - q*y ≤ sup p q a b := by
  have := Real.exp_le_exp.2 h.1; have := Real.exp_le_exp.2 h.2
  --> this✝ : Real.exp a ≤ Real.exp y;  this : Real.exp y ≤ Real.exp b
  simp only [sup]; generalize max a _ = x; split_ifs with u _ _ v
  --> x : ℝ;  u : p = 0 ∧ q = 0  ⊢ p * Real.exp y - q * y ≤ 0
  · simp [u]
  --> x : ℝ;  u : ¬(p = 0 ∧ q = 0);  _ : 0 ≤ p ∧ q ≤ 0  ⊢ p * Real.exp y - q * y ≤ p * Real.exp b - q * b
  · nlinarith
  --> x : ℝ;  u : ¬(p = 0 ∧ q = 0);  _✝ : ¬(0 ≤ p ∧ q ≤ 0);  _ : p ≤ 0 ∧ 0 ≤ q
  --> ⊢ p * Real.exp y - q * y ≤ p * Real.exp a - q * a
  · nlinarith
  --> x : ℝ;  u : ¬(p = 0 ∧ q = 0);  _✝ : ¬(0 ≤ p ∧ q ≤ 0);  _ : ¬(p ≤ 0 ∧ 0 ≤ q);  v : 0 ≤ p
  --> ⊢ p * Real.exp y - q * y ≤ max (p * Real.exp a - q * a) (p * Real.exp b - q * b)
  · exact ((convexOn_exp.smul v).sub ((LinearMap.mul ℝ ℝ q).concaveOn convex_univ)).le_max_of_mem_Icc trivial trivial h
  --> x : ℝ;  u : ¬(p = 0 ∧ q = 0);  _✝ : ¬(0 ≤ p ∧ q ≤ 0);  _ : ¬(p ≤ 0 ∧ 0 ≤ q);  v : ¬0 ≤ p
  --> ⊢ p * Real.exp y - q * y ≤ p * Real.exp x - q * x + max ((p * Real.exp x - q) * (a - x)) ((p * Real.exp x - q) * (b - x))
  have : x.exp*(y-x+1) ≤ y.exp := by grw [Real.add_one_le_exp, ← Real.exp_add, add_sub_cancel]
  obtain l | l := le_total (p*x.exp) q
  --> l : p * Real.exp x ≤ q
  · grw [← le_max_left]; /-> ⊢ p * Real.exp y - q * y ≤ p * Real.exp x - q * x + (p * Real.exp x - q) * (a - x) -/ nlinarith only [this, l, v, h]
  --> l : q ≤ p * Real.exp x
  · grw [← le_max_right]; /-> ⊢ p * Real.exp y - q * y ≤ p * Real.exp x - q * x + (p * Real.exp x - q) * (b - x) -/ nlinarith only [this, l, v, h]

lemma app_shift (k F) : let r := k%4/2*(2+512*ref k); ∃ R, (r = 2 → R = F 0) ∧ ∀ u, u%8 < 2 ∧ u < 65536 → app (u+r) F = app u F - R*weight u := by
  obtain e | e : k%4/2 = 0 ∨ k%4/2 = 1 := by omega
  · exact ⟨0, by simp [e]⟩
  rw [e, one_mul]; intro r
  --> r : ℕ
  --> ⊢ ∃ R, (r = 2 → R = F 0) ∧ ∀ (u : ℕ), u % 8 < 2 ∧ u < 65536 → app (u + r) F = app u F - R * ↑(weight u)
  refine ⟨F (ref k)/unit (ref k), by simp +contextual [r, unit], fun u h => ?_⟩
  --> u : ℕ;  h : u % 8 < 2 ∧ u < 65536
  --> ⊢ app (u + r) F = app u F - F (ref k) / ↑(unit (ref k)) * ↑(weight u)
  have : ref (u+r) = ref k ∧ (u+r)%8/2 = 1 ∧ (u+r)%8 < 4 ∧ (u+r)%8 ≠ 5 ∧ (u+r)%2 = u%2 ∧ (u+r)/8%8192 = u/8 ∧ u/8%8192 = u/8 := by simp only [r, ref]; /-> ⊢ (u + (2 + 512 * (k / 65536 % 32 * 128))) / 65536 % 32 * 128 = k / 65536 % 32 * 128 ∧ (u + (2 + 512 * (k / 65536 % 32 * 128))) % 8 / 2 = 1 ∧ (u + (2 + 512 * (k / 65536 % 32 * 128))) % 8 < 4 ∧ (u + (2 + 512 * (k / 65536 % 32 * 128))) % 8 ≠ 5 ∧ (u + (2 + 512 * (k / 65536 % 32 * 128))) % 2 = u % 2 ∧ (u + (2 + 512 * (k / 65536 % 32 * 128))) / 8 % 8192 = u / 8 ∧ u / 8 % 8192 = u / 8 -/ omega
  have d := den_pos (u+r)
  --> d : 0 < den (u + r)
  rw [app_sheet h]; simp [app, sum_range_succ, coef, node, weight, den, this] at d ⊢; field_simp; /-> d : 0 < unit (ref k)  ⊢ ↑(unit (ref k)) * (F (u / 8) + ↑(u % 2) * F (u / 8 + 8)) + (-(↑(u % 2) * ↑(unit (u / 8 + 8))) + -↑(unit (u / 8))) * F (ref k) = ↑(unit (ref k)) * (F (u / 8) + ↑(u % 2) * F (u / 8 + 8)) - F (ref k) * (↑(unit (u / 8)) + ↑(u % 2) * ↑(unit (u / 8 + 8))) -/ ring

lemma spectral_spec {i b c} (hb : 0 < b) (hc : 0 < c) (c7 : c%8 < 7) (Y : ∀ k, YY k (fn i 1) (fn i 2) = app k (XX · (8*b) c)) (H : Known i) (h : spectral i = 1) : Holds i := by
  refine not_lt.1 fun C => ?_
  --> C : val i < sign (side i) * YY (fn i 0) (fn i 1) (fn i 2)  ⊢ False
  unfold spectral at h; extract_lets k r o n z B f K e T at h
  --> k r o n : ℕ;  z : ℝ;  B : ℕ → ℕ → ℝ;  f : ℕ → ℝ → ℝ → ℝ;  K e : ℝ;  T : ℕ → ℝ
  --> h : (if (∀ j < n, par (o + j) % 2 = 0 ∧ 0 < par (o + j) ∧ par o ≤ par (o + j) ∧ par (o + j) < 1000) ∧ (∀ s < 2, positive o n s (par o) 0 0 (Real.exp (B 1 (56 + 64 * s))) = 1) ∧ positive o n 0 0 (K - e) (Real.exp (T 0)) (Real.exp (T 1)) = 1 ∧ (e = 0 ∨ side i = 1 ∧ k = 56 + 64 * (k / 64 % 2) + r ∧ T 1 ≤ B 0 (k - r) + 4 ∧ positive o n (k / 64 % 2) 0 e (Real.exp (B 0 (k - r))) (Real.exp (B 1 (k - r))) = 1) then 1 else 0) = 1
  facts [] h
  --> h : (∀ j < n, par (o + j) % 2 = 0 ∧ 0 < par (o + j) ∧ par o ≤ par (o + j) ∧ par (o + j) < 1000) ∧ (∀ s < 2, positive o n s (par o) 0 0 (Real.exp (B 1 (56 + 64 * s))) = 1) ∧ positive o n 0 0 (K - e) (Real.exp (T 0)) (Real.exp (T 1)) = 1 ∧ (e = 0 ∨ side i = 1 ∧ k = 56 + 64 * (k / 64 % 2) + r ∧ T 1 ≤ B 0 (k - r) + 4 ∧ positive o n (k / 64 % 2) 0 e (Real.exp (B 0 (k - r))) (Real.exp (B 1 (k - r))) = 1)
  obtain ⟨p, h1, h2, h3⟩ := h
  --> p : ∀ j < n, par (o + j) % 2 = 0 ∧ 0 < par (o + j) ∧ par o ≤ par (o + j) ∧ par (o + j) < 1000
  --> h1 : ∀ s < 2, positive o n s (par o) 0 0 (Real.exp (B 1 (56 + 64 * s))) = 1
  --> h2 : positive o n 0 0 (K - e) (Real.exp (T 0)) (Real.exp (T 1)) = 1
  --> h3 : e = 0 ∨ side i = 1 ∧ k = 56 + 64 * (k / 64 % 2) + r ∧ T 1 ≤ B 0 (k - r) + 4 ∧ positive o n (k / 64 % 2) 0 e (Real.exp (B 0 (k - r))) (Real.exp (B 1 (k - r))) = 1
  obtain ⟨R, R2, hR⟩ := app_shift k (XX · (8*b) c)
  --> R : ℝ;  R2 : k % 4 / 2 * (2 + 512 * ref k) = 2 → R = XX 0 (8 * b) c
  --> hR : ∀ (u : ℕ), u % 8 < 2 ∧ u < 65536 → (app (u + k % 4 / 2 * (2 + 512 * ref k)) fun x => XX x (8 * b) c) = (app u fun x => XX x (8 * b) c) - R * ↑(weight u)
  let G (x) := XX x (8*b) c - (z+R)*unit x
  have bd (u) (hu : u%8 < 2 ∧ u < 65536) : let y := G (u/8) + (u%2 : ℕ)*G (u/8+8); (B 0 u ≤ y ∧ y ≤ B 1 u) ∧ (u+r = k → side i = 1 → B 0 u < y) := by
    rw [show G _ + _ = YY (u+r) (fn i 1) (fn i 2) - z*weight u by rw [Y, hR u hu, app_sheet hu, weight, Nat.mod_eq_of_lt (a := u/8) (by omega)]; simp [G]; /-> ⊢ XX (u / 8) (8 * b) c - (z + R) * ↑(unit (u / 8)) + ↑(u % 2) * (XX (u / 8 + 8) (8 * b) c - (z + R) * ↑(unit (u / 8 + 8))) = XX (u / 8) (8 * b) c + ↑(u % 2) * XX (u / 8 + 8) (8 * b) c - R * (↑(unit (u / 8)) + ↑(u % 2) * ↑(unit (u / 8 + 8))) - z * (↑(unit (u / 8)) + ↑(u % 2) * ↑(unit (u / 8 + 8))) -/ ring]
    --> ⊢ let y := YY (u + r) (fn i 1) (fn i 2) - z * ↑(weight u); …
    have := And.intro (H 0 two_pos (u+r) (fn i 1) (fn i 2)) (H 1 one_lt_two (u+r) (fn i 1) (fn i 2))
    --> this : sign 0 * YY (u + r) (fn i 1) (fn i 2) ≤ known i 0 (u + r) (fn i 1) (fn i 2) ∧ sign 1 * YY (u + r) (fn i 1) (fn i 2) ≤ known i 1 (u + r) (fn i 1) (fn i 2)
    have s := side_lt i
    --> s : side i < 2
    simp only [B, hi, k]; generalize u+r = v at this; clear * - this s C
    --> v : ℕ
    --> this : sign 0 * YY v (fn i 1) (fn i 2) ≤ known i 0 v (fn i 1) (fn i 2) ∧ sign 1 * YY v (fn i 1) (fn i 2) ≤ known i 1 v (fn i 1) (fn i 2)
    --> ⊢ (long)
    interval_cases side i <;> simp only [signs] at * <;> grind only
  have b0 (x) (hx : x < 8192) {u} (e : u = 8*x) : B 0 u ≤ G x ∧ G x ≤ B 1 u := by simpa [e, Nat.mul_mod] using (bd u (by omega)).1
  obtain ⟨l, E, l1, l2⟩ := XX_row hb hc c7 (k/64%2) (B 0 (k-r) + (z+R))
  --> l : Multiset ℝ;  E : Eig (fun m => Real.exp (XX (8 * m) (8 * b) c)) (Real.exp (XX 0 (8 * b) c)) l
  --> l1 : ∀ (s : ℕ), ∀ y ∈ l, (-1) ^ s * y ≤ Real.exp (XX (8 * s + 7) (8 * b) c)
  --> l2 : XX 0 (8 * b) c - 4 ≤ B 0 (k - r) + (z + R) → B 0 (k - r) + (z + R) < XX (8 * (k / 64 % 2) + 7) (8 * b) c → ∃ y ∈ l, Real.exp (B 0 (k - r) + (z + R)) < (-1) ^ (k / 64 % 2) * y
  let P (x : ℝ) := poly o n 0 0 (x/(z+R).exp) (x/(z+R).exp)
  have sg (s) (hs : s < 2) (c) (hc : c = 0 ∨ c = par o) (y) : let x := (-1)^s*y/(z+R).exp; P y = x^c*poly o n s c x x := by
    simp only [P, poly, term_self, mul_sum]; refine sum_congr rfl fun j hj => ?_
    --> j : ℕ;  hj : j ∈ range n
    --> ⊢ dual 0 (o + j) * (y / Real.exp (z + R)) ^ (par (o + j) - 0) + (if True then dual 1 (o + j) else -dual 1 (o + j)) * (y / Real.exp (z + R)) ^ (par (o + j) + 1 - 0) = ((-1) ^ s * y / Real.exp (z + R)) ^ c * (dual 0 (o + j) * ((-1) ^ s * y / Real.exp (z + R)) ^ (par (o + j) - c) + (if s = 0 then dual 1 (o + j) else -dual 1 (o + j)) * ((-1) ^ s * y / Real.exp (z + R)) ^ (par (o + j) + 1 - c))
    have := p j (mem_range.1 hj)
    --> this : par (o + j) % 2 = 0 ∧ 0 < par (o + j) ∧ par o ≤ par (o + j) ∧ par (o + j) < 1000
    simp (disch := omega) only [mul_add, mul_left_comm (_^c), ← pow_add, Nat.add_sub_cancel']
    --> ⊢ … = dual 0 (o + j) * ((-1) ^ s * y / Real.exp (z + R)) ^ par (o + j) + … * ((-1) ^ s * y / Real.exp (z + R)) ^ (par (o + j) + 1)
    interval_cases s <;> simp [neg_div, pow_succ, (Nat.even_iff.2 this.1).neg_pow]
  have up (s) (hs : s < 2) (y) (hy : y ∈ l) : (-1)^s*y/(z+R).exp ≤ (B 1 (56+64*s)).exp := by
    grw [l1 s y hy, ← (b0 (8*s+7) (by omega) (by omega)).2]; /-> ⊢ Real.exp (XX (8 * s + 7) (8 * b) c) / Real.exp (z + R) ≤ Real.exp (G (8 * s + 7)) -/ simp [G, unit, Real.exp_sub]
  have p0 : ∀ x ∈ l.map P, 0 ≤ x := Multiset.forall_mem_map_iff.2 fun y hy => by
    --> y : ℝ;  hy : y ∈ l  ⊢ 0 ≤ P y
    obtain ⟨s, hs, _⟩ : ∃ s < 2, 0 ≤ (-1)^s*y := (le_total 0 y).elim (fun _ => ⟨0, by simpa⟩) fun _ => ⟨1, by simpa⟩
    have := positive_spec (h1 s hs) le_rfl (by positivity) (up s hs y hy)
    --> this : 0 < poly o n s (par o) ((-1) ^ s * y / Real.exp (z + R)) ((-1) ^ s * y / Real.exp (z + R))
    rw [sg s hs _ (.inr rfl)]; /-> ⊢ 0 ≤ ((-1) ^ s * y / Real.exp (z + R)) ^ par o * poly o n s (par o) ((-1) ^ s * y / Real.exp (z + R)) ((-1) ^ s * y / Real.exp (z + R)) -/ positivity
  have p1 : e ≤ (l.map P).sum := by
    obtain h | ⟨s, u, v, h⟩ := h3
    --> h : e = 0
    · exact h.trans_le (Multiset.sum_nonneg p0)
    --> s : side i = 1;  u : k = 56 + 64 * (k / 64 % 2) + r;  v : T 1 ≤ B 0 (k - r) + 4
    --> h : positive o n (k / 64 % 2) 0 e (Real.exp (B 0 (k - r))) (Real.exp (B 1 (k - r))) = 1
    have q : k-r = 56+64*(k/64%2) := by omega
    have a := (bd (k-r) (by omega)).2 (by omega) s
    --> a : B 0 (k - r) < G ((k - r) / 8) + ↑((k - r) % 2) * G ((k - r) / 8 + 8)
    rw [show (k-r)/8 = 8*(k/64%2)+7 by omega, show (k-r)%2 = 0 by omega] at a
    --> a : B 0 (k - r) < G (8 * (k / 64 % 2) + 7) + ↑0 * G (8 * (k / 64 % 2) + 7 + 8)
    have t := (b0 0 (by omega) rfl).2
    --> t : G 0 ≤ B 1 (8 * 0)
    simp [G, unit, T] at a t v
    --> v : (if r = 2 then -z else B 1 0) ≤ B 0 (k - r) + 4
    --> a : B 0 (k - r) < XX (8 * (k / 64 % 2) + 7) (8 * b) c - (z + R);  t : XX 0 (8 * b) c ≤ B 1 0 + (z + R)
    obtain ⟨y, hy, g⟩ := l2 (by split_ifs at v with w; linarith only [v, R2 w]; linarith only [v, t]) (by linarith only [a])
    --> y : ℝ;  hy : y ∈ l;  g : Real.exp (B 0 (k - r) + (z + R)) < (-1) ^ (k / 64 % 2) * y
    grw [← Multiset.single_le_sum p0 _ (Multiset.mem_map_of_mem _ hy), show P y = _ from sg (k/64%2) (by omega) 0 (.inl rfl) y, pow_zero, one_mul]
    --> ⊢ e ≤ poly o n (k / 64 % 2) 0 ((-1) ^ (k / 64 % 2) * y / Real.exp (z + R)) ((-1) ^ (k / 64 % 2) * y / Real.exp (z + R))
    exact (positive_spec h (by positivity) (by grw [← g, ← Real.exp_sub]; simp) (q ▸ up _ (by omega) y hy)).le
  have p2 : K-e < P (XX 0 (8*b) c).exp := by
    have t := b0 0 (by omega) rfl
    --> t : B 0 (8 * 0) ≤ G 0 ∧ G 0 ≤ B 1 (8 * 0)
    simp only [G, unit, true_or, if_true, Nat.cast_one, mul_one, mul_zero] at t
    --> t : B 0 0 ≤ XX 0 (8 * b) c - (z + R) ∧ XX 0 (8 * b) c - (z + R) ≤ B 1 0
    apply positive_spec h2 (by positivity) <;> simp only [← Real.exp_sub, Real.exp_le_exp, T] <;> split_ifs with w <;> first | linarith only [R2 w] | linarith only [t]
  suffices P (XX 0 (8*b) c).exp + (l.map P).sum ≤ K by linarith only [this, p1, p2]
  have m (m) (hm : 0 < m) (d : ℝ) : d*((XX 0 (8*b) c).exp/(z+R).exp)^m + (l.map fun y => d*(y/(z+R).exp)^m).sum = d*(G (8*m)).exp := by
    simp [G, unit, hm.ne', Real.exp_sub, E.eq m hm, mul_comm (z+R), Real.exp_nat_mul, div_pow, Multiset.sum_map_mul_left, Multiset.sum_map_div]; /-> ⊢ d * (Real.exp (XX 0 (8 * b) c) ^ m / Real.exp (z + R) ^ m) + d * ((Multiset.map (fun x => x ^ m) l).sum / Real.exp (z + R) ^ m) = d * ((Real.exp (XX 0 (8 * b) c) ^ m + (Multiset.map (fun x => x ^ m) l).sum) / Real.exp (z + R) ^ m) -/ ring
  simp only [P, K, poly, term_self, Multiset.sum_map_sum, ← sum_add_distrib]
  refine sum_le_sum fun j hj => ?_
  --> j : ℕ;  hj : j ∈ range n  ⊢ (long)
  have := p j (mem_range.1 hj)
  --> this : par (o + j) % 2 = 0 ∧ 0 < par (o + j) ∧ par o ≤ par (o + j) ∧ par (o + j) < 1000  ⊢ (long)
  generalize par (o+j) = a at this
  --> a : ℕ;  this : a % 2 = 0 ∧ 0 < a ∧ par o ≤ a ∧ a < 1000  ⊢ (long)
  simp only [f, Multiset.sum_map_add, Nat.sub_zero, if_true]
  grw [add_add_add_comm, m _ this.2.1, m (a+1) a.succ_pos, ← sup_spec (b0 (8*a) (by omega) (u := 64*a) (by omega)), ← sup_spec (b0 (8*(a+1)) (by omega) (by omega))]
  --> ⊢ dual 0 (o + j) * Real.exp (G (8 * a)) + dual 1 (o + j) * Real.exp (G (8 * (a + 1))) ≤ dual 0 (o + j) * Real.exp (G (8 * a)) - dual 2 (o + j) * G (8 * a) + (dual 1 (o + j) * Real.exp (G (8 * (a + 1))) - dual 2 (o + j) * G (8 * (a + 1))) + dual 2 (o + j) * B (if 0 < dual 2 (o + j) then 1 else 0) (64 * a + 1)
  have t := (bd (64*a+1) (by omega)).1
  --> t : B 0 (64 * a + 1) ≤ G ((64 * a + 1) / 8) + ↑((64 * a + 1) % 2) * G ((64 * a + 1) / 8 + 8) ∧ G ((64 * a + 1) / 8) + ↑((64 * a + 1) % 2) * G ((64 * a + 1) / 8 + 8) ≤ B 1 (64 * a + 1)
  rw [show (64*a+1)/8 = 8*a by omega, show (64*a+1)%2 = 1 by omega, Nat.cast_one, ← mul_add_one] at t
  --> t : B 0 (64 * a + 1) ≤ G (8 * a) + 1 * G (8 * (a + 1)) ∧ G (8 * a) + 1 * G (8 * (a + 1)) ≤ B 1 (64 * a + 1)
  split_ifs with w <;> nlinarith only [t, w]
end Numerics

end
end

section -- A.Input

/-! The rules that use a tool. -/
noncomputable section
namespace Numerics
open Finset Matrix
set_option maxHeartbeats 400000
variable {S : Type} [Fintype S] [DecidableEq S] {A : Matrix S S ℝ}

lemma enclose_spec (H : Facts) {c x z m} (h : Chan c A) (l : 0 < count c) (u : usable c x z m = 1) (g : Even (x%1024) → 4 ≤ x%1024 → (A^(x%1024)).trace ≤ z) :
    enclose c x z m 0 ≤ (A^m).trace ∧ (A^m).trace ≤ enclose c x z m 1 := by
  obtain ⟨hA, v, h⟩ := h
  --> hA : Aᵀ = A;  v : ℕ → S → ℝ
  --> h : ∀ k < count c, Fit c (fun x => v x ⬝ᵥ A *ᵥ v k) (fun x => v x ⬝ᵥ v k) (nsq (A *ᵥ v k)) k
  facts [usable] u
  --> u : x / 1024 < NI ∧ inst 0 (x / 1024) = c ∧ x % 2 = 0 ∧ 4 ≤ x % 1024 ∧ x % 1024 ≤ m ∧ m ≤ inst 1 (x / 1024) ∧ 0 < beta (x / 1024) ∧ left c x z < powb (x / 1024) (x % 1024)
  obtain ⟨u, i, e, a4, am, mi, β, lt⟩ := u
  --> u : x / 1024 < NI;  i : inst 0 (x / 1024) = c;  e : x % 2 = 0;  a4 : 4 ≤ x % 1024;  am : x % 1024 ≤ m
  --> mi : m ≤ inst 1 (x / 1024);  β : 0 < beta (x / 1024);  lt : left c x z < powb (x / 1024) (x % 1024)
  obtain ⟨-, γ, κ⟩ := (h 0 l).1
  --> γ : num c 0 < 1;  κ : 0 ≤ num c 1
  have e : Even (x%1024) := by grind only [Nat.even_iff]
  have y : ((left c x z).log/(x%1024 : ℕ)).exp^(x%1024) = left c x z := by
    have := sub_pos.2 γ
    --> this : 0 < 1 - num c 0
    rw [← Real.exp_nat_mul, mul_div_cancel₀ _ (by positivity), Real.exp_log]
    --> ⊢ 0 < left c x z
    simp only [left, error, rest, flow, sigma, drive, powb, i]; positivity
  obtain ⟨r, a, b, d⟩ := ritz_enclose hA (fun k hk => (h k hk).ritz) γ κ (σ := sigma c) (g := drive (x/1024)) (F := flow (x/1024)) (fun _ => rfl) β (fun _ => Real.exp_nonneg _)
    (by omega) e am (fun j hj => by have k := hj.trans_le mi; /-> j : ℕ;  hj : j < m;  k : j < inst 1 (x / 1024)  ⊢ flow (x / 1024) j = num c 1 / (1 - num c 0) * sigma c j + ∑ i ∈ range j, drive (x / 1024) i * sigma c (j - 1 - i) ∧ beta (x / 1024) ^ j + conv (flow (x / 1024)) (beta (x / 1024)) j + num c 1 * flow (x / 1024) j ≤ (1 - num c 0) * drive (x / 1024) j -/ exact ⟨by simp only [flow, k, i, if_true], by simpa only [rest, powb, conv, k.le, i, if_true] using H.2.1 _ u j k⟩)
    (g e a4) (Real.exp_nonneg _) (y.ge.trans' (by simp only [left, error, ritzErr, moment, rest, powb, conv, i, am.trans mi, if_true]; norm_num)) (y.trans_lt lt)
  --> r : ℝ;  a : |r| ≤ Real.exp (Real.log (left c x z) / ↑(x % 1024)) ^ m;  b : Even m → 0 ≤ r
  --> d : |(A ^ m).trace - ∑ k ∈ range (count c), theta c k ^ m - r| ≤ ritzErr (sigma c) (drive (x / 1024)) (flow (x / 1024)) (num c 1 / (1 - num c 0)) (beta (x / 1024)) m
  simp only [enclose, error, ritzErr, moment, rest, powb, conv, i, mi, if_true, signs, abs_le, Nat.even_iff] at a b d ⊢
  --> a : -… ≤ r ∧ r ≤ Real.exp (Real.log (left c x z) / ↑(x % 1024)) ^ m;  b : m % 2 = 0 → 0 ≤ r  ⊢ (long)
  obtain p | p := m.mod_two_eq_zero_or_one <;> norm_num only [p, forall_const, max_def, if_true, if_false] at b ⊢ <;> constructor <;> linarith only [a, b, d]

lemma Chan.low {c m} (h : Chan c A) (l : Low c) (e : Even m) : num c 2^m ≤ (A^m).trace :=
  let ⟨hA, _, h⟩ := h
  ritz_low hA (fun k hk => (h k hk).ritz) l.1 (h 0 l.1).1.2.1 (h 0 l.1).1.2.2 l.2.1 l.2.2 e

lemma trace_mono (h : Aᵀ = A) {y : ℝ} {a m} (hy : 0 ≤ y) (g : (A^a).trace ≤ y^a) (e : Even a) (ha : a ≠ 0) (hm : a ≤ m) : (A^m).trace ≤ y^m := by
  obtain ⟨-, l, -, -, t, -⟩ := symm_diag h
  --> l : S → ℝ;  t : ∀ (m : ℕ), (A ^ m).trace = ∑ i, l i ^ m
  obtain ⟨k, rfl⟩ := exists_add_of_le hm
  --> k : ℕ;  hm : a ≤ a + k  ⊢ (A ^ (a + k)).trace ≤ y ^ (a + k)
  rw [t] at g ⊢
  --> g : ∑ i, l i ^ a ≤ y ^ a  ⊢ ∑ i, l i ^ (a + k) ≤ y ^ (a + k)
  simp only [pow_add]
  --> ⊢ ∑ x, l x ^ a * l x ^ k ≤ y ^ a * y ^ k
  grw [← g, sum_mul]; gcongr 2 with i; /-> i : S;  a✝ : i ∈ univ  ⊢ 0 ≤ l i ^ a -/ exact e.pow_nonneg _
  --> i : S;  a✝ : i ∈ univ  ⊢ l i ^ k ≤ y ^ k
  grw [le_abs_self (_^k), abs_pow, le_of_pow_le_pow_left₀ ha hy ((e.pow_abs _).trans_le ((single_le_sum (fun i _ => e.pow_nonneg (l i)) (mem_univ i)).trans g))]

lemma input_spec (H : Facts) (T : ∀ t < nat 15 1, ToolSpec t) {i m c} (c8 : c < 8192) (Y : ∀ k, YY k (fn i 1) (fn i 2) = app k (XX · (8*m) c)) (K : Known i) (h : input i m c = 1) : Holds i := by
  have pt {k} (x) (e : k = 8*x ∧ x < 8192) (f) : app k f = f x := by simp [app_eq (k := k) x 0 (by omega)]
  replace K := K 1 one_lt_two
  --> K : ∀ (a b c : ℕ), sign 1 * YY a b c ≤ known i 1 a b c
  simp only [signs, one_mul] at K
  --> K : ∀ (a b c : ℕ), YY a b c ≤ known i 1 a b c
  unfold input at h; extract_lets o t x y k s f v z ok a b up fit exact at h
  --> o t x y k s : ℕ;  f : ℝ;  v : ℕ → ℝ;  z : ℕ → ℕ → ℝ;  ok : ℕ → ℕ → ℕ;  a b : ℝ;  up : ℝ → ℕ;  fit : ℕ
  --> exact : ℝ → ℕ
  facts [] h
  obtain ⟨ht, hc, k0, k1, h⟩ := h
  --> ht : t < nat 15 1;  hc : nat (16 * t) 1 = c;  k0 : k % 64 = 0;  k1 : k < 65536
  --> h : if nat (16 * t) 0 = 1 then nat (16 * t) 2 = m ∧ if k = 0 then s = 0 ∧ v m ≤ num (4 * t) 2 else if x = 0 then m = 4 ∧ k = 256 ∧ s = 1 ∧ num (4 * t + 3) 1 ^ 4 ≤ v 16 else exact (Real.exp (hi i 1 (64 * (x % 1024)) - ↑(m * (x % 1024)) * f)) = 1 else k = 0 ∧ if m = 0 then s = 0 ∧ x % 2 = 0 ∧ normok t x = 1 ∧ v 1 ^ x * norm t x ≤ num (4 * t + 1) 2 ^ x else normok t m = 1 ∧ ok 1 x = 1 ∧ fit = 1
  obtain ⟨q, n, A, c0, l0, g⟩ := T t ht
  --> q n : ℕ;  A : ℕ → Matrix (Fin q × Fin n × Fin n) (Fin q × Fin n × Fin n) ℝ;  c0 : Chan (4 * t) (A 0)
  --> l0 : Low (4 * t)
  have fin (a : ℕ) (h : sign s*(XX (8*(k/64)) (8*m) c - a*f).exp ≤ sign s*v a) : Holds i := by
    rw [Holds, Y, pt (8*(k/64)) (by omega)]
    --> ⊢ sign (side i) * XX (8 * (k / 64)) (8 * m) c ≤ val i
    have := side_lt i
    --> this : side i < 2
    simp only [v, s] at h; generalize side i = s at this h
    --> h✝ : if nat (16 * t) 0 = 1 then nat (16 * t) 2 = m ∧ if k = 0 then s✝ = 0 ∧ v m ≤ num (4 * t) 2 else if x = 0 then m = 4 ∧ k = 256 ∧ s✝ = 1 ∧ num (4 * t + 3) 1 ^ 4 ≤ v 16 else … else k = 0 ∧ if m = 0 then s✝ = 0 ∧ … else …
    --> this : s < 2
    --> h : sign s * Real.exp (XX (8 * (k / 64)) (8 * m) c - ↑a * f) ≤ sign s * Real.exp (sign s * val i - ↑a * f)
    --> ⊢ sign s * XX (8 * (k / 64)) (8 * m) c ≤ val i
    interval_cases s <;> simp [signs] at h ⊢ <;> linarith only [h]
  have ex {a L : ℕ} {X : ℝ} (s0 : s = 0) (h : v a^L ≤ (X - (a*L : ℕ)*f).exp) : L*-val i ≤ X := by
    simp [v, s0, signs, ← Real.exp_nat_mul] at h; /-> h : ↑L * (-val i - ↑a * f) ≤ X - ↑a * ↑L * f -/ linarith only [h]
  have v0 (a) : 0 < v a := Real.exp_pos _
  simp only [hc] at g
  by_cases ty : nat (16*t) 0 = 1 <;> simp only [ty, if_true, if_false] at g h
  --> ty : nat (16 * t) 0 = 1
  --> g : 0 < nat (16 * t) 2 ∧ (∀ (L : ℕ), 0 < L → (A 0 ^ L).trace = Real.exp (XX (8 * L) (8 * nat (16 * t) 2) c - ↑(nat (16 * t) 2 * L) * num (4 * t + 3) 0)) ∧ (nat (16 * t) 2 = 4 → (A 0 ^ 4).trace ≤ num (4 * t + 3) 1 ^ 4)
  --> h : nat (16 * t) 2 = m ∧ if k = 0 then s = 0 ∧ v m ≤ num (4 * t) 2 else if x = 0 then m = 4 ∧ k = 256 ∧ s = 1 ∧ num (4 * t + 3) 1 ^ 4 ≤ v 16 else exact (Real.exp (hi i 1 (64 * (x % 1024)) - ↑(m * (x % 1024)) * f)) = 1
  · obtain ⟨e, h⟩ := h
    --> e : nat (16 * t) 2 = m
    --> h : if k = 0 then s = 0 ∧ v m ≤ num (4 * t) 2 else if x = 0 then m = 4 ∧ k = 256 ∧ s = 1 ∧ num (4 * t + 3) 1 ^ 4 ≤ v 16 else exact (Real.exp (hi i 1 (64 * (x % 1024)) - ↑(m * (x % 1024)) * f)) = 1
    obtain ⟨hm, g, g4⟩ := e ▸ g
    --> hm : 0 < m
    --> g : ∀ (L : ℕ), 0 < L → (A 0 ^ L).trace = Real.exp (XX (8 * L) (8 * m) c - ↑(m * L) * num (4 * t + 3) 0)
    --> g4 : m = 4 → (A 0 ^ 4).trace ≤ num (4 * t + 3) 1 ^ 4
    split_ifs at h with k0 x0
    --> k0 : k = 0;  h : s = 0 ∧ v m ≤ num (4 * t) 2
    · apply fin 0; simp [v, h.1, k0, signs]
      --> ⊢ -val i ≤ XX 0 (8 * m) c
      rw [(XX_symm ..).1, (XX_symm ..).2]
      --> ⊢ -val i ≤ XX (8 * m) c 0
      refine (XX_spec ..).1.ge 0 fun L hL e => ex (a := m) h.1 ?_
      --> L : ℕ;  hL : 0 < L;  e : Even L  ⊢ v m ^ L ≤ Real.exp (XX (8 * m) c (8 * L) - ↑(m * L) * f)
      grw [← (XX_symm ..).2, ← (XX_symm ..).1, ← g L hL, ← c0.low l0 e, ← h.2]
    --> k0 : ¬k = 0;  x0 : x = 0;  h : m = 4 ∧ k = 256 ∧ s = 1 ∧ num (4 * t + 3) 1 ^ 4 ≤ v 16
    · obtain ⟨rfl, k, s, h⟩ := h
      --> k0✝ : k✝ % 64 = 0;  k1 : k✝ < 65536
      --> ex : ∀ {a L : ℕ} {X : ℝ}, s✝ = 0 → v a ^ L ≤ Real.exp (X - ↑(a * L) * f) → ↑L * -val i ≤ X
      --> k0 : ¬k✝ = 0;  Y : ∀ (k : ℕ), YY k (fn i 1) (fn i 2) = app k fun x => XX x (8 * 4) c
      --> fin : ∀ (a : ℕ), sign s✝ * Real.exp (XX (8 * (k✝ / 64)) (8 * 4) c - ↑a * f) ≤ sign s✝ * v a → Holds i
      --> e : nat (16 * t) 2 = 4;  hm : 0 < 4
      --> g : ∀ (L : ℕ), 0 < L → (A 0 ^ L).trace = Real.exp (XX (8 * L) (8 * 4) c - ↑(4 * L) * num (4 * t + 3) 0)
      --> g4 : 4 = 4 → (A 0 ^ 4).trace ≤ num (4 * t + 3) 1 ^ 4;  k : k✝ = 256;  s : s✝ = 1
      --> h : num (4 * t + 3) 1 ^ 4 ≤ v 16
      apply fin 16; /-> ⊢ sign s✝ * Real.exp (XX (8 * (k✝ / 64)) (8 * 4) c - ↑16 * f) ≤ sign s✝ * v 16 -/ grw [s, signs.2, ← h, ← g4 rfl, g 4 four_pos, k]
    --> k0 : ¬k = 0;  x0 : ¬x = 0
    --> h : exact (Real.exp (hi i 1 (64 * (x % 1024)) - ↑(m * (x % 1024)) * f)) = 1
    facts [exact] h
    --> h : usable (4 * t) x … (k / 64) = 1 ∧ sign s * enclose (4 * t) x (Real.exp (hi i 1 (64 * (x % 1024)) - ↑(m * (x % 1024)) * f)) (k / 64) s ≤ sign s * v (m * (k / 64))
    have := enclose_spec H c0 l0.1 h.1 fun _ _ => by grw [g _ (by omega), hi, ← K, Y, pt (8*(x%1024)) (by omega)]
    --> this : enclose (4 * t) x (Real.exp (hi i 1 (64 * (x % 1024)) - ↑(m * (x % 1024)) * f)) (k / 64) 0 ≤ (A 0 ^ (k / 64)).trace ∧ (A 0 ^ (k / 64)).trace ≤ enclose (4 * t) x (Real.exp (hi i 1 (64 * (x % 1024)) - ↑(m * (x % 1024)) * f)) (k / 64) 1
    refine fin _ (h.2.trans' ?_)
    --> ⊢ sign s * Real.exp (XX (8 * (k / 64)) (8 * m) c - ↑(m * (k / 64)) * f) ≤ sign s * enclose (4 * t) x (Real.exp (hi i 1 (64 * (x % 1024)) - ↑(m * (x % 1024)) * f)) (k / 64) s
    rw [← g _ (by have := h.1; facts [usable] this; /-> this : x / 1024 < NI ∧ inst 0 (x / 1024) = 4 * t ∧ x % 2 = 0 ∧ 4 ≤ x % 1024 ∧ x % 1024 ≤ k / 64 ∧ k / 64 ≤ inst 1 (x / 1024) ∧ 0 < beta (x / 1024) ∧ left (4 * t) x … < powb (x / 1024) (x % 1024)  ⊢ 0 < k / 64 -/ omega)]
    --> ⊢ sign s * (A 0 ^ (k / 64)).trace ≤ …
    obtain e | e : s = 0 ∨ s = 1 := Nat.mod_two_eq_zero_or_one _ <;> simp only [e, signs] <;> linarith only [this]
  --> ty : ¬nat (16 * t) 0 = 1
  --> g : Chan (4 * t + 1) (A 1) ∧ Chan (4 * t + 2) (A 2) ∧ Low (4 * t + 1) ∧ (∀ (a : ℕ), Even a → 4 ≤ a → (A 0 ^ a).trace ≤ num (4 * t + 3) 1 ^ a + num (4 * t + 3) 2 * num (4 * t + 3) 3 ^ a) ∧ ∀ (m : ℕ), 0 < m → Mom (Real.exp (XX 0 (8 * m) c - ↑m * num (4 * t + 3) 0)) (Real.exp (XX 7 (8 * m) c - ↑m * num (4 * t + 3) 0)) fun j => (A j ^ m).trace
  --> h : k = 0 ∧ if m = 0 then s = 0 ∧ x % 2 = 0 ∧ normok t x = 1 ∧ v 1 ^ x * norm t x ≤ num (4 * t + 1) 2 ^ x else normok t m = 1 ∧ ok 1 x = 1 ∧ fit = 1
  obtain ⟨c1, c2, l1, g, M⟩ := g
  --> c1 : Chan (4 * t + 1) (A 1);  c2 : Chan (4 * t + 2) (A 2);  l1 : Low (4 * t + 1)
  --> g : ∀ (a : ℕ), Even a → 4 ≤ a → (A 0 ^ a).trace ≤ num (4 * t + 3) 1 ^ a + num (4 * t + 3) 2 * num (4 * t + 3) 3 ^ a
  --> M : ∀ (m : ℕ), 0 < m → Mom (Real.exp (XX 0 (8 * m) c - ↑m * num (4 * t + 3) 0)) (Real.exp (XX 7 (8 * m) c - ↑m * num (4 * t + 3) 0)) fun j => (A j ^ m).trace
  obtain ⟨k0, h⟩ := h
  --> k0 : k = 0
  --> h : if m = 0 then s = 0 ∧ x % 2 = 0 ∧ normok t x = 1 ∧ v 1 ^ x * norm t x ≤ num (4 * t + 1) 2 ^ x else normok t m = 1 ∧ ok 1 x = 1 ∧ fit = 1
  have N {u} (h : normok t u = 1) : (A 0^u).trace ≤ norm t u := (enclose_spec H c0 l0.1 h (g _)).2
  rw [k0] at fin
  --> fin : ∀ (a : ℕ), sign s * Real.exp (XX (8 * (0 / 64)) (8 * m) c - ↑a * f) ≤ sign s * v a → Holds i
  split_ifs at h with m0
  --> m0 : m = 0;  h : s = 0 ∧ x % 2 = 0 ∧ normok t x = 1 ∧ v 1 ^ x * norm t x ≤ num (4 * t + 1) 2 ^ x
  · obtain ⟨s0, e, n, h⟩ := h
    --> A : ℕ → Matrix (Fin q × Fin n✝ × Fin n✝) (Fin q × Fin n✝ × Fin n✝) ℝ;  s0 : s = 0;  e : x % 2 = 0
    --> n : normok t x = 1;  h : v 1 ^ x * norm t x ≤ num (4 * t + 1) 2 ^ x
    apply fin 0; simp [v, s0, m0, signs]
    --> ⊢ -val i ≤ XX 0 0 c
    rw [(XX_symm ..).2]
    --> ⊢ -val i ≤ XX 0 c 0
    refine (XX_spec ..).1.ge x fun L hL d => ex (a := 1) s0 ?_
    --> L : ℕ;  hL : x < L;  d : Even L  ⊢ v 1 ^ L ≤ Real.exp (XX 0 c (8 * L) - ↑(1 * L) * f)
    have p := l1.2.1
    --> p : 0 < num (4 * t + 1) 2
    have := (c1.low l1 d).trans ((M L (by omega)).le 1 one_le_two)
    --> this : num (4 * t + 1) 2 ^ L ≤ (A 0 ^ L).trace * Real.exp (XX 0 (8 * L) c - ↑L * num (4 * t + 3) 0) ^ 1
    grw [trace_mono c0.1 (y := num (4*t+1) 2/v 1) (by positivity) ((N n).trans (by rwa [div_pow, le_div_iff₀' (by positivity)])) (Nat.even_iff.2 e) (by facts [normok, usable] n; omega) hL.le] at this
    --> this : num (4 * t + 1) 2 ^ L ≤ (num (4 * t + 1) 2 / v 1) ^ L * Real.exp (XX 0 (8 * L) c - ↑L * num (4 * t + 3) 0) ^ 1
    rw [div_pow, div_mul_comm, le_mul_iff_one_le_left (by positivity), one_le_div (by positivity), pow_one, (XX_symm ..).2] at this
    --> this : v 1 ^ L ≤ Real.exp (XX 0 c (8 * L) - ↑L * num (4 * t + 3) 0)
    rwa [one_mul]
  --> m0 : ¬m = 0;  h : normok t m = 1 ∧ ok 1 x = 1 ∧ fit = 1
  obtain ⟨n, o1, h⟩ := h
  --> A : ℕ → Matrix (Fin q × Fin n✝ × Fin n✝) (Fin q × Fin n✝ × Fin n✝) ℝ;  n : normok t m = 1
  --> o1 : ok 1 x = 1;  h : fit = 1
  have E {j u} (hj : j ≤ 2) (h : Chan (4*t+j) (A j)) (l) (o : ok j u = 1) := enclose_spec H h l (guard_one.1 o).2 fun _ _ => by
    --> j u : ℕ;  hj : j ≤ 2;  h : Chan (4 * t + j) (A j);  l : 0 < count (4 * t + j);  o : ok j u = 1
    --> x✝¹ : Even (u % 1024);  x✝ : 4 ≤ u % 1024  ⊢ (A j ^ (u % 1024)).trace ≤ z j (u % 1024)
    have m := M (u%1024) (by omega)
    --> Y : ∀ (k : ℕ), YY k (fn i 1) (fn i 2) = app k fun x => XX x (8 * m✝) c
    --> fin : ∀ (a : ℕ), sign s * Real.exp (XX (8 * (0 / 64)) (8 * m✝) c - ↑a * f) ≤ sign s * v a → Holds i
    --> m0 : ¬m✝ = 0;  n : normok t m✝ = 1
    --> m : Mom (Real.exp (XX 0 (8 * (u % 1024)) c - ↑(u % 1024) * num (4 * t + 3) 0)) (Real.exp (XX 7 (8 * (u % 1024)) c - ↑(u % 1024) * num (4 * t + 3) 0)) fun j => (A j ^ (u % 1024)).trace
    have n := N (guard_one.1 o).1
    --> A : ℕ → Matrix (Fin q × Fin n✝¹ × Fin n✝¹) (Fin q × Fin n✝¹ × Fin n✝¹) ℝ
    --> n : (A 0 ^ (u % 1024)).trace ≤ norm t (u % 1024)
    have := m.nonneg.trans n
    --> this : 0 ≤ norm t (u % 1024)
    simp only [z]; /-> ⊢ (A j ^ (u % 1024)).trace ≤ norm t (u % 1024) * Real.exp (known i 1 0 (64 * (u % 1024)) (8 * c) - ↑(u % 1024) * f) ^ j -/ grw [m.le j hj, n, ← K, YY, pt c (by omega), pt (8*(u%1024)) (by omega), pt 0 (by omega)]
  --> E : ∀ {j u : ℕ}, j ≤ 2 → Chan (4 * t + j) (A j) → 0 < count (4 * t + j) → ok j u = 1 → enclose (4 * t + j) u (z j (u % 1024)) m 0 ≤ (A j ^ m).trace ∧ (A j ^ m).trace ≤ enclose (4 * t + j) u (z j (u % 1024)) m 1
  have b1 : b ≤ _ := (E one_le_two c1 l1.1 o1).1
  --> b1 : b ≤ (A 1 ^ m).trace
  have a0 : _ ≤ a := N n
  --> a0 : (A 0 ^ m).trace ≤ a
  obtain ⟨z0, le, -, te⟩ := M m (by omega)
  --> z0 : 0 ≤ (A 0 ^ m).trace
  --> le : ∀ j ≤ 2, (A j ^ m).trace ≤ (A 0 ^ m).trace * Real.exp (XX 0 (8 * m) c - ↑m * num (4 * t + 3) 0) ^ j
  --> te : Real.exp (XX 0 (8 * m) c - ↑m * num (4 * t + 3) 0) * ((A 1 ^ m).trace - Real.exp (XX 7 (8 * m) c - ↑m * num (4 * t + 3) 0) * (A 0 ^ m).trace) ≤ (A 2 ^ m).trace - Real.exp (XX 7 (8 * m) c - ↑m * num (4 * t + 3) 0) * (A 1 ^ m).trace
  specialize le 1 one_le_two
  --> le : (A 1 ^ m).trace ≤ (A 0 ^ m).trace * Real.exp (XX 0 (8 * m) c - ↑m * num (4 * t + 3) 0) ^ 1
  have p := (XX 0 (8*m) c - m*f).exp_pos
  --> p : 0 < Real.exp (XX 0 (8 * m) c - ↑m * f)
  apply fin m
  --> ⊢ sign s * Real.exp (XX (8 * (0 / 64)) (8 * m) c - ↑m * f) ≤ sign s * v m
  obtain e | e : s = 0 ∨ s = 1 := Nat.mod_two_eq_zero_or_one _ <;> facts [fit, up, e, if_true, zero_ne_one, if_false] h <;> simp only [e, signs, Nat.zero_div, mul_zero]
  --> ⊢ -1 * Real.exp (XX 0 (8 * m) c - ↑m * f) ≤ -1 * v m
  · have : b ≤ a*(XX 0 (8*m) c - m*f).exp := by grw [b1, le, a0, pow_one]
    have a0 := pos_of_mul_pos_left (h.1.trans_le this) p.le
    --> a0 : 0 < a
    nlinarith only [this, a0, h]
  --> ⊢ 1 * Real.exp (XX 0 (8 * m) c - ↑m * f) ≤ 1 * v m
  obtain ⟨l2, o2, u, h⟩ := h
  --> l2 : 0 < count (4 * t + 2);  o2 : ok 2 y = 1;  u : Real.exp (hi i 1 56 - ↑m * f) * a < b
  --> h : enclose (4 * t + 2) y (z 2 (y % 1024)) m 1 - Real.exp (hi i 1 56 - ↑m * f) * b ≤ v m * (b - Real.exp (hi i 1 56 - ↑m * f) * a)
  grw [← (E le_rfl c2 l2 o2).2] at h
  --> h : (A 2 ^ m).trace - Real.exp (hi i 1 56 - ↑m * f) * b ≤ v m * (b - Real.exp (hi i 1 56 - ↑m * f) * a)
  have se : (XX 7 (8*m) c - m*f).exp ≤ (hi i 1 56 - m*f).exp := by grw [hi, ← K, Y, pt 7 (by omega)]
  rw [one_mul, one_mul]; refine le_of_mul_le_mul_right (h.trans' ?_) (sub_pos.2 u)
  --> ⊢ Real.exp (XX 0 (8 * m) c - ↑m * f) * (b - Real.exp (hi i 1 56 - ↑m * f) * a) ≤ (A 2 ^ m).trace - Real.exp (hi i 1 56 - ↑m * f) * b
  grw [← a0]; nth_grw 1 [b1]; grw [b1]; /-> ⊢ Real.exp (XX 0 (8 * m) c - ↑m * f) * ((A 1 ^ m).trace - Real.exp (hi i 1 56 - ↑m * f) * (A 0 ^ m).trace) ≤ (A 2 ^ m).trace - Real.exp (hi i 1 56 - ↑m * f) * (A 1 ^ m).trace -/ nlinarith only [se, le, te]
end Numerics

end
end

section -- A.Value

/-! The entropy is X(∞,∞,∞). -/
noncomputable section
open Finset Filter Numerics Problem

def TorusOk {L} (x : Fin L → Fin L → Fin L → Fin 2) := ∀ i j k, x i j k = 1 → x (finRotate L i) j k ≠ 1 ∧ x i (finRotate L j) k ≠ 1 ∧ x i j (finRotate L k) ≠ 1

open Classical in
lemma XX_card {L} (h : 0 < L) : (XX (8*L) (8*L) (8*L)).exp = #{x | @TorusOk L x} := by
  let I (p : Prop) : ℝ := if p then 1 else 0
  have e (a b) : HC.K a b = I (a = 1 → b ≠ 1) := by fin_cases a <;> fin_cases b <;> simp [HC, I]
  have p (p : Fin L → Prop) : ∏ i, I (p i) = I (∀ i, p i) := by convert Fintype.prod_boole
  have m (p q) : I p*I q = I (p ∧ q) := by by_cases p <;> by_cases q <;> simp [*, I]
  rw [(XX_eq h (by omega) (by omega)).2.2 L h, Zc_slab, ← sum_boole]
  --> ⊢ ((HC.ring L).ring L).Z L = ∑ x, if TorusOk x then 1 else 0
  refine sum_congr rfl fun x _ => ?_
  --> x : Fin L → Fin L → Fin L → Fin 2;  x✝ : x ∈ univ
  --> ⊢ (((HC.ring L).ring L).ring L).mu x = if TorusOk x then 1 else 0
  simp only [Model.ring, e, show ∀ a, HC.mu a = 1 from fun _ => rfl, one_mul, p, m]
  --> ⊢ I (∀ (i : Fin L), (∀ (i_1 : Fin L), (∀ (i_2 : Fin L), x i i_1 i_2 = 1 → x i i_1 ((finRotate L) i_2) ≠ 1) ∧ ∀ (i_2 : Fin L), x i i_1 i_2 = 1 → x i ((finRotate L) i_1) i_2 ≠ 1) ∧ ∀ (i_1 i_2 : Fin L), x i i_1 i_2 = 1 → x ((finRotate L) i) i_1 i_2 ≠ 1) = if TorusOk x then 1 else 0
  apply congrArg I; simp only [TorusOk, imp_and, forall_and]; ac_rfl

lemma torus_le {L} (h : 0 < L) : (XX (8*L) (8*L) (8*L)).exp ≤ Problem.count L := by
  rw [XX_card h, Nat.cast_le]
  --> ⊢ #{x | TorusOk x} ≤ Problem.count L
  obtain ⟨e, he⟩ : ∃ e : Fin L × Fin L × Fin L ↪ Site, ∀ v, e v = ![(v.1 : ℤ), v.2.1, v.2.2] := ⟨⟨fun v => ![v.1, v.2.1, v.2.2], by simp +contextual [Function.Injective, Fin.ext_iff]⟩, fun _ => rfl⟩
  have r (a b : Fin L) : (b : ℤ) = a+1 → finRotate L a = b := fun h => Fin.ext (by rw [finRotate_val, Nat.mod_eq_of_lt] <;> omega)
  refine card_le_card_of_injOn (fun x => map e {v | x v.1 v.2.1 v.2.2 = 1}) (fun x hx => ?_) fun x _ y _ g => ?_
  --> x : Fin L → Fin L → Fin L → Fin 2;  hx : x ∈ ↑{x | TorusOk x}
  --> ⊢ (fun x => Finset.map e {v | x v.1 v.2.1 v.2.2 = 1}) x ∈ ↑(filter Independent (cube L).powerset)
  · simp only [coe_filter, Set.mem_setOf_eq, mem_powerset, subset_iff, Independent, forall_mem_map] at hx ⊢
    --> hx : x ∈ univ ∧ TorusOk x
    --> ⊢ (∀ x_1 ∈ {v | x v.1 v.2.1 v.2.2 = 1}, e x_1 ∈ cube L) ∧ ∀ x_1 ∈ {v | x v.1 v.2.1 v.2.2 = 1}, ∀ (i : Fin 3), e x_1 + Pi.single i 1 ∉ …
    refine ⟨by simp [cube, he, Fin.forall_fin_succ], fun v hv i g => ?_⟩
    --> v : Fin L × Fin L × Fin L;  hv : v ∈ {v | x v.1 v.2.1 v.2.2 = 1};  i : Fin 3
    --> g : e v + Pi.single i 1 ∈ Finset.map e {v | x v.1 v.2.1 v.2.2 = 1}  ⊢ False
    obtain ⟨w, hw, g⟩ := mem_map.1 g
    --> w : Fin L × Fin L × Fin L;  hw : w ∈ {v | x v.1 v.2.1 v.2.2 = 1};  g : e w = e v + Pi.single i 1
    have := hx.2 _ _ _ (mem_filter.1 hv).2
    --> this : x ((finRotate L) v.1) v.2.1 v.2.2 ≠ 1 ∧ x v.1 ((finRotate L) v.2.1) v.2.2 ≠ 1 ∧ x v.1 v.2.1 ((finRotate L) v.2.2) ≠ 1
    fin_cases i <;> simp [he, funext_iff, Fin.forall_fin_succ, Matrix.vecHead, Matrix.vecTail, Fin.val_inj] at g hw <;> grind only
  --> x : Fin L → Fin L → Fin L → Fin 2;  x✝¹ : x ∈ ↑{x | TorusOk x};  y : Fin L → Fin L → Fin L → Fin 2
  --> x✝ : y ∈ ↑{x | TorusOk x}
  --> g : (fun x => Finset.map e {v | x v.1 v.2.1 v.2.2 = 1}) x = (fun x => Finset.map e {v | x v.1 v.2.1 v.2.2 = 1}) y
  --> ⊢ x = y
  · funext i j k
    --> i j k : Fin L  ⊢ x i j k = y i j k
    have := Finset.ext_iff.1 (map_injective e g) (i, j, k)
    --> this : (i, j, k) ∈ {v | x v.1 v.2.1 v.2.2 = 1} ↔ (i, j, k) ∈ {v | y v.1 v.2.1 v.2.2 = 1}
    simp at this; /-> this : x i j k = 1 ↔ y i j k = 1 -/ omega

lemma le_torus (L) : Problem.count L ≤ (XX (8*(L+1)) (8*(L+1)) (8*(L+1))).exp := by
  rw [XX_card (by omega), Nat.cast_le]
  --> ⊢ Problem.count L ≤ #{x | TorusOk x}
  have c {v} (h : v ∈ cube L) (i) : 0 ≤ v i ∧ v i < L := mem_Ico.1 (Fintype.mem_piFinset.1 h i)
  refine card_le_card_of_injOn (fun S i j k => if ![(i : ℤ), j, k] ∈ S then 1 else 0) (fun S h => ?_) fun S h T g e => ?_ <;>
    simp only [coe_filter, Set.mem_setOf_eq, mem_powerset, mem_univ, true_and] at *
  --> S : Finset Site;  h : S ⊆ cube L ∧ Independent S
  --> ⊢ TorusOk fun i j k => if ![↑↑i, ↑↑j, ↑↑k] ∈ S then 1 else 0
  · intro i j k g
    --> i j k : Fin (L + 1);  g : (fun i j k => if ![↑↑i, ↑↑j, ↑↑k] ∈ S then 1 else 0) i j k = 1
    --> ⊢ (fun i j k => …) ((finRotate (L + 1)) i) j k ≠ 1 ∧ (fun i j k => if ![↑↑i, ↑↑j, ↑↑k] ∈ S then 1 else 0) i ((finRotate (L + 1)) j) k ≠ 1 ∧ (fun i j k => if ![↑↑i, ↑↑j, ↑↑k] ∈ S then 1 else 0) i j ((finRotate (L + 1)) k) ≠ 1
    simp at g
    --> g : ![↑↑i, ↑↑j, ↑↑k] ∈ S
    have r (a : Fin (L+1)) (h : (a : ℤ) < L) : (finRotate _ a).1 = a+1 := by rw [finRotate_val, Nat.mod_eq_of_lt]; /-> ⊢ ↑a + 1 < L + 1 -/ omega
    --> r : ∀ (a : Fin (L + 1)), ↑↑a < ↑L → ↑((finRotate (L + 1)) a) = ↑a + 1
    simp only [r i (c (h.1 g) 0).2, r j (c (h.1 g) 1).2, r k (c (h.1 g) 2).2]
    --> ⊢ (if ![↑(↑i + 1), ↑↑j, ↑↑k] ∈ S then 1 else 0) ≠ 1 ∧ (if ![↑↑i, ↑(↑j + 1), ↑↑k] ∈ S then 1 else 0) ≠ 1 ∧ (if ![↑↑i, ↑↑j, ↑(↑k + 1)] ∈ S then 1 else 0) ≠ 1
    simpa [Fin.forall_fin_succ, Matrix.vecHead, Matrix.vecTail] using h.2 _ g
  --> S T : Finset Site
  --> e : (fun i j k => if ![↑↑i, ↑↑j, ↑↑k] ∈ S then 1 else 0) = fun i j k => if ![↑↑i, ↑↑j, ↑↑k] ∈ T then 1 else 0
  --> h : S ⊆ cube L ∧ Independent S;  g : T ⊆ cube L ∧ Independent T  ⊢ S = T
  · ext v
    --> v : Site  ⊢ v ∈ S ↔ v ∈ T
    by_cases a : v ∈ cube L
    swap; /-> a : v ∉ cube L -/ tauto
    --> a : v ∈ cube L
    choose w hw using fun i => show ∃ w : Fin (L+1), v i = w from have := c a i; ⟨⟨(v i).toNat, by omega⟩, by simp [this]⟩
    --> w : Fin 3 → Fin (L + 1);  hw : ∀ (i : Fin 3), v i = ↑↑(w i)
    have := congrFun₃ e (w 0) (w 1) (w 2)
    --> this : (if ![↑↑(w 0), ↑↑(w 1), ↑↑(w 2)] ∈ S then 1 else 0) = if ![↑↑(w 0), ↑↑(w 1), ↑↑(w 2)] ∈ T then 1 else 0
    simp only [← hw, show ![v 0, v 1, v 2] = v from FinVec.etaExpand_eq v] at this
    --> this : (if v ∈ S then 1 else 0) = if v ∈ T then 1 else 0
    grind only

theorem value_eq : value = XX 0 0 0 := by
  have N {a b c d} (ha : 0 < a) (hb : 0 < b) (hc : 0 < c) (ea : Even a) (eb : Even b) (ec : Even c) (h : d = 0 ∨ a+b+c ≤ d) :
      XX (8*d) (8*d) (8*d) / unit (8*d)^3 ≤ XX (8*a) (8*b) (8*c)/c/b/a := by
    grw [← XX_norm (d := d) hc ec (by omega), div_right_comm _ _ (b : ℝ), ← XX_norm (d := d) hb eb (by omega),
      div_right_comm _ _ (a : ℝ), div_right_comm _ _ (a : ℝ), ← XX_norm (d := d) ha ea (by omega), pow_three', div_div, div_div, mul_assoc]
  have p (L) : 0 < Problem.count L := card_pos.2 ⟨∅, by simp [Independent]⟩
  have U (a b c : ℕ) : IsBoundedUnder (· ≤ ·) atTop (fun L : ℕ => Real.log (Problem.count L)/L^3) ∧
      value ≤ XX (8*(2*a+2)) (8*(2*b+2)) (8*(2*c+2))/(2*c+2 : ℕ)/(2*b+2 : ℕ)/(2*a+2 : ℕ) := by
    set y := XX (8*(2*a+2)) (8*(2*b+2)) (8*(2*c+2))/(2*c+2 : ℕ)/(2*b+2 : ℕ)/(2*a+2 : ℕ) with hy
    --> ⊢ (IsBoundedUnder (fun x1 x2 => x1 ≤ x2) atTop fun L => Real.log ↑(Problem.count L) / ↑L ^ 3) ∧ value ≤ y
    have t : Tendsto (fun L : ℕ => y*(1+1/L)^3) atTop (nhds y) := by simpa using (((tendsto_const_div_atTop_nhds_zero_nat (1 : ℝ)).const_add 1).pow 3).const_mul y
    have e : ∀ᶠ L in atTop, Real.log (Problem.count L)/L^3 ≤ y*(1+1/L)^3 := (eventually_gt_atTop (2*(a+b+c+3))).mono fun L h => by
      --> L : ℕ;  h : 2 * (a + b + c + 3) < L  ⊢ Real.log ↑(Problem.count L) / ↑L ^ 3 ≤ y * (1 + 1 / ↑L) ^ 3
      have : 0 < L := by omega
      grw [hy, ← N (d := L+1), (Real.log_le_iff_le_exp (by simp [p])).2 (le_torus L)]
      --> ⊢ XX (8 * (L + 1)) (8 * (L + 1)) (8 * (L + 1)) / ↑L ^ 3 ≤ XX (8 * (L + 1)) (8 * (L + 1)) (8 * (L + 1)) / ↑(unit (8 * (L + 1))) ^ 3 * (1 + 1 / ↑L) ^ 3
      · apply le_of_eq; simp [unit]; /-> ⊢ … = … / (↑L + 1) ^ 3 * (1 + (↑L)⁻¹) ^ 3 -/ field_simp
      --> ⊢ 0 < 2 * a + 2
      all_goals first | omega | simp [parity_simps]
    exact ⟨t.isBoundedUnder_le.mono_le e, t.limsup_eq ▸ limsup_le_limsup e (isCoboundedUnder_le_of_le (x := 0) _ fun _ => by positivity) t.isBoundedUnder_le⟩
  refine le_antisymm ?_ (le_limsup_of_frequently_le (frequently_atTop.2 fun n => ⟨2*n+2, by omega, ?_⟩) (U 0 0 0).1)
  --> ⊢ value ≤ XX 0 0 0
  · refine ge_of_tendsto' (XX_spec 0 0).1 fun a => ?_
    --> a : ℕ  ⊢ value ≤ (fun n => XX 0 0 (8 * n)) (2 * a + 2) / ↑(2 * a + 2)
    dsimp only; rw [(XX_symm ..).2, (XX_symm ..).1]
    --> ⊢ value ≤ XX (8 * (2 * a + 2)) 0 0 / ↑(2 * a + 2)
    refine ge_of_tendsto' (.div_const (XX_spec ..).1 _) fun b => ?_
    --> b : ℕ  ⊢ value ≤ (fun n => XX (8 * (2 * a + 2)) 0 (8 * n)) (2 * b + 2) / ↑(2 * b + 2) / ↑(2 * a + 2)
    dsimp only; rw [(XX_symm ..).2]
    --> ⊢ value ≤ XX (8 * (2 * a + 2)) (8 * (2 * b + 2)) 0 / ↑(2 * b + 2) / ↑(2 * a + 2)
    exact ge_of_tendsto' (.div_const (.div_const (XX_spec ..).1 _) _) fun c => (U a b c).2
  --> n : ℕ  ⊢ XX 0 0 0 ≤ Real.log ↑(Problem.count (2 * n + 2)) / ↑(2 * n + 2) ^ 3
  · have h : 0 < 2*n+2 := by omega
    have e : Even (2*n+2) := by simp [parity_simps]
    grw [← torus_le h]
    --> ⊢ XX 0 0 0 ≤ Real.log (Real.exp (XX (8 * (2 * n + 2)) (8 * (2 * n + 2)) (8 * (2 * n + 2)))) / ↑(2 * n + 2) ^ 3
    simpa [unit, div_div, pow_three'] using N h h h e e e (.inl rfl)

end
end

section -- A.Main




namespace Numerics
theorem sound (H : Facts) : sign SIDE*value ≤ sign SIDE*GOAL := by
  have T (t) (h : t < nat 15 1) : ToolSpec t := by
    have := H.1.2
    --> this : nat 15 1 < 343
    have := H.1.1 (t/49) (by omega) (t/7%7) (by omega) (t%7) (by omega)
    --> this : t / 49 * 49 + t / 7 % 7 * 7 + t % 7 ≥ nat 15 1 ∨ tool (t / 49 * 49 + t / 7 % 7 * 7 + t % 7) = 1
    rw [show _+t%7 = t by omega] at this; /-> this : t ≥ nat 15 1 ∨ tool t = 1 -/ exact Tool.tool_spec (this.resolve_left h.not_ge)
  have S (i) : i < NS → Holds i := (measure time).wf.induction (C := fun i => i < NS → Holds i) i fun i ih hi => by
    --> i✝ i : ℕ;  ih : ∀ (y : ℕ), WellFoundedRelation.rel y i → y < NS → Holds y;  hi : i < NS  ⊢ Holds i
    have K := known_spec fun j a b => ih j b a
    --> K : Known i
    have h := H.2.2.2.1 i hi
    --> h : step i = 1
    unfold step at h; split_ifs at h
    rotate_left; exact temple_spec K h; /-> h✝¹ : ¬rule i < 4;  h✝ : ¬rule i < 8;  h : linear i (rule i / 4 - 2) (rule i % 4) = 1 -/ exact linear_spec H K (by omega) h
    --> h✝ : rule i < 4;  h : row i (fn i (1 + rule i % 2)) (fn i (2 - rule i % 2)) = 1
    have Y (k) : YY k (fn i 1) (fn i 2) = YY k (fn i (1+rule i%2)) (fn i (2-rule i%2)) := by
      obtain e | e := (rule i).mod_two_eq_zero_or_one <;> rw [e]; /-> e : rule i % 2 = 1  ⊢ YY k (fn i 1) (fn i 2) = YY k (fn i (1 + 1)) (fn i (2 - 1)) -/ exact (YY_symm ..).2
    generalize fn i (1+rule i%2) = b, fn i (2-rule i%2) = c at h Y
    --> b c : ℕ;  h : row i b c = 1;  Y : ∀ (k : ℕ), YY k (fn i 1) (fn i 2) = YY k b c
    facts [row, sheet] h
    --> h : (b % 64 = 0 ∧ b < 65536 ∧ c % 8 = 0 ∧ 0 < c ∧ c % 8 < 2 ∧ c % 64 < 56 ∧ c < 65536) ∧ (if rule i > 1 then input i (b / 64) (c / 8) else if b > 0 then spectral i else 0) = 1
    obtain ⟨_, h⟩ := h
    --> left✝ : b % 64 = 0 ∧ b < 65536 ∧ c % 8 = 0 ∧ 0 < c ∧ c % 8 < 2 ∧ c % 64 < 56 ∧ c < 65536
    --> h : (if rule i > 1 then input i (b / 64) (c / 8) else if b > 0 then spectral i else 0) = 1
    replace Y (k) : YY k (fn i 1) (fn i 2) = app k (XX · (8*(b/64)) (c/8)) := by rw [Y, YY, app_eq (c/8) 0 (by omega), app_eq (8*(b/64)) 0 (by omega)]; simp
    split_ifs at h
    --> h✝ : rule i > 1;  h : input i (b / 64) (c / 8) = 1
    exacts [input_spec H T (by omega) Y K h, spectral_spec (by omega) (by omega) (by omega) Y K h]
  obtain ⟨a, b, c, d⟩ := H.2.2.2.2.1
  --> a : nat 15 5 < NS;  b : side (nat 15 5) = SIDE;  c : ∀ j < 3, fn (nat 15 5) j = 0
  --> d : val (nat 15 5) ≤ sign SIDE * GOAL
  simpa [b, c, value_eq, YY, app_sheet] using (S _ a).trans d
end Numerics

theorem main : Facts → Lower (0.36230352650734) := fun H => by
  --> ⊢ Lower 0.36230352650734
  have := Numerics.sound H
  --> this : Numerics.sign Numerics.SIDE * value ≤ Numerics.sign Numerics.SIDE * Numerics.GOAL
  simp only [Numerics.SIDE, Numerics.GOAL, Numerics.signs, Upper, Lower] at this ⊢; /-> this : -1 * value ≤ -1 * 0.36230352650734  ⊢ 0.36230352650734 ≤ value -/ linarith

end
```

## Numerical facts for the upper bound

The proof assumes some finite numerical facts, as the proposition `Facts`, with their definitions in the namespace `Numerics`. They were checked in ball arithmetic by a generated program, which isn't shown.

## Proof for the upper bound

What is the same as in the lower bound's proof, or nearly so, is left out.

```lean
-- Left out here: 445 repetitive declarations (Model, path_sum, cycle_sum, …, temple_spec).
section
noncomputable section
open Finset Filter Numerics Problem

def TorusOk {a b c} (x : Fin a → Fin b → Fin c → Fin 2) := ∀ i j k, x i j k = 1 → x (finRotate a i) j k ≠ 1 ∧ x i (finRotate b j) k ≠ 1 ∧ x i j (finRotate c k) ≠ 1

open Classical in
lemma XX_card {a b c} (h : 0 < a) (hb : 0 < b) (hc : 0 < c) : (XX (8*a) (8*b) (8*c)).exp = #{x | @TorusOk a b c x} := by
  let I (p : Prop) : ℝ := if p then 1 else 0
  have e (a b) : HC.K a b = I (a = 1 → b ≠ 1) := by fin_cases a <;> fin_cases b <;> simp [HC, I]
  have p {L} (p : Fin L → Prop) : ∏ i, I (p i) = I (∀ i, p i) := by convert Fintype.prod_boole
  have m (p q) : I p*I q = I (p ∧ q) := by by_cases p <;> by_cases q <;> simp [*, I]
  rw [(XX_eq hb (by omega) (by omega)).2.2 a h, Zc_slab, ← sum_boole]
  --> ⊢ ((HC.ring c).ring b).Z a = ∑ x, if TorusOk x then 1 else 0
  refine sum_congr rfl fun x _ => ?_
  --> x : Fin a → Fin b → Fin c → Fin 2;  x✝ : x ∈ univ
  --> ⊢ (((HC.ring c).ring b).ring a).mu x = if TorusOk x then 1 else 0
  simp only [Model.ring, e, show ∀ a, HC.mu a = 1 from fun _ => rfl, one_mul, p, m]
  --> ⊢ I (∀ (i : Fin a), (∀ (i_1 : Fin b), (∀ (i_2 : Fin c), x i i_1 i_2 = 1 → x i i_1 ((finRotate c) i_2) ≠ 1) ∧ ∀ (i_2 : Fin c), x i i_1 i_2 = 1 → x i ((finRotate b) i_1) i_2 ≠ 1) ∧ ∀ (i_1 : Fin b) (i_2 : Fin c), x i i_1 i_2 = 1 → x ((finRotate a) i) i_1 i_2 ≠ 1) = if TorusOk x then 1 else 0
  apply congrArg I; simp only [TorusOk, imp_and, forall_and]; ac_rfl

/-- Zhao's swapping trick. -/
lemma XX_double {a b c} (ha : a%2 = 1) (hb : 0 < b ∧ b%2 = 0) (hc : 0 < c ∧ c%2 = 0) : (XX (8*a) (8*b) (8*c)).exp^2 ≤ (XX (8*(2*a)) (8*b) (8*c)).exp := by
  rw [XX_card (by omega) hb.1 hc.1, XX_card (by omega) hb.1 hc.1, sq, ← Nat.cast_mul, Nat.cast_le, ← card_product]
  --> ⊢ #({x | TorusOk x} ×ˢ {x | TorusOk x}) ≤ #{x | TorusOk x}
  choose! W V hW using fun U (h : ∃ x y, @TorusOk a b c x ∧ TorusOk y ∧ x ⊔ y = U) => h
  --> W V : (Fin a → Fin b → Fin c → Fin 2) → Fin a → Fin b → Fin c → Fin 2
  --> hW : ∀ (U : Fin a → Fin b → Fin c → Fin 2), (∃ x y, TorusOk x ∧ TorusOk y ∧ x ⊔ y = U) → TorusOk (W U) ∧ TorusOk (V U) ∧ W U ⊔ V U = U
  have r {n} (h : n%2 = 0) (i : Fin n) : (finRotate n i).1%2 = (i+1)%2 := by rw [finRotate_val, Nat.mod_mod_of_dvd _ (by omega)]
  have m (i : Fin (2*a)) : (finRotate _ i).modNat = finRotate a i.modNat := by ext; simp only [Fin.coe_modNat, finRotate_val]; /-> ⊢ (↑i + 1) % (2 * a) % a = (↑i % a + 1) % a -/ simp
  --> m : ∀ (i : Fin (2 * a)), ((finRotate (2 * a)) i).modNat = (finRotate a) i.modNat
  refine card_le_card_of_injOn (fun x i j k => if (i+j+k : ℕ)%2 = W (x.1 ⊔ x.2) i.modNat j k then x.1 i.modNat j k else x.2 i.modNat j k) (fun (x, y) h => ?_) fun (x, y) _ (u, v) _ e => ?_
  --> x✝ : (Fin a → Fin b → Fin c → Fin 2) × (Fin a → Fin b → Fin c → Fin 2)
  --> x y : Fin a → Fin b → Fin c → Fin 2;  h : (x, y) ∈ ↑({x | TorusOk x} ×ˢ {x | TorusOk x})
  --> ⊢ (fun x i j k => if (↑i + ↑j + ↑k) % 2 = ↑(W (x.1 ⊔ x.2) i.modNat j k) then x.1 i.modNat j k else x.2 i.modNat j k) (x, y) ∈ ↑{x | TorusOk x}
  · simp only [mem_coe, mem_product, mem_filter, mem_univ, true_and] at h ⊢
    --> h : TorusOk x ∧ TorusOk y
    --> ⊢ TorusOk fun i j k => if (↑i + ↑j + ↑k) % 2 = ↑(W (x ⊔ y) i.modNat j k) then x i.modNat j k else y i.modNat j k
    obtain ⟨w, v, e⟩ := hW _ ⟨x, y, h.1, h.2, rfl⟩
    --> w : TorusOk (W (x ⊔ y));  v : TorusOk (V (x ⊔ y));  e : W (x ⊔ y) ⊔ V (x ⊔ y) = x ⊔ y
    have t : ∀ x y w v : Fin 2, w ⊔ v = x ⊔ y → ∀ X Y W V : Fin 2, W ⊔ V = X ⊔ Y → ∀ p < (2 : ℕ), (if p = w then x else y) = 1 →
      (x = 1 → X ≠ 1) ∧ (y = 1 → Y ≠ 1) ∧ (w = 1 → W ≠ 1) ∧ (v = 1 → V ≠ 1) → ∀ q, q = 1-p → (if q = W then X else Y) ≠ 1 := by simp +decide [Fin.forall_fin_two]
    intro i j k g; simp only [m]
    --> i : Fin (2 * a);  j : Fin b;  k : Fin c
    --> g : (fun i j k => if (↑i + ↑j + ↑k) % 2 = ↑(W (x ⊔ y) i.modNat j k) then x i.modNat j k else y i.modNat j k) i j k = 1
    --> ⊢ (long)
    have := And.intro (r (by omega) i) (And.intro (r hb.2 j) (r hc.2 k))
    --> this : ↑((finRotate (2 * a)) i) % 2 = (↑i + 1) % 2 ∧ ↑((finRotate b) j) % 2 = (↑j + 1) % 2 ∧ ↑((finRotate c) k) % 2 = (↑k + 1) % 2
    --> ⊢ (long)
    have o {x} (h : @TorusOk a b c x) := (imp_and.1 (h i.modNat j k)).imp_right imp_and.1
    --> o : ∀ {x : Fin a → Fin b → Fin c → Fin 2}, TorusOk x → (x i.modNat j k = 1 → x ((finRotate a) i.modNat) j k ≠ 1) ∧ (x i.modNat j k = 1 → x i.modNat ((finRotate b) j) k ≠ 1) ∧ (x i.modNat j k = 1 → x i.modNat j ((finRotate c) k) ≠ 1)
    --> ⊢ (long)
    and_intros <;> refine t _ _ _ _ (congrFun₃ e ..) _ _ _ _ (congrFun₃ e ..) _ ?_ g ?_ _ ?_ <;> try omega
    --> ⊢ (x i.modNat j k = 1 → x ((finRotate a) i.modNat) j k ≠ 1) ∧ (y i.modNat j k = 1 → y ((finRotate a) i.modNat) j k ≠ 1) ∧ (W (x ⊔ y) i.modNat j k = 1 → W (x ⊔ y) ((finRotate a) i.modNat) j k ≠ 1) ∧ (V (x ⊔ y) i.modNat j k = 1 → V (x ⊔ y) ((finRotate a) i.modNat) j k ≠ 1)
    exacts [⟨(o h.1).1, (o h.2).1, (o w).1, (o v).1⟩, ⟨(o h.1).2.1, (o h.2).2.1, (o w).2.1, (o v).2.1⟩, ⟨(o h.1).2.2, (o h.2).2.2, (o w).2.2, (o v).2.2⟩]
  --> x✝³ x✝² : (Fin a → Fin b → Fin c → Fin 2) × (Fin a → Fin b → Fin c → Fin 2)
  --> x y : Fin a → Fin b → Fin c → Fin 2;  x✝¹ : (x, y) ∈ ↑({x | TorusOk x} ×ˢ {x | TorusOk x})
  --> u v : Fin a → Fin b → Fin c → Fin 2;  x✝ : (u, v) ∈ ↑({x | TorusOk x} ×ˢ {x | TorusOk x})
  --> e : (fun x i j k => if (↑i + ↑j + ↑k) % 2 = ↑(W (x.1 ⊔ x.2) i.modNat j k) then x.1 i.modNat j k else x.2 i.modNat j k) (x, y) = (fun x i j k => if (↑i + ↑j + ↑k) % 2 = ↑(W (x.1 ⊔ x.2) i.modNat j k) then x.1 i.modNat j k else x.2 i.modNat j k) (u, v)
  --> ⊢ (x, y) = (u, v)
  have p (i : Fin a) (j k) (q : Fin 2) : (if q = W (x ⊔ y) i j k then x i j k else y i j k) = if q = W (u ⊔ v) i j k then u i j k else v i j k := by
    obtain ⟨n, rfl, h⟩ : ∃ n : Fin (2*a), n.modNat = i ∧ (n+j+k : ℕ)%2 = q := by
      by_cases h : (i+j+k : ℕ)%2 = q <;> [refine ⟨⟨i, by omega⟩, ?_, h⟩; refine ⟨⟨i+a, by omega⟩, ?_, by dsimp only; omega⟩] <;> simp [Fin.ext_iff, Nat.mod_eq_of_lt]
    --> ⊢ (if q = W (x ⊔ y) n.modNat j k then x n.modNat j k else y n.modNat j k) = if q = W (u ⊔ v) n.modNat j k then u n.modNat j k else v n.modNat j k
    simpa only [h, Fin.val_inj] using congrFun₃ e n j k
  clear * - p
  simp only [Fin.forall_fin_two] at p
  --> p : ∀ (i : Fin a) (j : Fin b) (k : Fin c), ((if 0 = W (x ⊔ y) i j k then x i j k else y i j k) = if 0 = W (u ⊔ v) i j k then u i j k else v i j k) ∧ (if 1 = W (x ⊔ y) i j k then x i j k else y i j k) = if 1 = W (u ⊔ v) i j k then u i j k else v i j k
  have : x ⊔ y = u ⊔ v := by funext i j k; have := p i j k; simp only [Pi.sup_apply]; /-> i : Fin a;  j : Fin b;  k : Fin c;  this : ((if 0 = W (x ⊔ y) i j k then x i j k else y i j k) = if 0 = W (u ⊔ v) i j k then u i j k else v i j k) ∧ (if 1 = W (x ⊔ y) i j k then x i j k else y i j k) = if 1 = W (u ⊔ v) i j k then u i j k else v i j k  ⊢ max (x i j k) (y i j k) = max (u i j k) (v i j k) -/ split_ifs at this <;> first | omega | simp only [this, max_comm]
  congr 1 <;> funext i j k <;> specialize p i j k <;> rw [this] at p <;> split_ifs at p <;> omega

/-- Hence each positive eigenvalue is dominated by a negative one. -/
lemma Eig.pair {Z t l y} (h : Eig Z t l) (g : ∀ a, a%2 = 1 → Z a^2 ≤ Z (2*a)) (hy : y ∈ l) (p : 0 < y) : ∃ x ∈ l, y ≤ -x := by
  by_contra! c
  --> c : ∀ x ∈ l, -x < y  ⊢ False
  have := tendsto_multiset_sum l fun x hx => tendsto_pow_atTop_nhds_zero_of_lt_one (r := (-x ⊔ 0)/y) (by positivity) ((div_lt_one p).2 (max_lt (c x hx) p))
  --> this : Tendsto (fun b => (Multiset.map (fun c => (max (-c) 0 / y) ^ b) l).sum) atTop (nhds (Multiset.map (fun x => 0) l).sum)
  obtain ⟨n, hn⟩ := eventually_atTop.1 (this.eventually_lt_const (u := 1/3) (by simp))
  --> n : ℕ;  hn : ∀ (b : ℕ), n ≤ b → (Multiset.map (fun c => (max (-c) 0 / y) ^ b) l).sum < 1 / 3
  have o := odd_two_mul_add_one n
  --> o : Odd (2 * n + 1)
  specialize hn (2*n+1) (by omega); specialize g (2*n+1) (by omega)
  --> g : Z (2 * n + 1) ^ 2 ≤ Z (2 * (2 * n + 1))
  --> hn : (Multiset.map (fun c => (max (-c) 0 / y) ^ (2 * n + 1)) l).sum < 1 / 3
  generalize 2*n+1 = a at *
  --> a : ℕ;  g : Z a ^ 2 ≤ Z (2 * a);  hn : (Multiset.map (fun c => (max (-c) 0 / y) ^ a) l).sum < 1 / 3
  --> o : Odd a
  simp only [div_pow, Multiset.sum_map_div, div_lt_iff₀ (pow_pos p a)] at hn
  --> hn : (Multiset.map (fun x => max (-x) 0 ^ a) l).sum < 1 / 3 * y ^ a
  have b (x) (hx : x ∈ l) : let f := 2*t^a*x^a + -1*x^(2*a) + 3*t^a*(-x ⊔ 0)^a; t^a*x^a ≤ f ∧ 0 ≤ f := by
    have : |x^a| ≤ t^a := by grw [abs_pow, h.le x hx]
    rw [abs_le] at this
    --> this : -t ^ a ≤ x ^ a ∧ x ^ a ≤ t ^ a
    obtain s | s := le_total 0 x <;> simp [s, o.pos.ne', o.neg_pow, pow_mul'] <;> [rw [← o.pow_nonneg_iff] at s; rw [← o.pow_nonpos_iff] at s] <;> constructor <;> nlinarith only [s, this]
  dsimp only at b
  --> b : ∀ x ∈ l, t ^ a * x ^ a ≤ … ∧ 0 ≤ 2 * t ^ a * x ^ a + -1 * x ^ (2 * a) + 3 * t ^ a * max (-x) 0 ^ a
  have := Multiset.single_le_sum (Multiset.forall_mem_map_iff.2 fun x hx => (b x hx).2) _ (Multiset.mem_map_of_mem _ hy)
  --> this : 2 * t ^ a * y ^ a + -1 * y ^ (2 * a) + 3 * t ^ a * max (-y) 0 ^ a ≤ (Multiset.map (fun x => 2 * t ^ a * x ^ a + -1 * x ^ (2 * a) + 3 * t ^ a * max (-x) 0 ^ a) l).sum
  simp only [Multiset.sum_map_add, Multiset.sum_map_mul_left] at this
  --> this : … ≤ 2 * t ^ a * (Multiset.map (fun i => i ^ a) l).sum + -1 * (Multiset.map (fun i => i ^ (2 * a)) l).sum + 3 * t ^ a * (Multiset.map (fun i => max (-i) 0 ^ a) l).sum
  rw [h.eq a o.pos, h.eq _ (by simp [o.pos]), pow_mul' t] at g
  --> g : (t ^ a + (Multiset.map (fun x => x ^ a) l).sum) ^ 2 ≤ (t ^ a) ^ 2 + (Multiset.map (fun x => x ^ (2 * a)) l).sum
  nlinarith only [this, g, hn, pow_pos h.pos a, b y hy, sq_nonneg (l.map (·^a)).sum]

lemma torus_le {L} (h : 0 < L) : (XX (8*L) (8*L) (8*L)).exp ≤ Problem.count L := …  -- left out, as it's much like another proof

lemma le_torus (L) : Problem.count L ≤ (XX (8*(L+1)) (8*(L+1)) (8*(L+1))).exp := …  -- left out, as it's much like another proof

theorem value_eq : value = XX 0 0 0 := …  -- left out, as it's much like another proof

end
end

section -- A.Moment


/-! The spectral rule: dual solutions of moment problems. -/
noncomputable section
namespace Numerics
open Finset
set_option maxHeartbeats 400000

lemma term_self (p k x) : term p k x x = p*x^k := by unfold term; cases k <;> split_ifs <;> simp_all [pow_succ, mul_assoc]
lemma term_le {x y a b : ℝ} (hx : 0 ≤ x) (hy : 0 ≤ y) (ha : 0 ≤ a) (hb : 0 ≤ b) (e : a+b = 1) (p k) : a*term p k x x + b*term p k x y ≤ term p k (a*x+b*y) (a*x+b*y) := …  -- left out, as it's much like another proof

lemma positive_spec {o n s c K x y w} (h : positive o n s c K x y = 1) (hx : 0 ≤ x) (a : x ≤ w) (b : w ≤ y) : K < poly o n s c w w := …  -- left out, as it's much like another proof

lemma sup_spec {a b y : ℝ} (h : a ≤ y ∧ y ≤ b) (p q) : p*y.exp - q*y ≤ sup p q a b := …  -- left out, as it's much like another proof

lemma app_shift (k F) : let r := k%4/2*(2+512*ref k); ∃ R, (r = 2 → R = F 0) ∧ ∀ u, u%8 < 2 ∧ u < 65536 → app (u+r) F = app u F - R*weight u := …  -- left out, as it's much like another proof

lemma spectral_spec {i b c} (hb : 0 < b) (hc : 0 < c) (c7 : c%8 < 7) (Y : ∀ k, YY k (fn i 1) (fn i 2) = app k (XX · (8*b) c)) (H : Known i) (h : spectral i b c = 1) : Holds i := by
  refine not_lt.1 fun C => ?_
  --> C : val i < sign (side i) * YY (fn i 0) (fn i 1) (fn i 2)  ⊢ False
  unfold spectral at h; extract_lets k r o n z B f K e Z some T beyond at h
  --> k r o n : ℕ;  z : ℝ;  B : ℕ → ℕ → ℝ;  f : ℕ → ℝ → ℝ → ℝ;  K : ℝ;  e Z : ℕ → ℝ;  some : ℝ → ℕ → ℕ → ℕ
  --> T : ℕ → ℝ;  beyond : ℝ → ℕ
  --> h : (if (∀ j < n, par (o + j) % 2 = 0 ∧ 0 < par (o + j) ∧ par o ≤ par (o + j) ∧ par (o + j) < 1000) ∧ (∀ s < 2, positive o n s (par o) 0 0 (Real.exp (B 1 (56 + 64 * s))) = 1) ∧ positive o n 0 0 (K - e 0 - e 1) (Real.exp (T 0)) (Real.exp (T 1)) = 1 ∧ (e 0 = 0 ∧ e 1 = 0 ∨ side i = 1 ∧ beyond (Real.exp (B 0 (k - r))) = 1) then 1 else 0) = 1
  facts [] h
  --> h : (∀ j < n, par (o + j) % 2 = 0 ∧ 0 < par (o + j) ∧ par o ≤ par (o + j) ∧ par (o + j) < 1000) ∧ (∀ s < 2, positive o n s (par o) 0 0 (Real.exp (B 1 (56 + 64 * s))) = 1) ∧ positive o n 0 0 (K - e 0 - e 1) (Real.exp (T 0)) (Real.exp (T 1)) = 1 ∧ (e 0 = 0 ∧ e 1 = 0 ∨ side i = 1 ∧ beyond (Real.exp (B 0 (k - r))) = 1)
  obtain ⟨p, h1, h2, h3⟩ := h
  --> p : ∀ j < n, par (o + j) % 2 = 0 ∧ 0 < par (o + j) ∧ par o ≤ par (o + j) ∧ par (o + j) < 1000
  --> h1 : ∀ s < 2, positive o n s (par o) 0 0 (Real.exp (B 1 (56 + 64 * s))) = 1
  --> h2 : positive o n 0 0 (K - e 0 - e 1) (Real.exp (T 0)) (Real.exp (T 1)) = 1
  --> h3 : e 0 = 0 ∧ e 1 = 0 ∨ side i = 1 ∧ beyond (Real.exp (B 0 (k - r))) = 1
  obtain ⟨R, R2, hR⟩ := app_shift k (XX · (8*b) c)
  --> R : ℝ;  R2 : k % 4 / 2 * (2 + 512 * ref k) = 2 → R = XX 0 (8 * b) c
  --> hR : ∀ (u : ℕ), u % 8 < 2 ∧ u < 65536 → (app (u + k % 4 / 2 * (2 + 512 * ref k)) fun x => XX x (8 * b) c) = (app u fun x => XX x (8 * b) c) - R * ↑(weight u)
  let G (x) := XX x (8*b) c - (z+R)*unit x
  have bd (u) (hu : u%8 < 2 ∧ u < 65536) : let y := G (u/8) + (u%2 : ℕ)*G (u/8+8); (B 0 u ≤ y ∧ y ≤ B 1 u) ∧ (u+r = k → side i = 1 → B 0 u < y) := by
    rw [show G _ + _ = YY (u+r) (fn i 1) (fn i 2) - z*weight u by rw [Y, hR u hu, app_sheet hu, weight, Nat.mod_eq_of_lt (a := u/8) (by omega)]; simp [G]; /-> ⊢ XX (u / 8) (8 * b) c - (z + R) * ↑(unit (u / 8)) + ↑(u % 2) * (XX (u / 8 + 8) (8 * b) c - (z + R) * ↑(unit (u / 8 + 8))) = XX (u / 8) (8 * b) c + ↑(u % 2) * XX (u / 8 + 8) (8 * b) c - R * (↑(unit (u / 8)) + ↑(u % 2) * ↑(unit (u / 8 + 8))) - z * (↑(unit (u / 8)) + ↑(u % 2) * ↑(unit (u / 8 + 8))) -/ ring]
    --> ⊢ let y := YY (u + r) (fn i 1) (fn i 2) - z * ↑(weight u); …
    have := And.intro (H 0 two_pos (u+r) (fn i 1) (fn i 2)) (H 1 one_lt_two (u+r) (fn i 1) (fn i 2))
    --> this : sign 0 * YY (u + r) (fn i 1) (fn i 2) ≤ known i 0 (u + r) (fn i 1) (fn i 2) ∧ sign 1 * YY (u + r) (fn i 1) (fn i 2) ≤ known i 1 (u + r) (fn i 1) (fn i 2)
    have s := side_lt i
    --> s : side i < 2
    simp only [B, hi, k]; generalize u+r = v at this; clear * - this s C
    --> v : ℕ
    --> this : sign 0 * YY v (fn i 1) (fn i 2) ≤ known i 0 v (fn i 1) (fn i 2) ∧ sign 1 * YY v (fn i 1) (fn i 2) ≤ known i 1 v (fn i 1) (fn i 2)
    --> ⊢ (long)
    interval_cases side i <;> simp only [signs] at * <;> grind only
  have b0 (x) (hx : x < 8192) {u} (e : u = 8*x) : B 0 u ≤ G x ∧ G x ≤ B 1 u := by simpa [e, Nat.mul_mod] using (bd u (by omega)).1
  obtain ⟨S, hS⟩ := exists_eq' (a' := let t := (B 0 (k-r)).exp; if k = r then (t*Z 1-Z 2)/(t*Z 0-Z 1)-0.000000001 else t)
  --> S : ℝ
  --> hS : (let t := Real.exp (B 0 (k - r)); if k = r then (t * Z 1 - Z 2) / (t * Z 0 - Z 1) - 1e-9 else t) = S
  dsimp only at hS
  --> hS : (if k = r then (Real.exp (B 0 (k - r)) * Z 1 - Z 2) / (Real.exp (B 0 (k - r)) * Z 0 - Z 1) - 1e-9 else Real.exp (B 0 (k - r))) = S
  obtain ⟨l, E, l1, l2⟩ := XX_row hb hc c7 (k/64%2) (S.log + (z+R))
  --> l : Multiset ℝ;  E : Eig (fun m => Real.exp (XX (8 * m) (8 * b) c)) (Real.exp (XX 0 (8 * b) c)) l
  --> l1 : ∀ (s : ℕ), ∀ y ∈ l, (-1) ^ s * y ≤ Real.exp (XX (8 * s + 7) (8 * b) c)
  --> l2 : XX 0 (8 * b) c - 4 ≤ Real.log S + (z + R) → Real.log S + (z + R) < XX (8 * (k / 64 % 2) + 7) (8 * b) c → ∃ y ∈ l, Real.exp (Real.log S + (z + R)) < (-1) ^ (k / 64 % 2) * y
  let P (x : ℝ) := poly o n 0 0 (x/(z+R).exp) (x/(z+R).exp)
  have sg (s) (hs : s < 2) (c) (hc : c = 0 ∨ c = par o) (y) : let x := (-1)^s*y/(z+R).exp; P y = x^c*poly o n s c x x := by
    simp only [P, poly, term_self, mul_sum]; refine sum_congr rfl fun j hj => ?_
    --> j : ℕ;  hj : j ∈ range n
    --> ⊢ dual 0 (o + j) * (y / Real.exp (z + R)) ^ (par (o + j) - 0) + (if True then dual 1 (o + j) else -dual 1 (o + j)) * (y / Real.exp (z + R)) ^ (par (o + j) + 1 - 0) = ((-1) ^ s * y / Real.exp (z + R)) ^ c * (dual 0 (o + j) * ((-1) ^ s * y / Real.exp (z + R)) ^ (par (o + j) - c) + (if s = 0 then dual 1 (o + j) else -dual 1 (o + j)) * ((-1) ^ s * y / Real.exp (z + R)) ^ (par (o + j) + 1 - c))
    have := p j (mem_range.1 hj)
    --> this : par (o + j) % 2 = 0 ∧ 0 < par (o + j) ∧ par o ≤ par (o + j) ∧ par (o + j) < 1000
    simp (disch := omega) only [mul_add, mul_left_comm (_^c), ← pow_add, Nat.add_sub_cancel']
    --> ⊢ … = dual 0 (o + j) * ((-1) ^ s * y / Real.exp (z + R)) ^ par (o + j) + … * ((-1) ^ s * y / Real.exp (z + R)) ^ (par (o + j) + 1)
    interval_cases s <;> simp [neg_div, pow_succ, (Nat.even_iff.2 this.1).neg_pow]
  have up (s) (hs : s < 2) (y) (hy : y ∈ l) : (-1)^s*y/(z+R).exp ≤ (B 1 (56+64*s)).exp := by
    grw [l1 s y hy, ← (b0 (8*s+7) (by omega) (by omega)).2]; /-> ⊢ Real.exp (XX (8 * s + 7) (8 * b) c) / Real.exp (z + R) ≤ Real.exp (G (8 * s + 7)) -/ simp [G, unit, Real.exp_sub]
  have p0 : ∀ x ∈ l.map P, 0 ≤ x := Multiset.forall_mem_map_iff.2 fun y hy => by
    --> y : ℝ;  hy : y ∈ l  ⊢ 0 ≤ P y
    obtain ⟨s, hs, _⟩ : ∃ s < 2, 0 ≤ (-1)^s*y := (le_total 0 y).elim (fun _ => ⟨0, by simpa⟩) fun _ => ⟨1, by simpa⟩
    have := positive_spec (h1 s hs) le_rfl (by positivity) (up s hs y hy)
    --> this : 0 < poly o n s (par o) ((-1) ^ s * y / Real.exp (z + R)) ((-1) ^ s * y / Real.exp (z + R))
    rw [sg s hs _ (.inr rfl)]; /-> ⊢ 0 ≤ ((-1) ^ s * y / Real.exp (z + R)) ^ par o * poly o n s (par o) ((-1) ^ s * y / Real.exp (z + R)) ((-1) ^ s * y / Real.exp (z + R)) -/ positivity
  have p1 : e 0+e 1 ≤ (l.map P).sum := by
    obtain h | ⟨s, h⟩ := h3
    --> h : e 0 = 0 ∧ e 1 = 0
    · simpa only [h, add_zero] using Multiset.sum_nonneg p0
    --> s : side i = 1;  h : beyond (Real.exp (B 0 (k - r))) = 1
    facts [beyond, hS] h
    --> h : Real.exp (T 1 - 4) ≤ S ∧ some S (k / 64 % 2) 0 = 1 ∧ some S 1 1 = 1 ∧ (e 1 = 0 ∨ k / 64 % 2 = 0 ∧ b % 2 = 0 ∧ c % 16 = 0) ∧ if k = r then c % 8 = 0 ∧ 0 < par (o - 1) ∧ par (o - 1) < 7 ∧ S * Z 0 < Z 1 ∧ Z 2 - S * Z 1 ≤ Real.exp (B 0 (k - r)) * (Z 1 - S * Z 0) else k = 56 + 64 * (k / 64 % 2) + r
    obtain ⟨v, e0, e1, ev, h⟩ := h
    --> v : Real.exp (T 1 - 4) ≤ S;  e0 : some S (k / 64 % 2) 0 = 1;  e1 : some S 1 1 = 1
    --> ev : e 1 = 0 ∨ k / 64 % 2 = 0 ∧ b % 2 = 0 ∧ c % 16 = 0
    --> h : if k = r then c % 8 = 0 ∧ 0 < par (o - 1) ∧ par (o - 1) < 7 ∧ S * Z 0 < Z 1 ∧ Z 2 - S * Z 1 ≤ Real.exp (B 0 (k - r)) * (Z 1 - S * Z 0) else k = 56 + 64 * (k / 64 % 2) + r
    have S0 := (Real.exp_pos _).trans_le v
    --> S0 : 0 < S
    have a : S < (G (8*(k/64%2)+7)).exp := by
      split_ifs at h hS with q
      swap
      --> q : ¬k = r;  h : k = 56 + 64 * (k / 64 % 2) + r;  hS : Real.exp (B 0 (k - r)) = S
      · have a := (bd (k-r) (by omega)).2 (by omega) s
        --> a : B 0 (k - r) < G ((k - r) / 8) + ↑((k - r) % 2) * G ((k - r) / 8 + 8)
        rw [show (k-r)/8 = 8*(k/64%2)+7 by omega, show (k-r)%2 = 0 by omega] at a
        --> a : B 0 (k - r) < G (8 * (k / 64 % 2) + 7) + ↑0 * G (8 * (k / 64 % 2) + 7 + 8)
        simpa [← hS] using a
      --> q : k = r
      --> h : c % 8 = 0 ∧ 0 < par (o - 1) ∧ par (o - 1) < 7 ∧ S * Z 0 < Z 1 ∧ Z 2 - S * Z 1 ≤ Real.exp (B 0 (k - r)) * (Z 1 - S * Z 0)
      --> hS : (Real.exp (B 0 (k - r)) * Z 1 - Z 2) / (Real.exp (B 0 (k - r)) * Z 0 - Z 1) - 1e-9 = S
      obtain ⟨c0, p0, p7, u, h⟩ := h
      --> c0 : c % 8 = 0;  p0 : 0 < par (o - 1);  p7 : par (o - 1) < 7;  u : S * Z 0 < Z 1
      --> h : Z 2 - S * Z 1 ≤ Real.exp (B 0 (k - r)) * (Z 1 - S * Z 0)
      have a : B 0 (k-r) < G 0 := by simpa [q] using (bd 0 (by omega)).2 (by omega) s
      obtain ⟨-, le, -, te⟩ := XX_peps hb (c := c/8) (by omega) p0 p7
      --> le : ∀ j ≤ 2, Real.exp (XX (8 * j + par (o - 1)) (8 * b) (8 * (c / 8))) ≤ Real.exp (XX (8 * 0 + par (o - 1)) (8 * b) (8 * (c / 8))) * Real.exp (XX 0 (8 * b) (8 * (c / 8))) ^ j
      --> te : Real.exp (XX 0 (8 * b) (8 * (c / 8))) * (Real.exp (XX (8 * 1 + par (o - 1)) (8 * b) (8 * (c / 8))) - Real.exp (XX 7 (8 * b) (8 * (c / 8))) * Real.exp (XX (8 * 0 + par (o - 1)) (8 * b) (8 * (c / 8)))) ≤ Real.exp (XX (8 * 2 + par (o - 1)) (8 * b) (8 * (c / 8))) - Real.exp (XX 7 (8 * b) (8 * (c / 8))) * Real.exp (XX (8 * 1 + par (o - 1)) (8 * b) (8 * (c / 8)))
      specialize le 1 one_le_two
      --> le : Real.exp (XX (8 * 1 + par (o - 1)) (8 * b) (8 * (c / 8))) ≤ … * … ^ 1
      have x (x) : (XX x (8*b) (8*(c/8))).exp = (G x).exp*(z+R).exp^unit x := by simp [G, show 8*(c/8) = c by omega, ← Real.exp_nat_mul, ← Real.exp_add, mul_comm (z+R)]
      have y (j) : unit (8*j+par (o-1)) = j := by rw [unit, if_neg] <;> omega
      simp only [x, y, show unit 0 = 1 from rfl, show unit 7 = 1 from rfl] at le te
      --> le : Real.exp (G (8 * 1 + par (o - 1))) * Real.exp (z + R) ^ 1 ≤ Real.exp (G (8 * 0 + par (o - 1))) * Real.exp (z + R) ^ 0 * (Real.exp (G 0) * Real.exp (z + R) ^ 1) ^ 1
      --> te : Real.exp (G 0) * Real.exp (z + R) ^ 1 * (Real.exp (G (8 * 1 + par (o - 1))) * Real.exp (z + R) ^ 1 - Real.exp (G 7) * Real.exp (z + R) ^ 1 * (Real.exp (G (8 * 0 + par (o - 1))) * Real.exp (z + R) ^ 0)) ≤ Real.exp (G (8 * 2 + par (o - 1))) * Real.exp (z + R) ^ 2 - Real.exp (G 7) * Real.exp (z + R) ^ 1 * (Real.exp (G (8 * 1 + par (o - 1))) * Real.exp (z + R) ^ 1)
      have m (j) (hj : j < 3) := (b0 (8*j+par (o-1)) (by omega) rfl).imp Real.exp_le_exp.2 Real.exp_le_exp.2
      --> m : ∀ j < 3, Real.exp (B 0 (8 * (8 * j + par (o - 1)))) ≤ Real.exp (G (8 * j + par (o - 1))) ∧ Real.exp (G (8 * j + par (o - 1))) ≤ Real.exp (B 1 (8 * (8 * j + par (o - 1))))
      have m : _ ≤ Z 0 ∧ Z 1 ≤ _ ∧ _ ≤ Z 2 := ⟨(m 0 (by simp)).2, (m 1 (by simp)).1, (m 2 (by simp)).2⟩
      --> m : Real.exp (G (8 * 0 + par (o - 1))) ≤ Z 0 ∧ Z 1 ≤ Real.exp (G (8 * 1 + par (o - 1))) ∧ Real.exp (G (8 * 2 + par (o - 1))) ≤ Z 2
      rw [show 8*(k/64%2)+7 = 7 by obtain e | e : k%4/2 = 0 ∨ k%4/2 = 1 := (by omega) <;> simp only [r, e] at q <;> omega]
      --> ⊢ S < Real.exp (G 7)
      generalize (G (8*0+_)).exp = z0, (G (8*1+_)).exp = z1, (G (8*2+_)).exp = z2 at le te m
      --> z0 z1 z2 : ℝ
      --> le : z1 * Real.exp (z + R) ^ 1 ≤ z0 * Real.exp (z + R) ^ 0 * (Real.exp (G 0) * Real.exp (z + R) ^ 1) ^ 1
      --> te : … * (z1 * Real.exp (z + R) ^ 1 - … * (z0 * Real.exp (z + R) ^ 0)) ≤ z2 * Real.exp (z + R) ^ 2 - … * (z1 * Real.exp (z + R) ^ 1)
      --> m : z0 ≤ Z 0 ∧ Z 1 ≤ z1 ∧ z2 ≤ Z 2
      field_simp at le te
      --> le : z1 ≤ z0 * Real.exp (G 0)
      --> te : Real.exp (G 0) * (z1 - z0 * Real.exp (G 7)) ≤ z2 - z1 * Real.exp (G 7)
      by_contra! n
      --> p : ∀ j < n✝, par (o + j) % 2 = 0 ∧ 0 < par (o + j) ∧ par o ≤ par (o + j) ∧ par (o + j) < 1000
      --> h1 : ∀ s < 2, positive o n✝ s (par o) 0 0 (Real.exp (B 1 (56 + 64 * s))) = 1
      --> h2 : positive o n✝ 0 0 (K - e 0 - e 1) (Real.exp (T 0)) (Real.exp (T 1)) = 1
      --> sg : ∀ s < 2, ∀ (c : ℕ), c = 0 ∨ c = par o → ∀ (y : ℝ), let x := (-1) ^ s * y / Real.exp (z + R); P y = x ^ c * poly o n✝ s c x x
      --> n : Real.exp (G 7) ≤ S  ⊢ False
      nlinarith only [mul_le_mul_of_nonneg_left m.1 S0.le, m, n, le, te, u, h, S0, Real.exp_lt_exp.2 a, (G 0).exp_pos]
    have t := (b0 0 (by omega) rfl).2
    --> t : G 0 ≤ B 1 (8 * 0)
    simp [G, unit, T, ← Real.log_lt_iff_lt_exp S0, ← Real.le_log_iff_exp_le S0] at a t v
    --> a : Real.log S < XX (8 * (k / 64 % 2) + 7) (8 * b) c - (z + R);  t : XX 0 (8 * b) c ≤ B 1 0 + (z + R)
    --> v : (if r = 2 then -z else B 1 0) ≤ Real.log S + 4
    obtain ⟨y, hy, g⟩ := l2 (by split_ifs at v with w; linarith only [v, R2 w]; linarith only [v, t]) (by linarith only [a])
    --> y : ℝ;  hy : y ∈ l;  g : Real.exp (Real.log S + (z + R)) < (-1) ^ (k / 64 % 2) * y
    rw [Real.exp_add, Real.exp_log S0] at g
    --> g : S * Real.exp (z + R) < (-1) ^ (k / 64 % 2) * y
    have m {s u y} (h : some S s u = 1) (hs : s < 2) (hy : y ∈ l) (g : S*(z+R).exp ≤ (-1)^s*y) : e u ≤ P y := (guard_one.1 h).1.elim
      (·.trans_le (p0 _ (Multiset.mem_map_of_mem _ hy))) fun h => by
      --> hy✝ : y✝ ∈ l;  g✝ : S * Real.exp (z + R) < (-1) ^ (k / 64 % 2) * y✝;  s u : ℕ;  h✝ : some S s u = 1
      --> hs : s < 2;  g : S * Real.exp (z + R) ≤ (-1) ^ s * y
      --> h : positive o n s 0 (e u) S (Real.exp (B 1 (56 + 64 * s))) = 1  ⊢ e u ≤ P y
      rw [show P y = _ from sg s hs 0 (.inl rfl) y, pow_zero, one_mul]
      --> ⊢ e u ≤ poly o n s 0 ((-1) ^ s * y / Real.exp (z + R)) ((-1) ^ s * y / Real.exp (z + R))
      exact (positive_spec h S0.le ((le_div_iff₀ (by positivity)).2 g) (up s hs y hy)).le
    have a := m e0 (by omega) hy g.le
    --> a : e 0 ≤ P y
    obtain h | ⟨s, b2, c2⟩ := ev
    --> h : e 1 = 0
    · grw [h, a, add_zero, ← Multiset.single_le_sum p0 _ (Multiset.mem_map_of_mem _ hy)]
    --> s : k / 64 % 2 = 0;  b2 : b % 2 = 0;  c2 : c % 16 = 0
    rw [s, pow_zero, one_mul] at g
    --> g : S * Real.exp (z + R) < y
    have y0 : 0 < y := g.trans' (by positivity)
    obtain ⟨x, hx, h⟩ := E.pair (fun a h => by simpa only [show 8*(c/8) = c by omega] using XX_double (c := c/8) h ⟨hb, b2⟩ (by omega)) hy y0
    --> x : ℝ;  hx : x ∈ l;  h : y ≤ -x
    grw [a, m e1 one_lt_two hx (by linarith only [g, h])]
    --> ⊢ P y + P x ≤ (Multiset.map P l).sum
    obtain ⟨l, rfl⟩ := Multiset.exists_cons_of_mem hy
    --> E : Eig (fun m => Real.exp (XX (8 * m) (8 * b) c)) (Real.exp (XX 0 (8 * b) c)) (y ::ₘ l)
    --> l1 : ∀ (s : ℕ), ∀ y_1 ∈ y ::ₘ l, (-1) ^ s * y_1 ≤ Real.exp (XX (8 * s + 7) (8 * b) c)
    --> l2 : … → … → ∃ y_1 ∈ y ::ₘ l, Real.exp (Real.log S + (z + R)) < (-1) ^ (k / 64 % 2) * y_1
    --> up : ∀ s < 2, ∀ y_1 ∈ y ::ₘ l, (-1) ^ s * y_1 / Real.exp (z + R) ≤ Real.exp (B 1 (56 + 64 * s))
    --> p0 : ∀ x ∈ Multiset.map P (y ::ₘ l), 0 ≤ x;  hy : y ∈ y ::ₘ l
    --> m : ∀ {s u : ℕ} {y_1 : ℝ}, some S s u = 1 → s < 2 → y_1 ∈ y ::ₘ l → S * Real.exp (z + R) ≤ (-1) ^ s * y_1 → e u ≤ P y_1
    --> hx : x ∈ y ::ₘ l  ⊢ P y + P x ≤ (Multiset.map P (y ::ₘ l)).sum
    simp only [Multiset.map_cons, Multiset.sum_cons, Multiset.forall_mem_cons] at p0 ⊢
    --> p0 : 0 ≤ P y ∧ ∀ x ∈ Multiset.map P l, 0 ≤ x  ⊢ P y + P x ≤ P y + (Multiset.map P l).sum
    grw [← Multiset.single_le_sum p0.2 _ (Multiset.mem_map_of_mem _ ((Multiset.mem_cons.1 hx).resolve_left fun e => by linarith only [e, h, y0]))]
  have p2 : K-e 0-e 1 < P (XX 0 (8*b) c).exp := by
    have t := b0 0 (by omega) rfl
    --> t : B 0 (8 * 0) ≤ G 0 ∧ G 0 ≤ B 1 (8 * 0)
    simp only [G, unit, true_or, if_true, Nat.cast_one, mul_one, mul_zero] at t
    --> t : B 0 0 ≤ XX 0 (8 * b) c - (z + R) ∧ XX 0 (8 * b) c - (z + R) ≤ B 1 0
    apply positive_spec h2 (by positivity) <;> simp only [← Real.exp_sub, Real.exp_le_exp, T] <;> split_ifs with w <;> first | linarith only [R2 w] | linarith only [t]
  suffices P (XX 0 (8*b) c).exp + (l.map P).sum ≤ K by linarith only [this, p1, p2]
  have m (m) (hm : 0 < m) (d : ℝ) : d*((XX 0 (8*b) c).exp/(z+R).exp)^m + (l.map fun y => d*(y/(z+R).exp)^m).sum = d*(G (8*m)).exp := by
    simp [G, unit, hm.ne', Real.exp_sub, E.eq m hm, mul_comm (z+R), Real.exp_nat_mul, div_pow, Multiset.sum_map_mul_left, Multiset.sum_map_div]; /-> ⊢ d * (Real.exp (XX 0 (8 * b) c) ^ m / Real.exp (z + R) ^ m) + d * ((Multiset.map (fun x => x ^ m) l).sum / Real.exp (z + R) ^ m) = d * ((Real.exp (XX 0 (8 * b) c) ^ m + (Multiset.map (fun x => x ^ m) l).sum) / Real.exp (z + R) ^ m) -/ ring
  simp only [P, K, poly, term_self, Multiset.sum_map_sum, ← sum_add_distrib]
  refine sum_le_sum fun j hj => ?_
  --> j : ℕ;  hj : j ∈ range n  ⊢ (long)
  have := p j (mem_range.1 hj)
  --> this : par (o + j) % 2 = 0 ∧ 0 < par (o + j) ∧ par o ≤ par (o + j) ∧ par (o + j) < 1000  ⊢ (long)
  generalize par (o+j) = a at this
  --> a : ℕ;  this : a % 2 = 0 ∧ 0 < a ∧ par o ≤ a ∧ a < 1000  ⊢ (long)
  simp only [f, Multiset.sum_map_add, Nat.sub_zero, if_true]
  grw [add_add_add_comm, m _ this.2.1, m (a+1) a.succ_pos, ← sup_spec (b0 (8*a) (by omega) (u := 64*a) (by omega)), ← sup_spec (b0 (8*(a+1)) (by omega) (by omega))]
  --> ⊢ dual 0 (o + j) * Real.exp (G (8 * a)) + dual 1 (o + j) * Real.exp (G (8 * (a + 1))) ≤ dual 0 (o + j) * Real.exp (G (8 * a)) - dual 2 (o + j) * G (8 * a) + (dual 1 (o + j) * Real.exp (G (8 * (a + 1))) - dual 2 (o + j) * G (8 * (a + 1))) + dual 2 (o + j) * B (if 0 < dual 2 (o + j) then 1 else 0) (64 * a + 1)
  have t := (bd (64*a+1) (by omega)).1
  --> t : B 0 (64 * a + 1) ≤ G ((64 * a + 1) / 8) + ↑((64 * a + 1) % 2) * G ((64 * a + 1) / 8 + 8) ∧ G ((64 * a + 1) / 8) + ↑((64 * a + 1) % 2) * G ((64 * a + 1) / 8 + 8) ≤ B 1 (64 * a + 1)
  rw [show (64*a+1)/8 = 8*a by omega, show (64*a+1)%2 = 1 by omega, Nat.cast_one, ← mul_add_one] at t
  --> t : B 0 (64 * a + 1) ≤ G (8 * a) + 1 * G (8 * (a + 1)) ∧ G (8 * a) + 1 * G (8 * (a + 1)) ≤ B 1 (64 * a + 1)
  split_ifs with w <;> nlinarith only [t, w]
end Numerics

end
end

section -- A.Input

/-! The rules that use a tool. -/
noncomputable section
namespace Numerics
open Finset Matrix
set_option maxHeartbeats 400000
variable {S : Type} [Fintype S] [DecidableEq S] {A : Matrix S S ℝ}

lemma enclose_spec (H : Facts) {c x z m} (h : Chan c A) (l : 0 < count c) (u : usable c x z m = 1) (g : Even (x%1024) → 4 ≤ x%1024 → (A^(x%1024)).trace ≤ z) :
    enclose c x z m 0 ≤ (A^m).trace ∧ (A^m).trace ≤ enclose c x z m 1 := …  -- left out, as it's much like another proof

lemma Chan.low {c m} (h : Chan c A) (l : Low c) (e : Even m) : num c 2^m ≤ (A^m).trace := …  -- left out, as it's much like another proof

lemma trace_mono (h : Aᵀ = A) {y : ℝ} {a m} (hy : 0 ≤ y) (g : (A^a).trace ≤ y^a) (e : Even a) (ha : a ≠ 0) (hm : a ≤ m) : (A^m).trace ≤ y^m := …  -- left out, as it's much like another proof

lemma input_spec (H : Facts) (T : ∀ t < nat 15 1, ToolSpec t) {i m c} (c8 : c < 8192) (Y : ∀ k, YY k (fn i 1) (fn i 2) = app k (XX · (8*m) c)) (K : Known i) (h : input i m c = 1) : Holds i := …  -- left out, as it's much like another proof
end Numerics

end
end

section -- A.Main




namespace Numerics
theorem sound (H : Facts) : sign SIDE*value ≤ sign SIDE*GOAL := …  -- left out, as it's much like another proof
end Numerics

theorem main : Facts → Upper (0.36230395872834) := fun H => by
  --> ⊢ Upper 0.36230395872834
  have := Numerics.sound H
  --> this : Numerics.sign Numerics.SIDE * value ≤ Numerics.sign Numerics.SIDE * Numerics.GOAL
  simp only [Numerics.SIDE, Numerics.GOAL, Numerics.signs, Upper, Lower] at this ⊢; /-> this : 1 * value ≤ 1 * 0.36230395872834  ⊢ value ≤ 0.36230395872834 -/ linarith

end
```
